# No bound tetraneutron: bounds proved in Lean

## Problem

I want a rigorous lower bound on the factor g by which the force between neutrons would have to be multiplied before four neutrons had a state of negative energy. In my model, a pair that is even under an exchange of positions, and so is a spin singlet, has the potential −31 g exp(−(r/1.8)²), in MeV and fm. An odd pair has no force, and ħ²/m is 41.44 MeV fm². At g = 1 this gives about the measured scattering length and effective range. Two neutrons have spin up and two have spin down, and the wavefunction is antisymmetric in each of those pairs. The known value is 1.1074. That is where two neutrons first bind, by my own solution of their radial equation, and my own variational calculation with explicitly correlated Gaussians finds no state of four that binds sooner. Experiments have long hinted at a tetraneutron. A bound of 1 or more would prove that this model has no bound one, but a weaker bound is of use to me too.

## Result

The exact value is 1.107379059481226138451164462345611819196946041417063332178952123002239365883627… The proved lower and upper bounds agree to 25810 decimal places. The bounds differ by 1.9e-25812 of the upper one. The known value quoted above is only approximate.

## The claim in Lean 4

```lean
import Mathlib

open MeasureTheory

abbrev Space := EuclideanSpace ℝ (Fin 3)

/-- The number of neutrons. -/
abbrev neutrons : ℕ := 4

/-- The share of the force that swaps the neutrons' positions. -/
noncomputable def majorana : ℝ := 0.5

/-- The neutrons' spins alternate. -/
def SameSpin (i j : ℕ) : Prop := i % 2 = j % 2

noncomputable def kinetic {N : ℕ} (mass : Fin N → ℝ) (ψ : (Fin N → Space) → ℝ)
    (x : Fin N → Space) : ℝ :=
  ∑ i, ∑ k, fderiv ℝ ψ x (Pi.single i (EuclideanSpace.single k 1)) ^ 2 / (2 * mass i)

/-- Every state has energy at least `E`, in MeV, with ħ²/m = 41.44 MeV fm². The pair potential `v`
multiplies `1 - majorana + majorana * P`, where `P` swaps the pair's positions. -/
def EnergyAtLeast (N : ℕ) (v : ℝ → ℝ) (E : ℝ) : Prop :=
  ∀ ψ : (Fin N → Space) → ℝ, ContDiff ℝ (⊤ : ℕ∞) ψ → HasCompactSupport ψ →
    (∀ i j : Fin N, i ≠ j → SameSpin i j → ∀ x, ψ (x ∘ Equiv.swap i j) = -ψ x) →
    E * ∫ x, ψ x ^ 2 ≤ ∫ x, (kinetic (fun _ => 1 / 41.44) ψ x +
      ∑ i, ∑ j ∈ Finset.Iio i,
        v ‖x i - x j‖ * ψ x * ((1 - majorana) * ψ x + majorana * ψ (x ∘ Equiv.swap i j)))

def Claim (bound : ℝ) : Prop :=
  ∀ g : ℝ, 0 ≤ g → g ≤ bound →
    EnergyAtLeast neutrons (fun r => -31 * g * Real.exp (-(r / 1.8) ^ 2)) 0
```

## Numerical facts

These assertions were checked in ball arithmetic. The proof assumes them, as the proposition `Facts` about exact real numbers, with their definitions in the namespace `Numerics`. A body of `...` stands for an array in the certificate.

```python
bits = 16384

# The two-body threshold. With h = lambda / 2, the function
#     sum over m, n of h^m a_m(n) r^(2n+1) exp(-m r^2) / n!
# almost solves the radial equation, where a_(m-1) = c_m - h c_(m+1) [n = 0] - L_m a_m for a three-term operator L_m.
# Each number is an exact sum of nw words of nl 16-bit limbs, so it may be far longer than the working precision.
nw = 6
nl = 923
nt = 168  # Strips of 24 values of m. Only the rows a_(1 + 24 t) are stored.
tol = (1 / 2) ** 85800

def lit(j: Nat) -> Real:
    return 547935241822523785114264…(4448 characters) if j == 0 else 260072549585818668153899…(4453 characters) if j == 1 else 154158643160055614328261…(4453 characters) if j == 2 else 105666259352118791193263…(4453 characters) if j == 3 else 258604282795790141293061…(4453 characters) if j == 4 else 166626291847129333385983…(4453 characters) if j == 5 else 0

… (the rest is unrolled code or a table)
def hd(k: Nat) -> Nat: ...  # The limbs of h.
def cd(m: Nat, k: Nat) -> Nat: ...  # The limbs of c_m.
def sz(t: Nat) -> Nat: ...  # The length of a stored row.
def lg(t: Nat) -> Nat: ...  # Entry n of a row may err by 2^(n lg / 1024) tolerances.

@table(nw * nl + 1)
def unit(k: Nat) -> Real:
    return (1 / 65536) ** k

@table(24 * nt + 3, nw)
def cw(m: Nat, j: Nat) -> Real:
    return sum(cd(m, j * nl + k) * unit(j * nl + k) for k in range(nl))

@table(24 * nt + 3, nw)
def ew(m: Nat, j: Nat) -> Real:
    return sum(sum(cd(m, i) * hd(j * nl + k - i) for i in range(j * nl + k + 1)) * unit(j * nl + k) for k in range(nl))

# ---- This part only finds the rows, which are too large for data.npz. The proof uses nothing about it. ----
def act(t: Nat, j: Nat) -> Nat: ...  # Word j of row t is needed for equations below this one.
def off(t: Nat) -> Nat: ...  # Equation n for row t + 1 has position off(t + 1) - 1 - n.

turn = 2 * pi
perturn = 1 / pi + real(2) ** 15300 - real(2) ** 15300

def bisect(k: Nat, step: Nat, low: Nat, x: Real) -> Nat:
    return low if k == 0 else bisect(k - 1, step // 2, low if x < low + step else low + step, x)

@table(20)
def place(k: Nat) -> Real:
    return real(2) ** (60 * k)

def whole(k: Nat, x: Real) -> Real:
    top = bisect(60, 2 ** 59, 0, x / place(k)) * place(k)
    return top if k == 0 else top + whole(k - 1, x - top)

# Adding and subtracting this drops all but 60 (k + 2) bits after the point, which makes the sine cheap.
@table(20)
def blunt(k: Nat) -> Real:
    return real(2) ** (16384 - 60 * (k + 2))

# An integer congruent to x modulo d. The sine does the division, and the offset 1/8 tells its two branches apart.
def reduced(x: Real, d: Real) -> Real:
    twice = 2 * d
    k = sum(0 if twice < place(4 * a + b + 1) else 1 for a in range(4) for b in range(4))
    y = (arcsin(sin((x + 0.125) / d * turn + blunt(k) - blunt(k))) + blunt(k) - blunt(k)) * d * perturn + d
    w = whole(k, y)
    return (w - d) * 0.5 if y - w < 0.5 else d - (w + 1) * 0.5

# The exact remainder of word j on division by d.
def remainder(x: Real, d: Real, j: Nat) -> Real:
    u = unit(j * nl + nl - 1)
    return x if abs(x) < d * u else reduced(x * real(65536) ** (j * nl + nl - 1), d) * u

@table(sz(0) * nw * 2)
def first(p: Nat) -> Real:
    n = p // 2 // nw
    j = p // 2 % nw
    x = 0 if p == 0 else 0 if n == 0 or act(0, j) <= n else (
        2 * n * first(p - 1 - (p % 2 + 2 * nw - 2)) + (0 if j == 0 else first(p - 1 - (1 + p % 2))))
    return 0 if p == 0 else 1 if p == 1 else remainder(x, 2 * n + 1, j) if p % 2 == 0 else (x - first(p - 1)) / (2 * n + 1)

# The product of a strip's first i operators, as polynomials in n.
@table(nt, 25, 49, 25)
def poly(t: Nat, i: Nat, e: Nat, k: Nat) -> Real:
    m = 2 + 24 * t + i - 1
    s = real(e) - i
    return (1 if e + k == 0 else 0) if i == 0 else 0 if i < k or 2 * i < e else (
        (0 if e < 1 else m * ((4 * s + 3) * poly(t, i - 1, e - 1, k) + (0 if k == 0 else 4 * poly(t, i - 1, e - 1, k - 1))))
        - (0 if e < 2 else (2 * s + 1) * poly(t, i - 1, e - 2, k) + (0 if k == 0 else 2 * poly(t, i - 1, e - 2, k - 1)))
        - 2 * m * m * ((s + 1) * poly(t, i - 1, e, k) + (0 if k == 0 else poly(t, i - 1, e, k - 1))))

def value(k: Nat, t: Nat, i: Nat, e: Nat, n: Real) -> Real:
    return 0 if k == 0 else poly(t, i, e, 25 - k) + n * value(k - 1, t, i, e, n)

@table(off(nt))
def strip(q: Nat) -> Nat:
    return sum(0 if q < off(t + 1) else 1 for t in range(nt))

@table(off(nt), 49)
def coef(q: Nat, e: Nat) -> Real:
    return value(25, strip(q), 24, e, off(strip(q) + 1) - 1 - q)

@table(nt, nw, 25)
def spoly(t: Nat, j: Nat, k: Nat) -> Real:
    return sum(cw(2 + 24 * t + i, j) * sum(poly(t, i, e, k) for e in range(49)) for i in range(24))

def source(k: Nat, t: Nat, j: Nat, n: Real) -> Real:
    return 0 if k == 0 else spoly(t, j, 25 - k) + n * source(k - 1, t, j, n)

# Long division, a word at a time. Three entries in turn hold the dividend, the remainder and the quotient.
# For the last word, only the quotient is kept.
@table(off(nt) * nw * 3)
def later(p: Nat) -> Real:
    q = p // 3 // nw
    j = p // 3 % nw
    t = strip(q)
    n = off(t + 1) - 1 - q
    last = 1 if act(t + 1, j + 1) <= n else 0
    x = 0 if p == 0 else 0 if act(t + 1, j) <= n or p % 3 != 2 * last else (
        (0 if j == 0 else later(p - 2 - p % 3)) + source(25, t, j, n)
        - sum(0 if 24 <= n + 6 * a + b else ew(3 + 24 * t + n + 6 * a + b, j) * value(25, t, n + 6 * a + b, 6 * a + b, n)
              for a in range(4 if n < 24 else 0) for b in range(6))
        - (0 if sz(t) <= n else first((n * nw + j) * 2 + 1) if t == 0 else later(p - 1 - ((off(t + 1) - off(t) + 24) * nw * 3 + p % 3 - 3)))
        + sum(coef(q, 7 * e + f + 1) * later(p - 1 - ((7 * e + f + 1) * nw * 3 + p % 3 - 3))
              for e in range(7) for f in range(min(7, 48 - 7 * e))))
    return 0 if p == 0 else 0 if act(t + 1, j) <= n else (
        (0 if p % 3 < 2 or n < 24 else (remainder(x, coef(q, 0), j) - x) / coef(q, 0)) if last == 1 else
        (0 if n < 24 else (later(p - 1) - later(p - 2)) / coef(q, 0)) if p % 3 == 2 else
        (later(p - 1) if n < 24 else remainder(later(p - 1), coef(q, 0), j)) if p % 3 == 1 else x)

def entry(t: Nat, j: Nat, n: Nat) -> Real:
    return first((n * nw + j) * 2 + 1) if t == 0 else later(((off(t) - 25 - n) * nw + j) * 3 + 2)

def handed(t: Nat, j: Nat, n: Nat) -> Real:
    return later(((off(t + 1) - 1 - n) * nw + j) * 3 - 2) if n < act(t + 1, j) else 0
# ---- End of the search. ----

def row(t: Nat, j: Nat, n: Nat) -> Real:
    return entry(t, j, n) if n < sz(t) else 0

def carry(t: Nat, j: Nat, n: Nat) -> Real:
    return 0 if j == 0 or j == nw else handed(t, j, n)

def cell(m: Nat, j: Nat, size: Nat, n: Nat, x: Real, y: Real, z: Real) -> Real:
    return ((cw(m, j) if n < size else 0) - (ew(m + 1, j) if n == 0 else 0)
            - (2 * m * m * n * x - m * (4 * n + 3) * y + (2 * n + 3) * z))

# Applies a strip's 24 operators to word j of row t + 1, and compares the result with row t.
def miss(t: Nat, j: Nat) -> Real:
    @table(max(sz(t), sz(t + 1) + 24) + 23)
    def a23(n: Nat) -> Real:
        return cell(2 + 24 * t + 23, j, sz(t + 1), n, row(t + 1, j, n - 1), row(t + 1, j, n), row(t + 1, j, n + 1))
    @table(max(sz(t), sz(t + 1) + 24) + 22)
    def a22(n: Nat) -> Real:
        return cell(2 + 24 * t + 22, j, sz(t + 1), n, a23(n - 1), a23(n), a23(n + 1))
    @table(max(sz(t), sz(t + 1) + 24) + 21)
    def a21(n: Nat) -> Real:
        return cell(2 + 24 * t + 21, j, sz(t + 1), n, a22(n - 1), a22(n), a22(n + 1))
    @table(max(sz(t), sz(t + 1) + 24) + 20)
    def a20(n: Nat) -> Real:
        return cell(2 + 24 * t + 20, j, sz(t + 1), n, a21(n - 1), a21(n), a21(n + 1))
    @table(max(sz(t), sz(t + 1) + 24) + 19)
    def a19(n: Nat) -> Real:
        return cell(2 + 24 * t + 19, j, sz(t + 1), n, a20(n - 1), a20(n), a20(n + 1))
    … (56 more lines like those above)
        return cell(2 + 24 * t + 0, j, sz(t + 1), n, a1(n - 1), a1(n), a1(n + 1))
    return sum(abs(a0(n) - row(t, j, n) - (carry(t, j + 1, n) - carry(t, j, n))) * (1 / 2) ** (n * lg(t) // 1024)
               for n in range(max(sz(t), sz(t + 1) + 24)))

assert (all(sum(hd(j * nl + k) * unit(j * nl + k) for k in range(nl)) == lit(j) * unit(j * nl + nl) for j in range(nw))
        and all(hd(k) <= 65536 and cd(m, k) <= 65536 for m in range(24 * nt + 3) for k in range(nw * nl))
        and real(nw * nl * 65536) ** 2 * unit(nw * nl) * 1.343 ** (24 * nt + 2) <= tol
        and abs(sum(ew(2, j) - (1 if j == 0 else 0) for j in range(nw))) <= tol
        and sz(nt) == 0
        and all(real(2) ** lg(t) <= (2 + 24 * t - 0.01) ** 1024 for t in range(nt + 1))
        and all(abs(sum(cw(2 + i, j) for j in range(nw))) * 1.343 ** (2 + i) <= tol * (2 + i - 0.01) ** sz(min(nt, i // 24 + 1))
                for i in range(24 * nt + 1))
        and all(abs(sum((2 * n + 1) * row(0, j, n) - 2 * n * row(0, j, n - 1) - (1 if j == 0 and n == 0 else 0) for j in range(nw)))
                * (1 / 2) ** (n * lg(0) // 1024) <= tol for n in range(sz(0) + 1))
        and all(sum(miss(t, j) for j in range(nw)) * 1.343 ** (2 + 24 * t) <= tol for t in range(nt)))

# Schur's test for the gap above the resonant mode of a pair. The test function is sum(sc(i) exp(-ss(i) k^2)).
def sc(i: Nat) -> Real: ...
def ss(i: Nat) -> Real: ...

@table(3502)
def sx(j: Nat) -> Real:
    return (1.002 ** j - 1) / 6

def sq(d: Real, j: Nat) -> Real:
    return d if j == 0 else (1 - exp(-d * sx(j))) / sx(j)

def sa(i: Nat) -> Real:
    return ss(i) * (1 / 4) / (ss(i) + 1 / 4)

def slhs(j: Nat) -> Real:
    return (1.44 + 12.7 * sq(25, j)) * sum(
        sc(i) * sqrt(pi / (ss(i) + 1 / 4)) ** 3 * exp(-sa(i) * sx(j)) * sq(1 / 4 - sa(i), j) for i in range(8))

def srhs(j: Nat) -> Real:
    return sum(sc(i) * exp(-ss(i) * sx(j + 1)) for i in range(8)) if j < 3500 else sc(0)

assert (ss(0) == 0 and all(0 < sc(i) and 0 <= ss(i) for i in range(8))
        and all(0.06026 * slhs(j) <= 0.84 * srhs(j) for j in range(3501)))

# The resonant mode's budget covers its costs, on cells fa(i) <= kappa <= fa(i+1), 2 fa(j)^2 <= E <= 2 fa(j+1)^2.
# The last cell in each direction reaches to infinity.
def fl(e: Real) -> Real:
    return sqrt(2 / 5) * sqrt(e) * (sqrt(pi) * exp(2 / 5 * e) * (1 - erf(sqrt(e) * sqrt(2 / 5))))

@table(1002)
def fa(i: Nat) -> Real:
    return 0.05 + i / 1000 + (i / 790) ** 16

@table(1001)
def fltop(j: Nat) -> Real:
    return fl(2 * fa(j + 1) ** 2) if j < 1000 else 1

@table(1002)
def fsq(j: Nat) -> Real:
    return fa(j) ** 2

@table(1001)
def finv(j: Nat) -> Real:
    return 1 / fsq(j)

@table(1000)
def fcap(i: Nat) -> Real:
    return 2.53 * fa(i + 1)

@table(1000)
def fspare(i: Nat) -> Real:
    return (fl(fsq(i)) * (1 - fsq(i + 1) * (1 - fl(fsq(i + 1))) * max(1, 0.58 / (2 * fa(i))) * (10 / 39))
            - (0.0747 + 0.1057 * (2 * fsq(i + 1) * (1 - fl(2 * fsq(i + 1))))) / max(1, 0.58 / (2 * fa(i + 1)))) * (2000 / 437)

assert (0.999 <= fl(fsq(1000)) and
        all((1 + min(1, fsq(i + 1) * finv(j))) * min(fltop(j), fcap(i)) <= fspare(i) for i in range(1000) for j in range(1001)))
```

The certificate's arrays, by value or by size: hd: 5538; cd: 4035 × 5538; sz: 169; lg: 169; off: 169; act: 169 × 7; sc: 8; ss = [0.0, 0.05, 0.12, 0.25, 0.6, 1.5, 4.0, 12.0].

## Proof

Comments that start with `-->` or `/->` are Lean's own output: what is new in the first goal and its hypotheses before the next tactic, apart from very long entries. In them, … is a subterm that hasn't changed since that goal or hypothesis was last shown.

```lean
set_option autoImplicit false
set_option maxHeartbeats 2000000

/-! ## Integrals: bookkeeping, Gaussians, polar coordinates, density -/
noncomputable section
namespace Tetra
open Real Set Filter Topology
open scoped RealInnerProductSpace

section
variable {α β : Type*} [MeasurableSpace α] [MeasurableSpace β] {μ : Measure α} {ν : Measure β}
  {f g : α → ℝ} {a b : ℝ}

structure HasInt (f : α → ℝ) (c : ℝ) (μ : Measure α := by volume_tac) : Prop where
  int : Integrable f μ
  eq : ∫ x, f x ∂μ = c

structure IntLe (f : α → ℝ) (c : ℝ) (μ : Measure α := by volume_tac) : Prop where
  int : Integrable f μ
  le : ∫ x, f x ∂μ ≤ c

lemma hasInt (h : Integrable f μ) : HasInt f (∫ x, f x ∂μ) μ := ⟨h, rfl⟩
lemma HasInt.le (h : HasInt f a μ) : IntLe f a μ := ⟨h.1, h.2.le⟩
lemma HasInt.add (h : HasInt f a μ) (k : HasInt g b μ) : HasInt (fun x => f x + g x) (a + b) μ :=
  ⟨h.1.add k.1, by rw [integral_add h.1 k.1, h.2, k.2]⟩
lemma HasInt.sub (h : HasInt f a μ) (k : HasInt g b μ) : HasInt (fun x => f x - g x) (a - b) μ :=
  ⟨h.1.sub k.1, by rw [integral_sub h.1 k.1, h.2, k.2]⟩
lemma HasInt.mul (h : HasInt f a μ) (c : ℝ) : HasInt (fun x => c * f x) (c * a) μ :=
  ⟨h.1.const_mul c, by rw [integral_const_mul, h.2]⟩
lemma HasInt.ae (h : HasInt f a μ) (e : ∀ᵐ x ∂μ, f x = g x) (e' : a = b) : HasInt g b μ :=
  ⟨h.1.congr e, by rw [← integral_congr_ae e, h.2, e']⟩
lemma HasInt.congr (h : HasInt f a μ) (e : ∀ x, f x = g x) (e' : a = b) : HasInt g b μ :=
  h.ae (.of_forall e) e'
lemma HasInt.sum {ι : Type*} (s : Finset ι) {f : ι → α → ℝ} {c : ι → ℝ}
    (h : ∀ i ∈ s, HasInt (f i) (c i) μ) : HasInt (fun x => ∑ i ∈ s, f i x) (∑ i ∈ s, c i) μ :=
  ⟨integrable_finsetSum s fun i hi => (h i hi).1, by
    --> ⊢ ∫ (x : α), ∑ i ∈ s, f i x ∂μ = ∑ i ∈ s, c i
    rw [integral_finsetSum s fun i hi => (h i hi).1]
    --> ⊢ ∑ i ∈ s, ∫ (a : α), f i a ∂μ = ∑ i ∈ s, c i
    exact Finset.sum_congr rfl fun i hi => (h i hi).2⟩
lemma HasInt.comp {S : β → α} (h : HasInt f a μ) (hS : MeasurePreserving S ν μ) :
    HasInt (fun x => f (S x)) a ν :=
  ⟨hS.integrable_comp_of_integrable h.1, by
    --> ⊢ ∫ (x : β), f (S x) ∂ν = a
    rw [← integral_map hS.aemeasurable (hS.map_eq ▸ h.1.1), hS.map_eq, h.2]⟩
lemma IntLe.add (h : IntLe f a μ) (k : IntLe g b μ) : IntLe (fun x => f x + g x) (a + b) μ :=
  ⟨h.1.add k.1, by rw [integral_add h.1 k.1]; /-> ⊢ ∫ (a : α), f a ∂μ + ∫ (a : α), g a ∂μ ≤ a + b -/ exact add_le_add h.2 k.2⟩
lemma IntLe.mul (h : IntLe f a μ) {c : ℝ} (hc : 0 ≤ c) : IntLe (fun x => c * f x) (c * a) μ :=
  ⟨h.1.const_mul c, by rw [integral_const_mul]; /-> ⊢ c * ∫ (a : α), f a ∂μ ≤ c * a -/ exact mul_le_mul_of_nonneg_left h.2 hc⟩
lemma IntLe.congr (h : IntLe f a μ) (e : ∀ x, f x = g x) (e' : a ≤ b) : IntLe g b μ := by
  rw [← funext e]; /-> ⊢ IntLe f b μ -/ exact ⟨h.1, h.2.trans e'⟩
lemma IntLe.ae (h : IntLe f a μ) (m : Measurable g) (p : ∀ x, 0 ≤ g x)
    (e : ∀ᵐ x ∂μ, g x ≤ f x) (e' : a ≤ b) : IntLe g b μ := by
  have : Integrable g μ := h.1.mono' m.aestronglyMeasurable
    (e.mono fun x hx => by rwa [Real.norm_of_nonneg (p x)])
  exact ⟨this, (integral_mono_ae this h.1 e).trans (h.2.trans e')⟩
lemma IntLe.mono (h : IntLe f a μ) (m : Measurable g) (p : ∀ x, 0 ≤ g x)
    (e : ∀ x, g x ≤ f x) (e' : a ≤ b) : IntLe g b μ := h.ae m p (.of_forall e) e'
lemma HasInt.le_ae (h : HasInt f a μ) (k : IntLe g b μ) (e : ∀ᵐ x ∂μ, f x ≤ g x) : a ≤ b :=
  h.2 ▸ (integral_mono_ae h.1 k.1 e).trans k.2
lemma HasInt.le_of (h : HasInt f a μ) (k : IntLe g b μ) (e : ∀ x, f x ≤ g x) : a ≤ b :=
  h.le_ae k (.of_forall e)
lemma IntLe.nonneg (h : IntLe f a μ) (p : ∀ x, 0 ≤ f x) : 0 ≤ a := (integral_nonneg p).trans h.2
lemma int_of_le (h : Integrable f μ) (m : Measurable g) (e : ∀ x, |g x| ≤ f x) : Integrable g μ :=
  h.mono' m.aestronglyMeasurable (.of_forall e)

lemma IntLe.prod [SFinite μ] [SFinite ν] {F : α × β → ℝ} (h : IntLe f a μ) (m : Measurable F)
    (p : ∀ z, 0 ≤ F z) (k : ∀ᵐ x ∂μ, IntLe (fun y => F (x, y)) (f x) ν) :
    IntLe F a (μ.prod ν) := by
  have h1 := h.ae (g := fun x => ∫ y, F (x, y) ∂ν)
    m.stronglyMeasurable.integral_prod_right'.measurable (fun x => integral_nonneg fun y => p _)
    (k.mono fun x hx => hx.2) le_rfl
  --> h1 : IntLe (fun x => ∫ (y : β), F (x, y) ∂ν) a μ
  have h2 : Integrable F (μ.prod ν) := (integrable_prod_iff m.aestronglyMeasurable).2
    ⟨k.mono fun x hx => hx.1, by simpa only [Real.norm_of_nonneg (p _)] using h1.1⟩
  exact ⟨h2, by rw [integral_prod _ h2]; /-> ⊢ ∫ (x : α), ∫ (y : β), F (x, y) ∂ν ∂μ ≤ a -/ exact h1.2⟩

lemma HasInt.prod [SFinite μ] [SFinite ν] {g : β → ℝ} (h : HasInt f a μ) (k : HasInt g b ν) :
    HasInt (fun z : α × β => f z.1 * g z.2) (a * b) (μ.prod ν) :=
  ⟨h.1.mul_prod k.1, by rw [integral_prod_mul, h.2, k.2]⟩

lemma IntLe.fatou {F : ℕ → α → ℝ} (h : ∀ n, IntLe (F n) a μ) (p : ∀ n x, 0 ≤ F n x)
    (t : ∀ x, Tendsto (fun n => F n x) atTop (𝓝 (f x))) : IntLe f a μ := by
  have m : AEStronglyMeasurable f μ :=
    aestronglyMeasurable_of_tendsto_ae atTop (fun n => (h n).1.1) (.of_forall t)
  have p' : 0 ≤ᵐ[μ] f := .of_forall fun x => ge_of_tendsto' (t x) fun n => p n x
  have key : ∫⁻ x, ENNReal.ofReal (f x) ∂μ ≤ ENNReal.ofReal a := by
    have := lintegral_liminf_le' (μ := μ) (u := atTop) fun n => (h n).1.1.aemeasurable.ennreal_ofReal
    --> this : ∫⁻ (a : α), liminf (fun i => ENNReal.ofReal (F i a)) atTop ∂μ ≤ liminf (fun i => ∫⁻ (a : α), ENNReal.ofReal (F i a) ∂μ) atTop
    simp only [fun x => (ENNReal.tendsto_ofReal (t x)).liminf_eq] at this
    --> this : ∫⁻ (a : α), ENNReal.ofReal (f a) ∂μ ≤ liminf (fun i => ∫⁻ (a : α), ENNReal.ofReal (F i a) ∂μ) atTop
    refine this.trans (liminf_le_of_frequently_le' (.of_forall fun n => ?_))
    --> n : ℕ  ⊢ ∫⁻ (a : α), ENNReal.ofReal (F n a) ∂μ ≤ ENNReal.ofReal a
    rw [← ofReal_integral_eq_lintegral_ofReal (h n).1 (.of_forall (p n))]
    --> ⊢ ENNReal.ofReal (∫ (x : α), F n x ∂μ) ≤ ENNReal.ofReal a
    exact ENNReal.ofReal_le_ofReal (h n).2
  refine ⟨⟨m, (hasFiniteIntegral_iff_ofReal p').2 (key.trans_lt ENNReal.ofReal_lt_top)⟩, ?_⟩
  --> ⊢ ∫ (x : α), f x ∂μ ≤ a
  rw [integral_eq_lintegral_of_nonneg_ae p' m]
  --> ⊢ (∫⁻ (a : α), ENNReal.ofReal (f a) ∂μ).toReal ≤ a
  exact ENNReal.toReal_le_of_le_ofReal ((h 0).nonneg (p 0)) key
end

lemma amgm (x y : ℝ) {c : ℝ} (hc : 0 < c) : 2 * x * y ≤ c * x ^ 2 + y ^ 2 / c := by
  have : c * x ^ 2 + y ^ 2 / c - 2 * x * y = (c * x - y) ^ 2 / c := by field_simp; /-> ⊢ c ^ 2 * x ^ 2 + y ^ 2 - c * x * y * 2 = (c * x - y) ^ 2 -/ ring
  have h : 0 ≤ (c * x - y) ^ 2 / c := by positivity
  linarith

section
variable {E : Type*} [NormedAddCommGroup E] [NormedSpace ℝ E] [FiniteDimensional ℝ E]
  [MeasurableSpace E] [BorelSpace E] (μ : Measure E)

/-- Duality, tested on smooth functions of compact support. -/
lemma density [IsFiniteMeasureOnCompacts μ] {φ ρ : E → ℝ} {X : ℝ} (hφ : Continuous φ)
    (hρ : Continuous ρ) (p : ∀ x, 0 ≤ ρ x)
    (h : ∀ g : E → ℝ, ContDiff ℝ (⊤ : ℕ∞) g → HasCompactSupport g →
      ∫ x, g x * (2 * φ x - ρ x * g x) ∂μ ≤ X) : IntLe (fun x => φ x ^ 2 / ρ x) X μ := by
  have t0 : Tendsto (fun n : ℕ => 1 / ((n : ℝ) + 1)) atTop (𝓝 0) :=
    tendsto_one_div_add_atTop_nhds_zero_nat
  have h1 : ∀ g : E → ℝ, Continuous g → HasCompactSupport g →
      IntLe (fun x => g x * (2 * φ x - ρ x * g x)) X μ := by
    intro g hg hs
    --> g : E → ℝ;  hg : Continuous[PseudoMetricSpace.toUniformSpace.toTopologicalSpace, _] g
    --> hs : HasCompactSupport g
    refine ⟨Continuous.integrable_of_hasCompactSupport (by fun_prop) hs.mul_right, ?_⟩
    --> ⊢ ∫ (x : E), g x * (2 * φ x - ρ x * g x) ∂μ ≤ X
    choose G G1 G2 G3 using fun n : ℕ => hg.exists_contDiff_approx ⊤
      (ε := fun _ => 1 / ((n : ℝ) + 1)) continuous_const (fun _ => by positivity)
    --> G : ℕ → E → ℝ;  G1 : ∀ (n : ℕ), ContDiff ℝ (↑⊤) (G n)
    --> G2 : ∀ (n : ℕ) (x : E), dist (G n x) (g x) < 1 / (↑n + 1)
    --> G3 : ∀ (n : ℕ), Function.support (G n) ⊆ Function.support g
    have hc := fun n => (G1 n).continuous
    --> hc : ∀ (n : ℕ), Continuous[PseudoMetricSpace.toUniformSpace.toTopologicalSpace, _] (G n)
    refine le_of_tendsto' (x := atTop) ?_ fun n => h (G n) (G1 n) (hs.mono (G3 n))
    --> ⊢ Tendsto (fun n => ∫ (x : E), G n x * (2 * φ x - ρ x * G n x) ∂μ) atTop (𝓝 (∫ (x : E), g x * (2 * φ x - ρ x * g x) ∂μ))
    refine tendsto_integral_of_dominated_convergence
      ((tsupport g).indicator fun x => (|g x| + 1) * (|2 * φ x| + |ρ x| * (|g x| + 1)))
      (fun n => by have := hc n; fun_prop) ?_ (fun n => .of_forall fun x => ?_)
      (.of_forall fun x => ?_)
    --> ⊢ Integrable ((tsupport g).indicator fun x => (|g x| + 1) * (|2 * φ x| + |ρ x| * (|g x| + 1))) μ
    · exact (integrable_indicator_iff (isClosed_tsupport g).measurableSet).2
        (ContinuousOn.integrableOn_compact hs (by fun_prop))
    --> n : ℕ;  x : E
    --> ⊢ ‖G n x * (2 * φ x - ρ x * G n x)‖ ≤ (tsupport g).indicator (fun x => (|g x| + 1) * (|2 * φ x| + |ρ x| * (|g x| + 1))) x
    · by_cases hx : x ∈ tsupport g
      --> hx : x ∈ tsupport g
      · have : |G n x| ≤ |g x| + 1 := by
          have a := G2 n x
          --> a : dist (G n x) (g x) < 1 / (↑n + 1)
          have b : 1 / ((n : ℝ) + 1) ≤ 1 := div_le_one_of_le₀ (by simp) (by positivity)
          rw [Real.dist_eq] at a
          --> a : |G n x - g x| < 1 / (↑n + 1)
          linarith [abs_sub_abs_le_abs_sub (G n x) (g x)]
        rw [indicator_of_mem hx, Real.norm_eq_abs, abs_mul]
        --> ⊢ |G n x| * |2 * φ x - ρ x * G n x| ≤ (|g x| + 1) * (|2 * φ x| + |ρ x| * (|g x| + 1))
        gcongr
        --> ⊢ |2 * φ x - ρ x * G n x| ≤ |2 * φ x| + |ρ x| * (|g x| + 1)
        refine (abs_sub _ _).trans ?_
        --> ⊢ |2 * φ x| + |ρ x * G n x| ≤ |2 * φ x| + |ρ x| * (|g x| + 1)
        rw [abs_mul (ρ x)]; /-> ⊢ |2 * φ x| + |ρ x| * |G n x| ≤ |2 * φ x| + |ρ x| * (|g x| + 1) -/ gcongr
      --> hx : x ∉ tsupport g
      · have : G n x = 0 := by_contra fun c => hx (subset_tsupport g (G3 n c))
        simp [hx, this]
    --> x : E  ⊢ Tendsto (fun n => G n x * (2 * φ x - ρ x * G n x)) atTop (𝓝 (g x * (2 * φ x - ρ x * g x)))
    · have : Tendsto (fun n => G n x) atTop (𝓝 (g x)) := tendsto_iff_dist_tendsto_zero.2
        (squeeze_zero (fun _ => dist_nonneg) (fun n => (G2 n x).le) t0)
      exact this.mul (tendsto_const_nhds.sub (this.const_mul _))
  refine IntLe.fatou (F := fun n x => max 0 (1 - 1 / ((n : ℝ) + 1) * ‖x‖) *
    (ρ x * (φ x / (ρ x + 1 / ((n : ℝ) + 1))) ^ 2)) (fun n => ?_)
    (fun n x => by have := p x; positivity) fun x => ?_
  --> n : ℕ
  --> ⊢ IntLe (fun x => max 0 (1 - 1 / (↑n + 1) * ‖x‖) * (ρ x * (φ x / (ρ x + 1 / (↑n + 1))) ^ 2)) X μ
  · have he : 0 < 1 / ((n : ℝ) + 1) := by positivity
    generalize 1 / ((n : ℝ) + 1) = e at he
    --> e : ℝ;  he : 0 < e  ⊢ IntLe (fun x => max 0 (1 - e * ‖x‖) * (ρ x * (φ x / (ρ x + e)) ^ 2)) X μ
    have ne : ∀ x, ρ x + e ≠ 0 := fun x => by have := p x; /-> x : E;  this : 0 ≤ ρ x  ⊢ ρ x + e ≠ 0 -/ positivity
    refine (h1 (fun x => max 0 (1 - e * ‖x‖) * (φ x / (ρ x + e))) (by fun_prop (disch := exact ne))
      (HasCompactSupport.intro (isCompact_closedBall 0 (1 / e)) fun x hx => ?_)).mono (by fun_prop)
      (fun x => by have := p x; positivity) (fun x => ?_) le_rfl
    --> x : E;  hx : x ∉ Metric.closedBall 0 (1 / e)  ⊢ max 0 (1 - e * ‖x‖) * (φ x / (ρ x + e)) = 0
    · rw [mem_closedBall_zero_iff, not_le, div_lt_iff₀ he] at hx
      --> hx : 1 < ‖x‖ * e
      rw [max_eq_left (by linarith), zero_mul]
    --> x : E
    --> ⊢ … ≤ max 0 (1 - e * ‖x‖) * (φ x / (ρ x + e)) * (2 * φ x - ρ x * (max 0 (1 - e * ‖x‖) * (φ x / (ρ x + e))))
    · have b0 : 0 ≤ max 0 (1 - e * ‖x‖) := le_max_left _ _
      have b1 : 0 ≤ 1 - max 0 (1 - e * ‖x‖) :=
        sub_nonneg.2 (max_le zero_le_one (sub_le_self _ (by positivity)))
      have hy : φ x = φ x / (ρ x + e) * (ρ x + e) := (div_mul_cancel₀ _ (ne x)).symm
      generalize max 0 (1 - e * ‖x‖) = b at *
      --> b : ℝ;  b0 : 0 ≤ b;  b1 : 0 ≤ 1 - b
      --> ⊢ b * (ρ x * (φ x / (ρ x + e)) ^ 2) ≤ b * (φ x / (ρ x + e)) * (2 * φ x - ρ x * (b * (φ x / (ρ x + e))))
      generalize φ x / (ρ x + e) = y at *
      --> y : ℝ;  hy : φ x = y * (ρ x + e)  ⊢ b * (ρ x * y ^ 2) ≤ b * y * (2 * φ x - ρ x * (b * y))
      have := p x
      --> this : 0 ≤ ρ x
      have : 0 ≤ b * y ^ 2 * (2 * e + ρ x * (1 - b)) := by positivity
      rw [hy]; /-> ⊢ b * (ρ x * y ^ 2) ≤ b * y * (2 * (y * (ρ x + e)) - ρ x * (b * y)) -/ linarith
  --> x : E
  --> ⊢ Tendsto (fun n => max 0 (1 - 1 / (↑n + 1) * ‖x‖) * (ρ x * (φ x / (ρ x + 1 / (↑n + 1))) ^ 2)) atTop (𝓝 (φ x ^ 2 / ρ x))
  · by_cases hx : ρ x = 0
    --> hx : ρ x = 0
    · simp [hx]
    --> hx : ¬ρ x = 0
    have c : ContinuousAt (fun e : ℝ => max 0 (1 - e * ‖x‖) * (ρ x * (φ x / (ρ x + e)) ^ 2)) 0 := by
      fun_prop (disch := simpa)
    refine (c.tendsto.comp t0).mono_right (le_of_eq ?_)
    --> ⊢ 𝓝 (max 0 (1 - 0 * ‖x‖) * (ρ x * (φ x / (ρ x + 0)) ^ 2)) = 𝓝 (φ x ^ 2 / ρ x)
    simp; /-> ⊢ ρ x * (φ x / ρ x) ^ 2 = φ x ^ 2 / ρ x -/ field_simp

lemma invol_mp [μ.IsAddHaarMeasure] {S : E → E} (l : IsLinearMap ℝ S) (h : ∀ x, S (S x) = x) :
    MeasurePreserving S μ μ := by
  have d : LinearMap.det (l.mk' S) * LinearMap.det (l.mk' S) = 1 := by
    rw [← LinearMap.det_comp, show l.mk' S ∘ₗ l.mk' S = LinearMap.id from LinearMap.ext h,
      LinearMap.det_id]
  refine ⟨(l.mk' S).continuous_of_finiteDimensional.measurable, ?_⟩
  --> ⊢ Measure.map S μ = μ
  refine (Measure.map_linearMap_addHaar_eq_smul_addHaar μ (left_ne_zero_of_mul_eq_one d)).trans ?_
  --> ⊢ ENNReal.ofReal |(LinearMap.det (IsLinearMap.mk' S l))⁻¹| • μ = μ
  rcases mul_self_eq_one_iff.1 d with e | e <;> simp [e]

lemma haar_change [μ.IsAddHaarMeasure] {F : Type*} [NormedAddCommGroup F] [NormedSpace ℝ F]
    [FiniteDimensional ℝ F] [MeasurableSpace F] [BorelSpace F] (ν : Measure F) [ν.IsAddHaarMeasure]
    (L : E ≃ₗ[ℝ] F) : ∃ c : ℝ, 0 < c ∧ ∀ f : F → ℝ,
      ∫ x, f (L x) ∂μ = c * ∫ y, f y ∂ν ∧ (Integrable (fun x => f (L x)) μ ↔ Integrable f ν) := by
  let M := L.toContinuousLinearEquiv
  have e := Measure.isAddLeftInvariant_eq_smul (μ.map M) ν
  --> e : Measure.map (⇑M) μ = (Measure.map (⇑M) μ).addHaarScalarFactor ν • ν
  have p := Measure.addHaarScalarFactor_pos_of_isAddHaarMeasure (μ.map M) ν
  --> p : 0 < (Measure.map (⇑M) μ).addHaarScalarFactor ν
  have m : MeasurableEmbedding M := M.toHomeomorph.measurableEmbedding
  generalize Measure.addHaarScalarFactor (μ.map M) ν = c at e p
  --> c : NNReal;  e : Measure.map (⇑M) μ = c • ν;  p : 0 < c
  refine ⟨c, p, fun f => ⟨(m.integral_map f).symm.trans ?_, m.integrable_map_iff.symm.trans ?_⟩⟩
  --> f : F → ℝ  ⊢ ∫ (y : F), f y ∂Measure.map (⇑M) μ = ↑c * ∫ (y : F), f y ∂ν
  · rw [e, integral_smul_nnreal_measure]; /-> ⊢ c • ∫ (x : F), f x ∂ν = ↑c * ∫ (y : F), f y ∂ν -/ rfl
  --> f : F → ℝ  ⊢ Integrable f (Measure.map (⇑M) μ) ↔ Integrable f ν
  · rw [e]; /-> ⊢ Integrable f (c • ν) ↔ Integrable f ν -/ exact integrable_smul_measure (c := (c : ENNReal)) (by simpa using p.ne') (by simp)
end

lemma nsq (x : Space) : ‖x‖ ^ 2 = x 0 ^ 2 + x 1 ^ 2 + x 2 ^ 2 := by
  simp [EuclideanSpace.norm_sq_eq, Fin.sum_univ_three]
lemma inn (x y : Space) : ⟪x, y⟫ = x 0 * y 0 + x 1 * y 1 + x 2 * y 2 := by
  simp [PiLp.inner_apply, Fin.sum_univ_three, mul_comm]
macro "coords" : tactic => `(tactic| simp only [nsq, inn, PiLp.add_apply, PiLp.sub_apply,
  PiLp.smul_apply, PiLp.neg_apply, PiLp.zero_apply, smul_eq_mul])

lemma ae_ne0 : ∀ᵐ k : Space, 0 < ‖k‖ := (volume.ae_ne (0 : Space)).mono fun _ => norm_pos_iff.2

/-- A Gaussian, and its integral. -/
def ga (b : ℝ) (k : Space) : ℝ := exp (-b * ‖k‖ ^ 2)
def gv (b : ℝ) : ℝ := √(π / b) ^ 3

@[fun_prop] lemma ga_cont (b : ℝ) : Continuous (ga b) := by unfold ga; fun_prop
lemma ga_pos (b : ℝ) (k : Space) : 0 < ga b k := exp_pos _
lemma ga_le {b : ℝ} (hb : 0 ≤ b) (k : Space) : ga b k ≤ 1 :=
  exp_le_one_iff.2 (by nlinarith [sq_nonneg ‖k‖])
@[simp] lemma ga_neg (b : ℝ) (k : Space) : ga b (-k) = ga b k := by simp [ga]
@[simp] lemma ga_zero (b : ℝ) : ga b 0 = 1 := by simp [ga]
lemma ga_comm (b : ℝ) (k p : Space) : ga b (k - p) = ga b (p - k) := by rw [← ga_neg, neg_sub]
lemma ga_mul (a b : ℝ) (k : Space) : ga a k * ga b k = ga (a + b) k := by
  unfold ga; rw [← exp_add]; /-> ⊢ rexp (-a * ‖k‖ ^ 2 + -b * ‖k‖ ^ 2) = rexp (-(a + b) * ‖k‖ ^ 2) -/ ring_nf
lemma gv_pos {b : ℝ} (hb : 0 < b) : 0 < gv b := by unfold gv; positivity

lemma gauss {b : ℝ} (hb : 0 < b) : HasInt (ga b) (gv b) := by
  have : ∫ k, ga b k = gv b := by
    unfold ga gv
    --> ⊢ ∫ (k : Space), rexp (-b * ‖k‖ ^ 2) = √(π / b) ^ 3
    rw [GaussianFourier.integral_rexp_neg_mul_sq_norm hb, sqrt_eq_rpow, ← rpow_natCast,
      ← rpow_mul (by positivity)]
    --> ⊢ (π / b) ^ (↑(Module.finrank ℝ Space) / 2) = (π / b) ^ (1 / 2 * ↑3)
    norm_num
  exact ⟨.of_integral_ne_zero (this ▸ (gv_pos hb).ne'), this⟩

lemma HasInt.shift {f : Space → ℝ} {c : ℝ} (h : HasInt f c) (p : Space) :
    HasInt (fun k => f (k + p)) c := h.comp (measurePreserving_add_right _ p)

lemma gauss2 {a b : ℝ} (h : 0 < a + b) (p q : Space) :
    HasInt (fun k => ga a (k - p) * ga b (k - q)) (gv (a + b) * ga (a * b / (a + b)) (p - q)) := by
  refine (((gauss h).shift (-((a / (a + b)) • p + (b / (a + b)) • q))).mul
    (ga (a * b / (a + b)) (p - q))).congr (fun k => ?_) (mul_comm _ _)
  --> k : Space
  --> ⊢ ga (a * b / (a + b)) (p - q) * ga (a + b) (k + -((a / (a + b)) • p + (b / (a + b)) • q)) = ga a (k - p) * ga b (k - q)
  unfold ga
  --> ⊢ rexp (-(a * b / (a + b)) * ‖p - q‖ ^ 2) * rexp (-(a + b) * ‖k + …‖ ^ 2) = rexp (-a * ‖k - p‖ ^ 2) * rexp (-b * ‖k - q‖ ^ 2)
  rw [← exp_add, ← exp_add]; congr 1; coords; field_simp; ring

lemma radial {f : ℝ → ℝ} {c : ℝ} (h : HasInt (fun r => r ^ 2 * f r) c (volume.restrict (Ioi 0))) :
    HasInt (fun k : Space => f ‖k‖) (4 * π * c) := by
  constructor
  --> ⊢ Integrable (fun k => f ‖k‖) volume
  · rw [integrable_fun_norm_addHaar]; /-> ⊢ IntegrableOn (fun y => y ^ (Module.finrank ℝ Space - 1) • f y) (Ioi 0) volume -/ simpa [IntegrableOn] using h.1
  --> ⊢ ∫ (x : Space), f ‖x‖ ∂volume = 4 * π * c
  · rw [integral_fun_norm_addHaar]
    --> ⊢ Module.finrank ℝ Space • volume.real (Metric.ball 0 1) • ∫ (y : ℝ) in Ioi 0, y ^ (Module.finrank ℝ Space - 1) • f y = 4 * π * c
    have : 0 ≤ π * 4 / 3 := by positivity
    simp [Measure.real, EuclideanSpace.volume_ball_fin_three, h.2, this]; /-> ⊢ 3 * (π * 4 / 3 * c) = 4 * π * c -/ ring

lemma gauss_div {b : ℝ} (hb : 0 < b) : HasInt (fun k => ga b k / ‖k‖ ^ 2) (2 * π * √(π / b)) := by
  refine (radial (f := fun r => exp (-b * r ^ 2) / r ^ 2) (c := √(π / b) / 2) ?_).congr
    (fun _ => rfl) (by ring)
  --> ⊢ HasInt (fun r => r ^ 2 * (rexp (-b * r ^ 2) / r ^ 2)) (√(π / b) / 2) (volume.restrict (Ioi 0))
  refine HasInt.ae ⟨(integrable_exp_neg_mul_sq hb).integrableOn, integral_gaussian_Ioi b⟩ ?_ rfl
  --> ⊢ ∀ᵐ (x : ℝ) ∂volume.restrict (Ioi 0), rexp (-b * x ^ 2) = x ^ 2 * (rexp (-b * x ^ 2) / x ^ 2)
  filter_upwards [ae_restrict_mem measurableSet_Ioi] with r (hr : 0 < r)
  --> r : ℝ;  hr : 0 < r  ⊢ rexp (-b * r ^ 2) = r ^ 2 * (rexp (-b * r ^ 2) / r ^ 2)
  field_simp

/-- The inverse of a weight with a hole of radius `R` in the variable `κ = √(‖x‖² + d) / 2`. -/
def kap (d : ℝ) (x : Space) : ℝ := √(‖x‖ ^ 2 + d) / 2
def hole (R κ : ℝ) : ℝ := max 1 (R / (2 * κ))
lemma kap_pos {d : ℝ} (hd : 0 < d) (x : Space) : 0 < kap d x := by unfold kap; /-> ⊢ 0 < √(‖x‖ ^ 2 + d) / 2 -/ positivity
lemma kap_sq {d : ℝ} (hd : 0 < d) (x : Space) : kap d x ^ 2 = (‖x‖ ^ 2 + d) / 4 := by
  unfold kap; rw [div_pow, sq_sqrt (by positivity)]; /-> ⊢ (‖x‖ ^ 2 + d) / 2 ^ 2 = (‖x‖ ^ 2 + d) / 4 -/ norm_num
@[fun_prop] lemma kap_cont (d : ℝ) : Continuous (kap d) := by unfold kap; /-> ⊢ Continuous fun x => √(‖x‖ ^ 2 + d) / 2 -/ fun_prop
@[fun_prop] lemma hole_meas (R : ℝ) : Measurable (hole R) := by unfold hole; /-> ⊢ Measurable fun κ => max 1 (R / (2 * κ)) -/ fun_prop
lemma one_le_hole (R κ : ℝ) : 1 ≤ hole R κ := le_max_left _ _
lemma hole_pos (R κ : ℝ) : 0 < hole R κ := one_pos.trans_le (one_le_hole R κ)

lemma hole_int {R d : ℝ} (hR : 0 < R) (hd : 0 < d) (p : Space) :
    IntLe (fun k => hole R (kap d (k + p)) - 1) (2.0944 * R ^ 3) := by
  have h0 : HasInt ((Ioc 0 R).indicator fun r : ℝ => R * r - r ^ 2) (R ^ 3 / 6)
      (volume.restrict (Ioi 0)) := by
    constructor
    --> ⊢ Integrable ((Ioc 0 R).indicator fun r => R * r - r ^ 2) (volume.restrict (Ioi 0))
    · exact ((integrable_indicator_iff measurableSet_Ioc).2
        (Continuous.integrableOn_Ioc (by fun_prop))).integrableOn
    --> ⊢ ∫ (x : ℝ) in Ioi 0, (Ioc 0 R).indicator (fun r => R * r - r ^ 2) x = R ^ 3 / 6
    · rw [setIntegral_indicator measurableSet_Ioc, inter_eq_right.2 Ioc_subset_Ioi_self,
        ← intervalIntegral.integral_of_le hR.le, intervalIntegral.integral_sub
          (Continuous.intervalIntegrable (by fun_prop) _ _) (by simp),
        intervalIntegral.integral_const_mul]
      --> ⊢ (R * ∫ (x : ℝ) in 0..R, x) - ∫ (x : ℝ) in 0..R, x ^ 2 = R ^ 3 / 6
      simp; /-> ⊢ R * (R ^ 2 / 2) - R ^ 3 / (2 + 1) = R ^ 3 / 6 -/ ring
  have h1 := radial (f := fun r => max 1 (R / r) - 1) (h0.ae (by
    --> ⊢ ∀ᵐ (x : ℝ) ∂volume.restrict (Ioi 0), (Ioc 0 R).indicator (fun r => R * r - r ^ 2) x = x ^ 2 * (max 1 (R / x) - 1)
    filter_upwards [ae_restrict_mem measurableSet_Ioi] with r (hr : 0 < r)
    --> r : ℝ;  hr : 0 < r  ⊢ (Ioc 0 R).indicator (fun r => R * r - r ^ 2) r = r ^ 2 * (max 1 (R / r) - 1)
    by_cases c : r ≤ R
    --> c : r ≤ R
    · rw [indicator_of_mem (show r ∈ Ioc 0 R from ⟨hr, c⟩), max_eq_right ((one_le_div hr).2 c)]
      --> ⊢ R * r - r ^ 2 = r ^ 2 * (R / r - 1)
      field_simp
    --> c : ¬r ≤ R
    · rw [indicator_of_notMem fun h => c h.2, max_eq_left ((div_le_one hr).2 (by linarith))]
      --> ⊢ 0 = r ^ 2 * (1 - 1)
      simp) rfl)
  --> h1 : HasInt (fun k => max 1 (R / ‖k‖) - 1) (4 * π * (R ^ 3 / 6)) volume
  refine (h1.shift p).le.ae (by fun_prop) (fun k => sub_nonneg.2 (one_le_hole _ _)) ?_ ?_
  --> ⊢ ∀ᵐ (x : Space), hole R (kap d (x + p)) - 1 ≤ max 1 (R / ‖x + p‖) - 1
  · filter_upwards [(measurePreserving_add_right volume p).quasiMeasurePreserving.ae ae_ne0]
      with k hk
    --> k : Space;  hk : 0 < ‖k + p‖  ⊢ hole R (kap d (k + p)) - 1 ≤ max 1 (R / ‖k + p‖) - 1
    have : ‖k + p‖ ≤ √(‖k + p‖ ^ 2 + d) := le_sqrt_of_sq_le (by linarith)
    unfold hole kap; gcongr; /-> ⊢ ‖k + p‖ ≤ 2 * (√(‖k + p‖ ^ 2 + d) / 2) -/ linarith
  --> ⊢ 4 * π * (R ^ 3 / 6) ≤ 2.0944 * R ^ 3
  · nlinarith [pi_lt_d4, pow_pos hR 3]

lemma angular {g : ℝ → ℝ} {c : ℝ} (mg : Measurable g)
    (h : HasInt (fun k : Space => ‖k‖ ^ 2 * g ‖k‖) c) (m : Space) :
    HasInt (fun k => ⟪m, k⟫ ^ 2 * g ‖k‖) (‖m‖ ^ 2 / 3 * c) := by
  have i : Integrable fun k => ⟪m, k⟫ ^ 2 * g ‖k‖ := by
    refine int_of_le (h.1.abs.const_mul (‖m‖ ^ 2)) (by fun_prop) fun k => ?_
    --> k : Space  ⊢ |⟪m, k⟫ ^ 2 * g ‖k‖| ≤ ‖m‖ ^ 2 * |‖k‖ ^ 2 * g ‖k‖|
    simp only [abs_mul, abs_pow, abs_norm, ← mul_assoc, ← mul_pow]
    --> ⊢ |⟪m, k⟫| ^ 2 * |g ‖k‖| ≤ (‖m‖ * ‖k‖) ^ 2 * |g ‖k‖|
    gcongr; /-> ⊢ |⟪m, k⟫| ≤ ‖m‖ * ‖k‖ -/ exact abs_real_inner_le_norm _ _
  have r : ∀ j : Fin 3, HasInt (fun k : Space => (‖m‖ * k j) ^ 2 * g ‖k‖)
      (∫ k, ⟪m, k⟫ ^ 2 * g ‖k‖) := fun j => by
    --> j : Fin 3
    --> ⊢ HasInt (fun k => (‖m‖ * k.ofLp j) ^ 2 * g ‖k‖) (∫ (k : Space), ⟪m, k⟫ ^ 2 * g ‖k‖) volume
    obtain ⟨R, hR⟩ : ∃ R : Space ≃ₗᵢ[ℝ] Space, R (EuclideanSpace.single j ‖m‖) = m :=
      ⟨_, Submodule.reflection_sub (by simp)⟩
    refine ((hasInt i).comp R.measurePreserving).congr (fun k => ?_) rfl
    --> k : Space  ⊢ ⟪m, R k⟫ ^ 2 * g ‖R k‖ = (‖m‖ * k.ofLp j) ^ 2 * g ‖k‖
    have : ⟪m, R k⟫ = ‖m‖ * k j := by
      conv_lhs => rw [← hR, R.inner_map_map]
      --> ⊢ ⟪EuclideanSpace.single j ‖m‖, k⟫ = ‖m‖ * k.ofLp j
      simp [EuclideanSpace.inner_single_left]
    rw [this, R.norm_map]
  have e := ((((r 0).add (r 1)).add (r 2)).congr
    (g := fun k => ‖m‖ ^ 2 * (‖k‖ ^ 2 * g ‖k‖)) (fun k => by rw [nsq k]; ring) rfl).2
  --> e : ∫ (x : Space), ‖m‖ ^ 2 * (‖x‖ ^ 2 * g ‖x‖) ∂volume = ((∫ (k : Space), ⟪m, k⟫ ^ 2 * g ‖k‖) + ∫ (k : Space), ⟪m, k⟫ ^ 2 * g ‖k‖) + ∫ (k : Space), ⟪m, k⟫ ^ 2 * g ‖k‖
  rw [(h.mul _).2] at e
  --> e : ‖m‖ ^ 2 * c = …
  exact ⟨i, by linarith⟩

end Tetra
end

/-! ## One pair in momentum space: the resonant mode, and the gap above it -/
noncomputable section
namespace Tetra
open Real Set Filter Topology
open scoped RealInnerProductSpace

/-- The Gaussian potential, acting in momentum space. -/
def conv (w : ℝ) (ψ : Space → ℝ) (k : Space) : ℝ := ∫ p, ψ p * (w * ga (1 / 4) (k - p))
/-- Two bodies don't bind. -/
def TB (w : ℝ) : Prop := ∀ g : Space → ℝ, ContDiff ℝ (⊤ : ℕ∞) g → HasCompactSupport g →
  ∫ k, g k * conv w g k ≤ ∫ k, ‖k‖ ^ 2 * g k ^ 2
/-- The even part of the potential, less a term of rank one. -/
def Wp (k p : Space) : ℝ :=
  (ga (1 / 4) (k - p) + ga (1 / 4) (k + p)) / 2 - ga (1 / 4) k * ga (1 / 4) p
def mm (k : Space) : ℝ := (1.44 + 12.7 * ((1 - ga 25 k) / ‖k‖ ^ 2)) / ‖k‖ ^ 2
def SchurOK : Prop := ∃ t s : Space → ℝ, Measurable t ∧ (∀ k, 0 < t k) ∧
  (∀ k, HasInt (fun p => Wp k p * t p) (s k)) ∧ ∀ k, 0.06026 * (mm k * s k) ≤ 0.84 * t k

def zeta (φ : Space → ℝ) (k : Space) : ℝ := (φ k - φ 0 * ga (1 / 5) k) / ‖k‖ ^ 2
def N0 : ℝ := 2 * π * √(π / (2 / 5))

structure Fib (φ : Space → ℝ) (X : ℝ) : Prop where
  meas : Measurable φ
  even : ∀ k, φ (-k) = φ k
  base : IntLe (fun k => φ k ^ 2 / ‖k‖ ^ 2) X
  strong : ∃ S, (∀ k, zeta φ k ^ 2 * (4.4 + ‖k‖ ^ 2) ≤ S) ∧
    IntLe (fun k => φ k ^ 2 / ‖k‖ ^ 2 + zeta φ k ^ 2 * (0.555 * ‖k‖ ^ 2 + 12.7))
      (X + 0.293 * φ 0 ^ 2 - 2 * 0.4087 * S)

lemma N0_ge : 17.608 ≤ N0 := by
  have : 2.80249 ≤ √(π / (2 / 5)) := le_sqrt_of_sq_le (by linarith [pi_gt_d6])
  unfold N0; /-> ⊢ 17.608 ≤ 2 * π * √(π / (2 / 5)) -/ nlinarith [pi_gt_d6]
lemma N0_pos : 0 < N0 := by linarith [N0_ge]
lemma chi_sq (k : Space) : ga (1 / 5) k ^ 2 = ga (2 / 5) k := by rw [sq, ga_mul]; /-> ⊢ ga (1 / 5 + 1 / 5) k = ga (2 / 5) k -/ norm_num
lemma chi_div : HasInt (fun k => ga (2 / 5) k / ‖k‖ ^ 2) N0 := gauss_div (by norm_num)
lemma chi_int : HasInt (ga (2 / 5)) (5 / 4 * N0) :=
  (gauss (by norm_num)).congr (fun _ => rfl) (by
    --> ⊢ gv (2 / 5) = 5 / 4 * N0
    unfold gv N0; rw [pow_succ, sq_sqrt (by positivity)]; /-> ⊢ π / (2 / 5) * √(π / (2 / 5)) = 5 / 4 * (2 * π * √(π / (2 / 5))) -/ ring)

lemma Wp_nonneg (k p : Space) : 0 ≤ Wp k p := by
  have : Wp k p = ga (1 / 4) k * ga (1 / 4) p * (cosh (⟪k, p⟫ / 2) - 1) := by
    have a : ga (1 / 4) (k - p) = ga (1 / 4) k * ga (1 / 4) p * exp (⟪k, p⟫ / 2) := by
      simp only [ga, ← exp_add]; congr 1; coords; /-> ⊢ -(1 / 4) * ((k.ofLp 0 - p.ofLp 0) ^ 2 + (k.ofLp 1 - p.ofLp 1) ^ 2 + (k.ofLp 2 - p.ofLp 2) ^ 2) = -(1 / 4) * (k.ofLp 0 ^ 2 + k.ofLp 1 ^ 2 + k.ofLp 2 ^ 2) + -(1 / 4) * (p.ofLp 0 ^ 2 + p.ofLp 1 ^ 2 + p.ofLp 2 ^ 2) + (k.ofLp 0 * p.ofLp 0 + k.ofLp 1 * p.ofLp 1 + k.ofLp 2 * p.ofLp 2) / 2 -/ ring
    have b : ga (1 / 4) (k + p) = ga (1 / 4) k * ga (1 / 4) p * exp (-(⟪k, p⟫ / 2)) := by
      simp only [ga, ← exp_add]; congr 1; coords; /-> ⊢ -(1 / 4) * ((k.ofLp 0 + p.ofLp 0) ^ 2 + (k.ofLp 1 + p.ofLp 1) ^ 2 + (k.ofLp 2 + p.ofLp 2) ^ 2) = -(1 / 4) * (k.ofLp 0 ^ 2 + k.ofLp 1 ^ 2 + k.ofLp 2 ^ 2) + -(1 / 4) * (p.ofLp 0 ^ 2 + p.ofLp 1 ^ 2 + p.ofLp 2 ^ 2) + -((k.ofLp 0 * p.ofLp 0 + k.ofLp 1 * p.ofLp 1 + k.ofLp 2 * p.ofLp 2) / 2) -/ ring
    rw [Wp, a, b, cosh_eq]; /-> ⊢ (ga (1 / 4) k * ga (1 / 4) p * rexp (⟪k, p⟫ / 2) + ga (1 / 4) k * ga (1 / 4) p * rexp (-(⟪k, p⟫ / 2))) / 2 - ga (1 / 4) k * ga (1 / 4) p = ga (1 / 4) k * ga (1 / 4) p * ((rexp (⟪k, p⟫ / 2) + rexp (-(⟪k, p⟫ / 2))) / 2 - 1) -/ ring
  rw [this]
  --> ⊢ 0 ≤ ga (1 / 4) k * ga (1 / 4) p * (cosh (⟪k, p⟫ / 2) - 1)
  exact mul_nonneg (mul_pos (ga_pos _ _) (ga_pos _ _)).le (sub_nonneg.2 (one_le_cosh _))

section
variable {H : Type*} [NormedAddCommGroup H] [InnerProductSpace ℝ H] [CompleteSpace H]
  {e : Space → H} {C w : ℝ}

lemma vec_int (c : Continuous e) (b : ∀ k, ‖e k‖ ≤ C) {ψ : Space → ℝ} (i : Integrable ψ) :
    ∃ Ψ : H, ∀ Φ, HasInt (fun k => ψ k * ⟪Φ, e k⟫) ⟪Φ, Ψ⟫ := by
  have : Integrable fun k => ψ k • e k := i.smul_bdd C c.aestronglyMeasurable (.of_forall b)
  exact ⟨∫ k, ψ k • e k, fun Φ => HasInt.congr ⟨this.const_inner Φ, integral_inner this Φ⟩
    (fun k => real_inner_smul_right _ _ _) rfl⟩

/-- Schur's test for a nonnegative kernel. -/
lemma schur (c : Continuous e) (b : ∀ k, ‖e k‖ ≤ C) (pos : ∀ k p, 0 ≤ ⟪e k, e p⟫)
    {m t s : Space → ℝ} (hm : Measurable m) (m0 : ∀ k, 0 ≤ m k) (ht : Measurable t)
    (t0 : ∀ k, 0 < t k) (hs : ∀ k, HasInt (fun p => ⟪e k, e p⟫ * t p) (s k))
    (le : ∀ k, m k * s k ≤ t k) (Φ : H) : IntLe (fun k => m k * ⟪Φ, e k⟫ ^ 2) (‖Φ‖ ^ 2) := by
  have s0 : ∀ k, 0 ≤ s k := fun k => (hs k).le.nonneg fun p => mul_nonneg (pos _ _) (t0 _).le
  wlog i : Integrable m generalizing m
  --> this : ∀ {m : Space → ℝ} (hm : Measurable m) (m0 : ∀ (k : Space), 0 ≤ m k) (le : ∀ (k : Space), m k * s k ≤ t k), Integrable m ?m.145 → IntLe (fun k => m k * ⟪Φ, e k⟫ ^ 2) (‖Φ‖ ^ 2) volume
  --> i : ¬Integrable m ?m.145
  · have p : ∀ (n : ℕ) k, 0 ≤ min (m k) (n * ga 1 k) := fun n k =>
      le_min (m0 k) (by have := ga_pos 1 k; /-> this✝ : ∀ {m : Space → ℝ}, Measurable m → (∀ (k : Space), 0 ≤ m k) → (∀ (k : Space), m k * s k ≤ t k) → Integrable m volume → IntLe (fun k => m k * ⟪Φ, e k⟫ ^ 2) (‖Φ‖ ^ 2) volume;  i : ¬Integrable m volume;  n : ℕ;  k : Space;  this : 0 < ga 1 k  ⊢ 0 ≤ ↑n * ga 1 k -/ positivity)
    refine IntLe.fatou (fun n : ℕ => this (m := fun k => min (m k) (n * ga 1 k)) (by fun_prop) (p n)
      (fun k => (mul_le_mul_of_nonneg_right (min_le_left _ _) (s0 k)).trans (le k))
      (((gauss one_pos).mul n).le.mono (by fun_prop) (p n) (fun k => min_le_right _ _) le_rfl).1)
      (fun n k => mul_nonneg (p n k) (sq_nonneg _)) fun k => tendsto_const_nhds.congr' ?_
    --> k : Space  ⊢ (fun x => m k * ⟪Φ, e k⟫ ^ 2) =ᶠ[atTop] fun n => min (m k) (↑n * ga 1 k) * ⟪Φ, e k⟫ ^ 2
    filter_upwards [(tendsto_natCast_atTop_atTop.atTop_mul_const (ga_pos 1 k)).eventually_ge_atTop
      (m k)] with n hn
    --> n : ℕ;  hn : m k ≤ ↑n * ga 1 k  ⊢ m k * ⟪Φ, e k⟫ ^ 2 = min (m k) (↑n * ga 1 k) * ⟪Φ, e k⟫ ^ 2
    rw [min_eq_left hn]
  --> i : Integrable m volume
  obtain ⟨_, h0⟩ := vec_int c b i
  --> h0 : ∀ (Φ : H), HasInt (fun k => m k * ⟪Φ, e k⟫) ⟪Φ, w✝⟫ volume
  obtain ⟨Ψ, h⟩ := vec_int c b (h0 Φ).1
  --> Ψ : H;  h : ∀ (Φ_1 : H), HasInt (fun k => m k * ⟪Φ, e k⟫ * ⟪Φ_1, e k⟫) ⟪Φ_1, Ψ⟫ volume
  have hG := (h Φ).congr (g := fun k => m k * ⟪Φ, e k⟫ ^ 2) (fun k => by ring) rfl
  --> hG : HasInt (fun k => m k * ⟪Φ, e k⟫ ^ 2) ⟪Φ, Ψ⟫ volume
  have c1 : Measurable fun k => ⟪Φ, e k⟫ := Continuous.measurable (by fun_prop)
  have c2 : Measurable fun z : Space × Space => ⟪e z.1, e z.2⟫ := Continuous.measurable (by fun_prop)
  obtain ⟨g, hg⟩ : ∃ g : Space → ℝ, ∀ k, g k = m k * ⟪Φ, e k⟫ := ⟨_, fun _ => rfl⟩
  have mg : Measurable g := by rw [funext hg]; /-> ⊢ Measurable fun x => m x * ⟪Φ, e x⟫ -/ exact hm.mul c1
  simp only [← hg] at h
  --> h : ∀ (Φ : H), HasInt (fun k => g k * ⟪Φ, e k⟫) ⟪Φ, Ψ⟫ volume
  have h1 : IntLe (fun z : Space × Space => g z.1 ^ 2 / t z.1 * (⟪e z.1, e z.2⟫ * t z.2)) ⟪Φ, Ψ⟫
      (volume.prod volume) := by
    refine hG.le.prod (.mul (by fun_prop) (c2.mul (by fun_prop)))
      (fun z => by have := t0 z.1; have := t0 z.2; have := pos z.1 z.2; /-> z : Space × Space;  this✝¹ : 0 < t z.1;  this✝ : 0 < t z.2;  this : 0 ≤ ⟪e z.1, e z.2⟫  ⊢ 0 ≤ g z.1 ^ 2 / t z.1 * (⟪e z.1, e z.2⟫ * t z.2) -/ positivity)
      (.of_forall fun k => ((hs k).mul (g k ^ 2 / t k)).le.congr (fun _ => rfl) ?_)
    --> k : Space  ⊢ g k ^ 2 / t k * s k ≤ m k * ⟪Φ, e k⟫ ^ 2
    rw [div_mul_eq_mul_div, div_le_iff₀ (t0 k), hg]
    --> ⊢ (m k * ⟪Φ, e k⟫) ^ 2 * s k ≤ m k * ⟪Φ, e k⟫ ^ 2 * t k
    linarith [mul_le_mul_of_nonneg_left (le k) (mul_nonneg (m0 k) (sq_nonneg ⟪Φ, e k⟫))]
  have h2 := ((hasInt h1.1).add ((hasInt h1.1).comp Measure.measurePreserving_swap)).mul (1 / 2)
  --> h2 : HasInt (fun x => 1 / 2 * (g x.1 ^ 2 / t x.1 * (⟪e x.1, e x.2⟫ * t x.2) + g x.swap.1 ^ 2 / t x.swap.1 * (⟪e x.swap.1, e x.swap.2⟫ * t x.swap.2))) (1 / 2 * (∫ (x : Space × Space), g x.1 ^ 2 / t x.1 * (⟪e x.1, e x.2⟫ * t x.2) ∂volume.prod volume + ∫ (x : Space × Space), g x.1 ^ 2 / t x.1 * (⟪e x.1, e x.2⟫ * t x.2) ∂volume.prod volume)) (volume.prod volume)
  have bd : ∀ z : Space × Space, |g z.1 * (g z.2 * ⟪e z.1, e z.2⟫)| ≤ 1 / 2 *
      (g z.1 ^ 2 / t z.1 * (⟪e z.1, e z.2⟫ * t z.2) + g z.2 ^ 2 / t z.2 * (⟪e z.2, e z.1⟫ * t z.1)) := by
    intro z
    --> z : Space × Space
    rw [real_inner_comm (e z.1) (e z.2), abs_mul, abs_mul, abs_of_nonneg (pos _ _)]
    --> ⊢ |g z.1| * (|g z.2| * ⟪e z.1, e z.2⟫) ≤ 1 / 2 * (… + g z.2 ^ 2 / t z.2 * (⟪e z.1, e z.2⟫ * t z.1))
    have := mul_le_mul_of_nonneg_right (amgm |g z.1| |g z.2| (div_pos (t0 z.2) (t0 z.1)))
      (pos z.1 z.2)
    --> this : 2 * |g z.1| * |g z.2| * ⟪e z.1, e z.2⟫ ≤ (t z.2 / t z.1 * |g z.1| ^ 2 + |g z.2| ^ 2 / (t z.2 / t z.1)) * ⟪e z.1, e z.2⟫
    rw [sq_abs, sq_abs, div_div_eq_mul_div] at this
    --> this : … ≤ (t z.2 / t z.1 * g z.1 ^ 2 + g z.2 ^ 2 * t z.1 / t z.2) * ⟪e z.1, e z.2⟫
    linear_combination 1 / 2 * this
  have i3 := int_of_le h2.1 (.mul (by fun_prop) (.mul (by fun_prop) c2)) bd
  --> i3 : Integrable ((fun x => g x.1) * ((fun x => g x.2) * fun z => ⟪e z.1, e z.2⟫)) (volume.prod volume)
  have h3 := (hasInt i3).le_of h2.le fun z => (le_abs_self _).trans (bd z)
  --> h3 : ∫ (x : Space × Space), ((fun x => g x.1) * ((fun x => g x.2) * fun z => ⟪e z.1, e z.2⟫)) x ∂volume.prod volume ≤ 1 / 2 * (∫ (x : Space × Space), g x.1 ^ 2 / t x.1 * (⟪e x.1, e x.2⟫ * t x.2) ∂volume.prod volume + ∫ (x : Space × Space), g x.1 ^ 2 / t x.1 * (⟪e x.1, e x.2⟫ * t x.2) ∂volume.prod volume)
  rw [integral_prod _ i3] at h3
  --> h3 : ∫ (x : Space) (y : Space), … (x, y) ≤ …
  simp only [Pi.mul_apply, integral_const_mul, fun k => (h (e k)).2, fun k => real_inner_comm Ψ (e k),
    (h Ψ).2, real_inner_self_eq_norm_sq] at h3
  --> h3 : ‖Ψ‖ ^ 2 ≤ …
  exact hG.le.congr (fun _ => rfl) (by linarith [h1.2, norm_sub_sq_real Φ Ψ, sq_nonneg ‖Φ - Ψ‖])

lemma represent (he : ∀ k p, ⟪e k, e p⟫ = w * ga (1 / 4) (k - p)) : Continuous e ∧
    ∀ g : Space → ℝ, Integrable g → ∃ Ψ : H, (∀ k, ⟪Ψ, e k⟫ = conv w g k) ∧
      ∫ k, g k * conv w g k = ‖Ψ‖ ^ 2 ∧ ∀ Φ, HasInt (fun k => g k * ⟪Φ, e k⟫) ⟪Φ, Ψ⟫ := by
  have b : ∀ k, ‖e k‖ ≤ √w := fun k => le_sqrt_of_sq_le (by
    --> k : Space  ⊢ ‖e k‖ ^ 2 ≤ w
    rw [← real_inner_self_eq_norm_sq, he]; /-> ⊢ w * ga (1 / 4) (k - k) ≤ w -/ simp)
  have c : Continuous e := continuous_iff_continuousAt.2 fun p => by
    --> p : Space  ⊢ ContinuousAt e p
    refine tendsto_iff_norm_sub_tendsto_zero.2 ?_
    --> ⊢ Tendsto (fun e_1 => ‖e e_1 - e p‖) (𝓝 p) (𝓝 0)
    simp only [norm_eq_sqrt_real_inner (e _ - e p), inner_sub_left, inner_sub_right, he]
    --> ⊢ Tendsto (fun e => √(w * ga (1 / 4) (e - e) - w * ga (1 / 4) (p - e) - (w * ga (1 / 4) (e - p) - w * ga (1 / 4) (p - p)))) (𝓝 p) (𝓝 0)
    exact Continuous.tendsto' (by fun_prop) _ _ (by simp)
  refine ⟨c, ?_⟩
  --> ⊢ ∀ (g : Space → ℝ), Integrable g volume → ∃ Ψ, (∀ (k : Space), ⟪Ψ, e k⟫ = conv w g k) ∧ ∫ (k : Space), g k * conv w g k = ‖Ψ‖ ^ 2 ∧ ∀ (Φ : H), HasInt (fun k => g k * ⟪Φ, e k⟫) ⟪Φ, Ψ⟫ volume
  intro g i
  --> g : Space → ℝ;  i : Integrable g volume
  obtain ⟨Ψ, h⟩ := vec_int c b i
  --> Ψ : H;  h : ∀ (Φ : H), HasInt (fun k => g k * ⟪Φ, e k⟫) ⟪Φ, Ψ⟫ volume
  have : ∀ k, ⟪Ψ, e k⟫ = conv w g k := fun k => by
    --> k : Space  ⊢ ⟪Ψ, e k⟫ = conv w g k
    rw [real_inner_comm, ← (h (e k)).2]; /-> ⊢ ∫ (x : Space), g x * ⟪e k, e x⟫ ∂volume = conv w g k -/ simp only [he, conv]
  exact ⟨Ψ, this, by simp only [← this, (h Ψ).2, real_inner_self_eq_norm_sq], h⟩

lemma fib_aux (he : ∀ k p, ⟪e k, e p⟫ = w * ga (1 / 4) (k - p)) (w1 : 0.06025 ≤ w)
    (w2 : w ≤ 0.06026) (tb : TB w) (sc : SchurOK) {ψ : Space → ℝ} (iψ : Integrable ψ)
    (ev : ∀ k, conv w ψ (-k) = conv w ψ k) : Fib (conv w ψ) (∫ k, ψ k * conv w ψ k) := by
  have w0 : 0 < w := by linarith
  obtain ⟨c, rep⟩ := represent he
  --> c : Continuous[_, PseudoMetricSpace.toUniformSpace.toTopologicalSpace] e
  --> rep : ∀ (g : Space → ℝ), Integrable g volume → ∃ Ψ, (∀ (k : Space), ⟪Ψ, e k⟫ = conv w g k) ∧ ∫ (k : Space), g k * conv w g k = ‖Ψ‖ ^ 2 ∧ ∀ (Φ : H), HasInt (fun k => g k * ⟪Φ, e k⟫) ⟪Φ, Ψ⟫ volume
  have dual : ∀ Φ : H, IntLe (fun k => ⟪Φ, e k⟫ ^ 2 / ‖k‖ ^ 2) (‖Φ‖ ^ 2) := fun Φ => by
    --> Φ : H  ⊢ IntLe (fun k => ⟪Φ, e k⟫ ^ 2 / ‖k‖ ^ 2) (‖Φ‖ ^ 2) volume
    refine density volume (by fun_prop) (by fun_prop) (fun _ => by positivity) fun g g1 g2 => ?_
    --> g : Space → ℝ;  g1 : ContDiff ℝ (↑⊤) g;  g2 : HasCompactSupport g
    --> ⊢ ∫ (x : Space), g x * (2 * ⟪Φ, e x⟫ - ‖x‖ ^ 2 * g x) ≤ ‖Φ‖ ^ 2
    have gc := g1.continuous
    --> gc : Continuous g
    obtain ⟨Ψ, -, h1, h2⟩ := rep g (gc.integrable_of_hasCompactSupport g2)
    --> Ψ : H;  h1 : ∫ (k : Space), g k * conv w g k = ‖Ψ‖ ^ 2
    --> h2 : ∀ (Φ : H), HasInt (fun k => g k * ⟪Φ, e k⟫) ⟪Φ, Ψ⟫ volume
    have i : Integrable fun k => ‖k‖ ^ 2 * g k ^ 2 :=
      Continuous.integrable_of_hasCompactSupport (by fun_prop)
        (g2.mono fun k hk h => hk (by simp [h]))
    rw [((((h2 Φ).mul 2).sub (hasInt i)).congr (fun k => by ring) rfl).2]
    --> ⊢ 2 * ⟪Φ, Ψ⟫ - ∫ (x : Space), ‖x‖ ^ 2 * g x ^ 2 ∂volume ≤ ‖Φ‖ ^ 2
    linarith [tb g g1 g2, norm_sub_sq_real Φ Ψ, sq_nonneg ‖Φ - Ψ‖]
  obtain ⟨Φ0, χ1, χ2⟩ : ∃ Φ0 : H, (∀ k, ⟪Φ0, e k⟫ = ga (1 / 5) k) ∧ ‖Φ0‖ ^ 2 ≤ N0 + 0.038 := by
    have g0 : 0 < gv (5 / 4) := gv_pos (by norm_num)
    obtain ⟨Ψ, h1, h2, -⟩ := rep _ ((gauss one_pos).mul (1 / (w * gv (5 / 4)))).1
    --> Ψ : H;  h1 : ∀ (k : Space), ⟪Ψ, e k⟫ = conv w (fun x => 1 / (w * gv (5 / 4)) * ga 1 x) k
    --> h2 : ∫ (k : Space), 1 / (w * gv (5 / 4)) * ga 1 k * conv w (fun x => 1 / (w * gv (5 / 4)) * ga 1 x) k = ‖Ψ‖ ^ 2
    have : ∀ k, conv w (fun k => 1 / (w * gv (5 / 4)) * ga 1 k) k = ga (1 / 5) k := fun k => by
      --> k : Space  ⊢ conv w (fun k => 1 / (w * gv (5 / 4)) * ga 1 k) k = ga (1 / 5) k
      refine (((gauss2 (a := 1) (b := 1 / 4) (by norm_num) 0 k).mul (1 / gv (5 / 4))).congr
        (fun p => ?_) ?_).2
      --> p : Space  ⊢ 1 / gv (5 / 4) * (ga 1 (p - 0) * ga (1 / 4) (p - k)) = … p * (w * ga (1 / 4) (k - p))
      · rw [sub_zero, ga_comm _ k]; /-> ⊢ 1 / gv (5 / 4) * (ga 1 p * ga (1 / 4) (p - k)) = … * (w * ga (1 / 4) (p - k)) -/ field_simp
      --> ⊢ 1 / gv (5 / 4) * (gv (1 + 1 / 4) * ga (1 * (1 / 4) / (1 + 1 / 4)) (0 - k)) = ga (1 / 5) k
      · norm_num; /-> ⊢ (gv (5 / 4))⁻¹ * (gv (5 / 4) * ga (1 / 5) k) = ga (1 / 5) k -/ field_simp
    refine ⟨Ψ, fun k => by rw [h1, this], ?_⟩
    --> ⊢ ‖Ψ‖ ^ 2 ≤ N0 + 38e-3
    simp only [← h2, this, mul_assoc, ga_mul, integral_const_mul]
    --> ⊢ 1 / (w * gv (5 / 4)) * ∫ (a : Space), ga (1 + 1 / 5) a ≤ N0 + 38e-3
    rw [(gauss (by norm_num)).2, one_div_mul_eq_div]
    --> ⊢ gv (1 + 1 / 5) / (w * gv (5 / 4)) ≤ N0 + 38e-3
    calc _ ≤ (1.618022 ^ 3 / (0.06025 * 1.58533 ^ 3) : ℝ) := by
          unfold gv; gcongr
          --> ⊢ √(π / (1 + 1 / 5)) ≤ 1.618022
          · exact sqrt_le_iff.2 ⟨by norm_num, by norm_num; /-> ⊢ π / (6 / 5) ≤ 654498798121 / 250000000000 -/ linarith [pi_lt_d6]⟩
          --> ⊢ 1.58533 ≤ √(π / (5 / 4))
          · exact le_sqrt_of_sq_le (by linarith [pi_gt_d6])
      _ ≤ _ := by norm_num; /-> ⊢ 16943895269333386592 / 960231783190910317 ≤ N0 + 19 / 500 -/ linarith [N0_ge]
  obtain ⟨Φ, hφ, hX, -⟩ := rep ψ iψ
  --> Φ : H;  hφ : ∀ (k : Space), ⟪Φ, e k⟫ = conv w ψ k;  hX : ∫ (k : Space), ψ k * conv w ψ k = ‖Φ‖ ^ 2
  rw [hX]
  --> ⊢ Fib (conv w ψ) (‖Φ‖ ^ 2)
  generalize conv w ψ = φ at *
  --> φ : Space → ℝ;  ev : ∀ (k : Space), φ (-k) = φ k;  hφ : ∀ (k : Space), ⟪Φ, e k⟫ = φ k
  --> hX : ∫ (k : Space), ψ k * φ k = ‖Φ‖ ^ 2  ⊢ Fib φ (‖Φ‖ ^ 2)
  have mφ : Measurable φ := by rw [← funext hφ]; /-> ⊢ Measurable fun x => ⟪Φ, e x⟫ -/ exact Continuous.measurable (by fun_prop)
  refine ⟨mφ, ev, by simpa only [hφ] using dual Φ, ?_⟩
  --> ⊢ ∃ S, (∀ (k : Space), zeta φ k ^ 2 * (4.4 + ‖k‖ ^ 2) ≤ S) ∧ IntLe (fun k => φ k ^ 2 / ‖k‖ ^ 2 + zeta φ k ^ 2 * (0.555 * ‖k‖ ^ 2 + 12.7)) (‖Φ‖ ^ 2 + 0.293 * φ 0 ^ 2 - 2 * 0.4087 * S) volume
  let E : Space → H := fun k => (1 / 2 : ℝ) • (e k + e (-k)) - ga (1 / 4) k • e 0
  have hE : ∀ k p, ⟪E k, E p⟫ = w * Wp k p := fun k p => by
    --> k p : Space  ⊢ ⟪E k, E p⟫ = w * Wp k p
    simp only [E, inner_sub_left, inner_sub_right, inner_add_left, inner_add_right,
      real_inner_smul_left, real_inner_smul_right, he, Wp, sub_zero, zero_sub, ga_neg, ga_zero]
    --> ⊢ 1 / 2 * (1 / 2 * (w * ga (1 / 4) (k - p) + w * ga (1 / 4) (-k - p)) + 1 / 2 * (w * ga (1 / 4) (k - -p) + w * ga (1 / 4) (-k - -p))) - 1 / 2 * (ga (1 / 4) k * (w * ga (1 / 4) p) + ga (1 / 4) k * (w * ga (1 / 4) p)) - (ga (1 / 4) p * (1 / 2 * (w * ga (1 / 4) k + w * ga (1 / 4) k)) - ga (1 / 4) p * (ga (1 / 4) k * (w * 1))) = w * ((ga (1 / 4) (k - p) + ga (1 / 4) (k + p)) / 2 - ga (1 / 4) k * ga (1 / 4) p)
    rw [show -k - -p = -(k - p) by abel, show -k - p = -(k + p) by abel, sub_neg_eq_add, ga_neg,
      ga_neg]
    --> ⊢ 1 / 2 * (1 / 2 * (w * ga (1 / 4) (k - p) + w * ga (1 / 4) (k + p)) + 1 / 2 * (w * ga (1 / 4) (k + p) + w * ga (1 / 4) (k - p))) - … - … = …
    ring
  obtain ⟨Φ1, rfl⟩ : ∃ Φ1, Φ = Φ1 + φ 0 • Φ0 := ⟨Φ - φ 0 • Φ0, by simp⟩
  --> ⊢ ∃ S, … ∧ IntLe … (‖Φ1 + φ 0 • Φ0‖ ^ 2 + 0.293 * φ 0 ^ 2 - 2 * 0.4087 * S) volume
  have h1 : ∀ k, ⟪Φ1, e k⟫ = φ k - φ 0 * ga (1 / 5) k := fun k => by
    --> k : Space  ⊢ ⟪Φ1, e k⟫ = φ k - φ 0 * ga (1 / 5) k
    rw [← hφ k, inner_add_left, real_inner_smul_left, χ1]; /-> ⊢ ⟪Φ1, e k⟫ = ⟪Φ1, e k⟫ + φ 0 * ga (1 / 5) k - φ 0 * ga (1 / 5) k -/ ring
  have h2 : ∀ k, ⟪Φ1, E k⟫ = φ k - φ 0 * ga (1 / 5) k := fun k => by
    --> k : Space  ⊢ ⟪Φ1, E k⟫ = φ k - φ 0 * ga (1 / 5) k
    simp only [E, inner_sub_right, inner_add_right, real_inner_smul_right, h1, ev, ga_neg, ga_zero]
    --> ⊢ 1 / 2 * (φ k - φ 0 * ga (1 / 5) k + (φ k - φ 0 * ga (1 / 5) k)) - ga (1 / 4) k * (φ 0 - φ 0 * 1) = φ k - φ 0 * ga (1 / 5) k
    ring
  have nE : ∀ k, ‖E k‖ ^ 2 = w / 2 * (1 - ga (1 / 2) k) ^ 2 := fun k => by
    --> k : Space  ⊢ ‖E k‖ ^ 2 = w / 2 * (1 - ga (1 / 2) k) ^ 2
    have : ga (1 / 4) (k + k) = ga (1 / 2) k * ga (1 / 2) k := by
      simp only [ga, ← exp_add]; congr 1; coords; /-> ⊢ -(1 / 4) * ((k.ofLp 0 + k.ofLp 0) ^ 2 + (k.ofLp 1 + k.ofLp 1) ^ 2 + (k.ofLp 2 + k.ofLp 2) ^ 2) = -(1 / 2) * (k.ofLp 0 ^ 2 + k.ofLp 1 ^ 2 + k.ofLp 2 ^ 2) + -(1 / 2) * (k.ofLp 0 ^ 2 + k.ofLp 1 ^ 2 + k.ofLp 2 ^ 2) -/ ring
    rw [← real_inner_self_eq_norm_sq, hE, Wp, ga_mul, this]; norm_num; /-> ⊢ w * ((1 + ga (1 / 2) k * ga (1 / 2) k) / 2 - ga (1 / 2) k) = w / 2 * (1 - ga (1 / 2) k) ^ 2 -/ ring
  have sup : ∀ k, zeta φ k ^ 2 ≤ 0.00754 * ‖Φ1‖ ^ 2 ∧
      zeta φ k ^ 2 * ‖k‖ ^ 2 ≤ 2 * 0.00754 * ‖Φ1‖ ^ 2 := fun k => by
    --> k : Space  ⊢ zeta φ k ^ 2 ≤ 754e-5 * ‖Φ1‖ ^ 2 ∧ zeta φ k ^ 2 * ‖k‖ ^ 2 ≤ 2 * 754e-5 * ‖Φ1‖ ^ 2
    rcases (norm_nonneg k).eq_or_lt with k0 | k0
    --> k0 : 0 = ‖k‖
    · simp only [zeta, ← k0]; /-> ⊢ ((φ k - φ 0 * ga (1 / 5) k) / 0 ^ 2) ^ 2 ≤ 754e-5 * ‖Φ1‖ ^ 2 ∧ ((φ k - φ 0 * ga (1 / 5) k) / 0 ^ 2) ^ 2 * 0 ^ 2 ≤ 2 * 754e-5 * ‖Φ1‖ ^ 2 -/ norm_num
    --> k0 : 0 < ‖k‖
    have a0 : 0 ≤ 1 - ga (1 / 2) k := sub_nonneg.2 (ga_le (by norm_num) k)
    have a1 : 1 - ga (1 / 2) k ≤ 1 := by linarith [ga_pos (1 / 2) k]
    have a2 : 1 - ga (1 / 2) k ≤ ‖k‖ ^ 2 / 2 := by
      unfold ga; /-> ⊢ 1 - rexp (-(1 / 2) * ‖k‖ ^ 2) ≤ ‖k‖ ^ 2 / 2 -/ linarith [add_one_le_exp (-(1 / 2) * ‖k‖ ^ 2)]
    have : zeta φ k ^ 2 ≤ ‖Φ1‖ ^ 2 * (4 * 0.00754 * ((1 - ga (1 / 2) k) * (1 - ga (1 / 2) k))) /
        (‖k‖ ^ 2) ^ 2 := by
      rw [zeta, div_pow, ← h2, ← sq_abs ⟪_, _⟫, ← sq]
      --> ⊢ |⟪Φ1, E k⟫| ^ 2 / (‖k‖ ^ 2) ^ 2 ≤ ‖Φ1‖ ^ 2 * (4 * 754e-5 * (1 - ga (1 / 2) k) ^ 2) / (‖k‖ ^ 2) ^ 2
      grw [abs_real_inner_le_norm, mul_pow, nE]
      --> ⊢ ‖Φ1‖ ^ 2 * (w / 2 * (1 - ga (1 / 2) k) ^ 2) / (‖k‖ ^ 2) ^ 2 ≤ …
      gcongr; /-> ⊢ w / 2 ≤ 4 * 754e-5 -/ linarith
    constructor
    --> ⊢ zeta φ k ^ 2 ≤ 754e-5 * ‖Φ1‖ ^ 2
    · grw [this, mul_le_mul a2 a2 a0 (by positivity)]; apply le_of_eq; field_simp; /-> ⊢ ‖Φ1‖ ^ 2 * 4 = ‖Φ1‖ ^ 2 * 2 ^ 2 -/ ring
    --> ⊢ zeta φ k ^ 2 * ‖k‖ ^ 2 ≤ 2 * 754e-5 * ‖Φ1‖ ^ 2
    · grw [this, mul_le_mul a1 a2 a0 (by positivity)]; apply le_of_eq; field_simp; ring
  obtain ⟨t, s, t1, t2, t3, t4⟩ := sc
  --> t s : Space → ℝ;  t1 : Measurable t;  t2 : ∀ (k : Space), 0 < t k
  --> t3 : ∀ (k : Space), HasInt (fun p => Wp k p * t p) (s k) volume
  --> t4 : ∀ (k : Space), 6026e-5 * (mm k * s k) ≤ 0.84 * t k
  have mm0 : ∀ k, 0 ≤ mm k := fun k => by
    --> k : Space  ⊢ 0 ≤ mm k
    have := sub_nonneg.2 (ga_le (b := 25) (by norm_num) k); unfold mm; /-> this : 0 ≤ 1 - ga 25 k  ⊢ 0 ≤ (1.44 + 12.7 * ((1 - ga 25 k) / ‖k‖ ^ 2)) / ‖k‖ ^ 2 -/ positivity
  have gap := schur (e := E) (C := √w) (m := fun k => mm k / (21 / 25)) (s := fun k => w * s k)
    (by fun_prop) (fun k => le_sqrt_of_sq_le (by
      --> k : Space  ⊢ ‖E k‖ ^ 2 ≤ w
      have a := ga_le (b := 1 / 2) (by norm_num) k
      --> a : ga (1 / 2) k ≤ 1
      have : (1 - ga (1 / 2) k) ^ 2 ≤ 1 := by nlinarith only [ga_pos (1 / 2) k, a]
      rw [nE]; /-> ⊢ w / 2 * (1 - ga (1 / 2) k) ^ 2 ≤ w -/ nlinarith only [this, w0]))
    (fun k p => by rw [hE]; exact mul_nonneg w0.le (Wp_nonneg k p)) (by unfold mm; /-> ⊢ Measurable fun k => (1.44 + 12.7 * ((1 - ga 25 k) / ‖k‖ ^ 2)) / ‖k‖ ^ 2 / (21 / 25) -/ fun_prop)
    (fun k => by have := mm0 k; positivity) t1 t2
    (fun k => ((t3 k).mul w).congr (fun p => by rw [hE]; ring) rfl)
    (fun k => by nlinarith only [t4 k, t2 k, w0, w2]) Φ1
  --> gap : IntLe (fun k => mm k / (21 / 25) * ⟪Φ1, E k⟫ ^ 2) (‖Φ1‖ ^ 2) volume
  refine ⟨6.4 * 0.00754 * ‖Φ1‖ ^ 2, fun k => by linarith [(sup k).1, (sup k).2], ?_⟩
  --> ⊢ IntLe … (… - 2 * 0.4087 * (6.4 * 754e-5 * ‖Φ1‖ ^ 2)) volume
  refine (((((dual (Φ1 + (φ 0 / (23 / 200)) • Φ0)).mul (c := 0.115) (by norm_num)).add
    (gap.mul (c := 0.84) (by norm_num))).add (chi_div.mul ((1 - 1 / (23 / 200)) * φ 0 ^ 2)).le).add
    ((gauss (b := 25) (by norm_num)).mul (12.7 * 0.00754 * ‖Φ1‖ ^ 2)).le).ae
    (by unfold zeta; fun_prop) (fun k => by positivity) ?_ ?_
  --> ⊢ ∀ᵐ (x : Space), φ x ^ 2 / ‖x‖ ^ 2 + zeta φ x ^ 2 * (0.555 * ‖x‖ ^ 2 + 12.7) ≤ 0.115 * (⟪Φ1 + (φ 0 / (23 / 200)) • Φ0, e x⟫ ^ 2 / ‖x‖ ^ 2) + 0.84 * (mm x / (21 / 25) * ⟪Φ1, E x⟫ ^ 2) + (1 - 1 / (23 / 200)) * φ 0 ^ 2 * (ga (2 / 5) x / ‖x‖ ^ 2) + 12.7 * 754e-5 * ‖Φ1‖ ^ 2 * ga 25 x
  · filter_upwards [ae_ne0] with k k0
    --> k : Space;  k0 : 0 < ‖k‖
    --> ⊢ φ k ^ 2 / ‖k‖ ^ 2 + zeta φ k ^ 2 * (0.555 * ‖k‖ ^ 2 + 12.7) ≤ 0.115 * (⟪Φ1 + (φ 0 / (23 / 200)) • Φ0, e k⟫ ^ 2 / ‖k‖ ^ 2) + 0.84 * (mm k / (21 / 25) * ⟪Φ1, E k⟫ ^ 2) + (1 - 1 / (23 / 200)) * φ 0 ^ 2 * (ga (2 / 5) k / ‖k‖ ^ 2) + 12.7 * 754e-5 * ‖Φ1‖ ^ 2 * ga 25 k
    have := mul_le_mul_of_nonneg_right (sup k).1 (ga_pos 25 k).le
    --> this : zeta φ k ^ 2 * ga 25 k ≤ 754e-5 * ‖Φ1‖ ^ 2 * ga 25 k
    have e2 : φ k ^ 2 / ‖k‖ ^ 2 + zeta φ k ^ 2 * (0.555 * ‖k‖ ^ 2 + 12.7) =
        0.115 * (⟪Φ1 + (φ 0 / (23 / 200)) • Φ0, e k⟫ ^ 2 / ‖k‖ ^ 2) + mm k * ⟪Φ1, E k⟫ ^ 2 +
        (1 - 1 / (23 / 200)) * φ 0 ^ 2 * (ga (2 / 5) k / ‖k‖ ^ 2) + 12.7 * zeta φ k ^ 2 * ga 25 k := by
      rw [inner_add_left, real_inner_smul_left, χ1, h1, h2, ← chi_sq, zeta, mm]
      --> ⊢ φ k ^ 2 / ‖k‖ ^ 2 + ((φ k - φ 0 * ga (1 / 5) k) / ‖k‖ ^ 2) ^ 2 * (0.555 * ‖k‖ ^ 2 + 12.7) = 0.115 * ((φ k - φ 0 * ga (1 / 5) k + φ 0 / (23 / 200) * ga (1 / 5) k) ^ 2 / ‖k‖ ^ 2) + (1.44 + 12.7 * ((1 - ga 25 k) / ‖k‖ ^ 2)) / ‖k‖ ^ 2 * (φ k - φ 0 * ga (1 / 5) k) ^ 2 + (1 - 1 / (23 / 200)) * φ 0 ^ 2 * (ga (1 / 5) k ^ 2 / ‖k‖ ^ 2) + 12.7 * ((φ k - φ 0 * ga (1 / 5) k) / ‖k‖ ^ 2) ^ 2 * ga 25 k
      field_simp; /-> ⊢ (φ k ^ 2 * ‖k‖ ^ 2 + (φ k - φ 0 * ga (1 / 5) k) ^ 2 * (‖k‖ ^ 2 * 0.555 + 12.7)) * 23 ^ 2 = ‖k‖ ^ 2 * 0.115 * ((φ k - φ 0 * ga (1 / 5) k) * 23 + φ 0 * ga (1 / 5) k * 200) ^ 2 + (φ k - φ 0 * ga (1 / 5) k) ^ 2 * 23 ^ 2 * (‖k‖ ^ 2 * 1.44 + 12.7 * (1 - ga 25 k)) + ‖k‖ ^ 2 * φ 0 ^ 2 * ga (1 / 5) k ^ 2 * 23 * (23 - 200) + (φ k - φ 0 * ga (1 / 5) k) ^ 2 * 12.7 * 23 ^ 2 * ga 25 k -/ ring
    linarith
  --> ⊢ 0.115 * ‖Φ1 + (φ 0 / (23 / 200)) • Φ0‖ ^ 2 + 0.84 * ‖Φ1‖ ^ 2 + (1 - 1 / (23 / 200)) * φ 0 ^ 2 * N0 + 12.7 * 754e-5 * ‖Φ1‖ ^ 2 * gv 25 ≤ … - …
  · have g : gv 25 ≤ 0.355 ^ 3 := by
      unfold gv; gcongr; /-> ⊢ √(π / 25) ≤ 0.355 -/ exact sqrt_le_iff.2 ⟨by norm_num, by linarith [pi_lt_d6]⟩
    simp only [norm_add_sq_real, real_inner_smul_right, norm_smul, mul_pow, Real.norm_eq_abs, sq_abs]
    --> ⊢ 0.115 * (‖Φ1‖ ^ 2 + 2 * (φ 0 / (23 / 200) * ⟪Φ1, Φ0⟫) + (φ 0 / (23 / 200)) ^ 2 * ‖Φ0‖ ^ 2) + 0.84 * ‖Φ1‖ ^ 2 + (1 - 1 / (23 / 200)) * φ 0 ^ 2 * N0 + 12.7 * 754e-5 * ‖Φ1‖ ^ 2 * gv 25 ≤ ‖Φ1‖ ^ 2 + 2 * (φ 0 * ⟪Φ1, Φ0⟫) + φ 0 ^ 2 * ‖Φ0‖ ^ 2 + 0.293 * φ 0 ^ 2 - …
    have a := mul_le_mul_of_nonneg_left g (sq_nonneg ‖Φ1‖)
    --> a : ‖Φ1‖ ^ 2 * gv 25 ≤ ‖Φ1‖ ^ 2 * 0.355 ^ 3
    have b := mul_le_mul_of_nonneg_left χ2 (sq_nonneg (φ 0))
    --> b : φ 0 ^ 2 * ‖Φ0‖ ^ 2 ≤ φ 0 ^ 2 * (N0 + 38e-3)
    linarith [sq_nonneg ‖Φ1‖, sq_nonneg (φ 0)]
end

lemma conv_even (w : ℝ) {ψ : Space → ℝ} (ev : ∀ k, ψ (-k) = ψ k) (k : Space) :
    conv w ψ (-k) = conv w ψ k := by
  unfold conv
  --> ⊢ ∫ (p : Space), ψ p * (w * ga (1 / 4) (-k - p)) = ∫ (p : Space), ψ p * (w * ga (1 / 4) (k - p))
  rw [← integral_neg_eq_self]
  --> ⊢ ∫ (x : Space), ψ (-x) * (w * ga (1 / 4) (-k - -x)) = ∫ (p : Space), ψ p * (w * ga (1 / 4) (k - p))
  simp only [ev, neg_sub_neg, ga_comm _ _ k]

lemma feature {w : ℝ} (w0 : 0 < w) : ∃ e : Space → Lp ℝ 2 (volume : Measure Space),
    ∀ k p, ⟪e k, e p⟫ = w * ga (1 / 4) (k - p) := by
  have g0 := gv_pos one_pos
  --> g0 : 0 < gv 1
  have h : ∀ k p : Space, HasInt (fun s => √(w / gv 1) * ga (1 / 2) (s - k) *
      (√(w / gv 1) * ga (1 / 2) (s - p))) (w * ga (1 / 4) (k - p)) := fun k p => by
    --> k p : Space
    --> ⊢ HasInt (fun s => √(w / gv 1) * ga (1 / 2) (s - k) * (√(w / gv 1) * ga (1 / 2) (s - p))) (w * ga (1 / 4) (k - p)) volume
    refine ((gauss2 (a := 1 / 2) (b := 1 / 2) (by norm_num) k p).mul (√(w / gv 1) ^ 2)).congr
      (fun s => by ring) ?_
    --> ⊢ √(w / gv 1) ^ 2 * (gv (1 / 2 + 1 / 2) * ga (1 / 2 * (1 / 2) / (1 / 2 + 1 / 2)) (k - p)) = w * ga (1 / 4) (k - p)
    rw [sq_sqrt (by positivity)]; norm_num; /-> ⊢ w / gv 1 * (gv 1 * ga (1 / 4) (k - p)) = w * ga (1 / 4) (k - p) -/ field_simp
  have m : ∀ k : Space, MemLp (fun s => √(w / gv 1) * ga (1 / 2) (s - k)) 2 := fun k =>
    (memLp_two_iff_integrable_sq (by fun_prop)).2 (by simpa only [sq] using (h k k).1)
  refine ⟨fun k => (m k).toLp, fun k p => ?_⟩
  --> k p : Space
  --> ⊢ ⟪(fun k => MemLp.toLp (fun s => √(w / gv 1) * ga (1 / 2) (s - k)) ⋯) k, (fun k => MemLp.toLp (fun s => √(w / gv 1) * ga (1 / 2) (s - k)) ⋯) p⟫ = w * ga (1 / 4) (k - p)
  refine ((h k p).ae ?_ rfl).2
  --> ⊢ ∀ᵐ (x : Space), √(w / gv 1) * ga (1 / 2) (x - k) * (√(w / gv 1) * ga (1 / 2) (x - p)) = ⟪↑↑(… k) x, ↑↑(… p) x⟫
  filter_upwards [(m k).coeFn_toLp, (m p).coeFn_toLp] with s a b
  --> s : Space
  --> a : ↑↑(MemLp.toLp (fun s => √(w / gv 1) * ga (1 / 2) (s - k)) ⋯) s = √(w / gv 1) * ga (1 / 2) (s - k)
  --> b : ↑↑(MemLp.toLp (fun s => √(w / gv 1) * ga (1 / 2) (s - p)) ⋯) s = √(w / gv 1) * ga (1 / 2) (s - p)
  --> ⊢ √(w / gv 1) * ga (1 / 2) (s - k) * (√(w / gv 1) * ga (1 / 2) (s - p)) = ⟪↑↑(MemLp.toLp … ⋯) s, ↑↑(MemLp.toLp (fun s => √(w / gv 1) * ga (1 / 2) (s - p)) ⋯) s⟫
  rw [a, b]; /-> ⊢ … = ⟪√(w / gv 1) * ga (1 / 2) (s - k), √(w / gv 1) * ga (1 / 2) (s - p)⟫ -/ exact mul_comm _ _

lemma fib {w : ℝ} (w1 : 0.06025 ≤ w) (w2 : w ≤ 0.06026) (tb : TB w) (sc : SchurOK) {ψ : Space → ℝ}
    (iψ : Integrable ψ) (ev : ∀ k, ψ (-k) = ψ k) : Fib (conv w ψ) (∫ k, ψ k * conv w ψ k) := by
  obtain ⟨e, he⟩ := feature (w := w) (by linarith)
  --> e : Space → ↥(Lp ℝ 2 volume);  he : ∀ (k p : Space), ⟪e k, e p⟫ = w * ga (1 / 4) (k - p)
  exact fib_aux he w1 w2 tb sc iψ (conv_even w ev)

end Tetra
end

/-! ## The special function, and what the two grid checks prove -/
noncomputable section
namespace Tetra
open Real Set Filter Topology
open scoped RealInnerProductSpace
open Numerics (fl fa sx ss sc sa erf)

lemma erf_deriv (x : ℝ) : HasDerivAt erf (2 / √π * exp (-x ^ 2)) x := …  -- left out, as it's much like another proof

lemma erf_top : Tendsto erf atTop (𝓝 1) := …  -- left out, as it's much like another proof

lemma ftc_Ioi {F f : ℝ → ℝ} (d : ∀ t, 0 ≤ t → HasDerivAt F (f t) t) (p : ∀ t, 0 < t → 0 ≤ f t)
    (l : Tendsto F atTop (𝓝 0)) : HasInt f (-F 0) (volume.restrict (Ioi 0)) :=
  ⟨integrableOn_Ioi_deriv_of_nonneg' d p l, by
    --> ⊢ ∫ (x : ℝ) in Ioi 0, f x = -F 0
    rw [integral_Ioi_of_hasDerivAt_of_nonneg' d p l, zero_sub]⟩

lemma laplace {E : ℝ} (h : 0 < E) :
    HasInt (fun t => exp (-E * t)) (1 / E) (volume.restrict (Ioi 0)) :=
  ⟨exp_neg_integrableOn_Ioi 0 h, by rw [integral_exp_mul_Ioi (by linarith)]; /-> ⊢ -rexp (-E * 0) / -E = 1 / E -/ simp⟩

lemma sqrt_top : Tendsto (fun t : ℝ => √(t + 2 / 5)) atTop atTop :=
  tendsto_sqrt_atTop.comp (tendsto_atTop_add_const_right _ _ tendsto_id)

lemma laplace1 {E : ℝ} (h : 0 < E) : HasInt (fun t => exp (-E * t) / √(t + 2 / 5))
    (fl E / (√(2 / 5) * E)) (volume.restrict (Ioi 0)) := by
  refine (ftc_Ioi (F := fun t => √π / √E * exp (2 / 5 * E) * (erf (√E * √(t + 2 / 5)) - 1))
    (fun t ht => ?_) (fun t _ => by positivity) ?_).congr (fun _ => rfl) ?_
  --> t : ℝ;  ht : 0 ≤ t
  --> ⊢ HasDerivAt (fun t => √π / √E * rexp (2 / 5 * E) * (erf (√E * √(t + 2 / 5)) - 1)) (rexp (-E * t) / √(t + 2 / 5)) t
  · refine ((((erf_deriv _).comp t ((((hasDerivAt_id' t).add_const (2 / 5)).sqrt
      (by positivity)).const_mul √E)).sub_const 1).const_mul _).congr_deriv ?_
    --> ⊢ √π / √E * rexp (2 / 5 * E) * (2 / √π * rexp (-(√E * √(t + 2 / 5)) ^ 2) * (√E * (1 / (2 * √(t + 2 / 5))))) = rexp (-E * t) / √(t + 2 / 5)
    rw [mul_pow, sq_sqrt h.le, sq_sqrt (by positivity),
      show -E * t = 2 / 5 * E + -(E * (t + 2 / 5)) by ring, exp_add]
    --> ⊢ √π / √E * rexp (2 / 5 * E) * (2 / √π * rexp (-(E * (t + 2 / 5))) * (√E * (1 / (2 * √(t + 2 / 5))))) = rexp (2 / 5 * E) * rexp (-(E * (t + 2 / 5))) / √(t + 2 / 5)
    field_simp
  --> ⊢ Tendsto (fun t => √π / √E * rexp (2 / 5 * E) * (erf (√E * √(t + 2 / 5)) - 1)) atTop (𝓝 0)
  · simpa using ((erf_top.comp (sqrt_top.const_mul_atTop (sqrt_pos.2 h))).sub_const 1).const_mul
      (√π / √E * exp (2 / 5 * E))
  --> ⊢ -(√π / √E * rexp (2 / 5 * E) * (erf (√E * √(0 + 2 / 5)) - 1)) = fl E / (√(2 / 5) * E)
  · obtain ⟨e, e0, rfl⟩ : ∃ e, 0 < e ∧ E = e ^ 2 := ⟨√E, sqrt_pos.2 h, (sq_sqrt h.le).symm⟩
    --> ⊢ -(√π / √(e ^ 2) * rexp (2 / 5 * e ^ 2) * (erf (√(e ^ 2) * √(0 + 2 / 5)) - 1)) = fl (e ^ 2) / (√(2 / 5) * e ^ 2)
    simp only [fl, zero_add, sqrt_sq e0.le]; field_simp; /-> ⊢ -(erf (e * √(2 / 5)) - 1) = 1 - erf (e * √(2 / 5)) -/ ring

lemma laplace3 {E : ℝ} (h : 0 < E) : HasInt (fun t => exp (-E * t) * gv (t + 2 / 5))
    (N0 * (1 - fl E)) (volume.restrict (Ioi 0)) := by
  have := ftc_Ioi (F := fun t => -2 * (exp (-E * t) / √(t + 2 / 5)))
    (f := fun t => 2 * E * (exp (-E * t) / √(t + 2 / 5)) + exp (-E * t) / √(t + 2 / 5) ^ 3)
    (fun t ht => by
      --> t : ℝ;  ht : 0 ≤ t
      --> ⊢ HasDerivAt (fun t => -2 * (rexp (-E * t) / √(t + 2 / 5))) (2 * E * (rexp (-E * t) / √(t + 2 / 5)) + rexp (-E * t) / √(t + 2 / 5) ^ 3) t
      refine ((((hasDerivAt_id' t).const_mul (-E)).exp.fun_div (((hasDerivAt_id' t).add_const
        (2 / 5)).sqrt (by positivity)) (by positivity)).const_mul _).congr_deriv ?_
      --> ⊢ -2 * ((rexp (-E * t) * (-E * 1) * √(t + 2 / 5) - rexp (-E * t) * (1 / (2 * √(t + 2 / 5)))) / √(t + 2 / 5) ^ 2) = … + rexp (-E * t) / √(t + 2 / 5) ^ 3
      field_simp; ring) (fun t _ => by positivity) (by
      --> ⊢ Tendsto (fun t => -2 * (rexp (-E * t) / √(t + 2 / 5))) atTop (𝓝 0)
      simpa using ((tendsto_exp_atBot.comp (tendsto_id.const_mul_atTop_of_neg
        (neg_lt_zero.2 h))).div_atTop sqrt_top).const_mul (-2))
  --> this : HasInt (fun t => 2 * E * (rexp (-E * t) / √(t + 2 / 5)) + rexp (-E * t) / √(t + 2 / 5) ^ 3) (-(-2 * (rexp (-E * 0) / √(0 + 2 / 5)))) (volume.restrict (Ioi 0))
  refine ((this.sub ((laplace1 h).mul (2 * E))).mul (√π ^ 3)).congr (fun t => ?_) ?_
  --> t : ℝ
  --> ⊢ √π ^ 3 * (2 * E * (rexp (-E * t) / √(t + 2 / 5)) + rexp (-E * t) / √(t + 2 / 5) ^ 3 - 2 * E * (rexp (-E * t) / √(t + 2 / 5))) = rexp (-E * t) * gv (t + 2 / 5)
  · rw [gv, sqrt_div pi_pos.le]; /-> ⊢ … = rexp (-E * t) * (√π / √(t + 2 / 5)) ^ 3 -/ ring
  --> ⊢ √π ^ 3 * (-(-2 * (rexp (-E * 0) / √(0 + 2 / 5))) - 2 * E * (fl E / (√(2 / 5) * E))) = N0 * (1 - fl E)
  · rw [N0, sqrt_div pi_pos.le, pow_succ, sq_sqrt pi_pos.le]
    --> ⊢ π * √π * … = 2 * π * (√π / √(2 / 5)) * (1 - fl E)
    simp only [mul_zero, exp_zero, zero_add]; /-> ⊢ π * √π * (-(-2 * (1 / √(2 / 5))) - 2 * E * (fl E / (√(2 / 5) * E))) = 2 * π * (√π / √(2 / 5)) * (1 - fl E) -/ field_simp

lemma chi_res {E : ℝ} (h : 0 < E) :
    HasInt (fun k => ga (2 / 5) k / (‖k‖ ^ 2 + E)) (N0 * (1 - fl E)) := by
  have a : ∀ᵐ t ∂volume.restrict (Ioi (0 : ℝ)), HasInt (fun k => exp (-E * t) * ga (t + 2 / 5) k)
      (exp (-E * t) * gv (t + 2 / 5)) := by
    filter_upwards [ae_restrict_mem measurableSet_Ioi] with t (ht : 0 < t)
    --> t : ℝ;  ht : 0 < t
    exact (gauss (by positivity)).mul _
  have i := ((laplace3 h).le.prod (ν := volume)
    (F := fun z : ℝ × Space => exp (-E * z.1) * ga (z.1 + 2 / 5) z.2) (by unfold ga; /-> ⊢ Measurable fun z => rexp (-E * z.1) * rexp (-(z.1 + 2 / 5) * ‖z.2‖ ^ 2) -/ fun_prop)
    (fun z => by unfold ga; positivity) (a.mono fun _ h => h.le)).1
  --> i : Integrable (fun z => rexp (-E * z.1) * ga (z.1 + 2 / 5) z.2) ((volume.restrict (Ioi 0)).prod volume)
  refine (hasInt i.integral_prod_right).congr (fun k => ?_) ?_
  --> k : Space
  --> ⊢ ∫ (x : ℝ) in Ioi 0, rexp (-E * (x, k).1) * ga ((x, k).1 + 2 / 5) (x, k).2 = ga (2 / 5) k / (‖k‖ ^ 2 + E)
  · refine (((laplace (E := ‖k‖ ^ 2 + E) (by positivity)).mul (ga (2 / 5) k)).congr (fun t => ?_)
      (by ring)).2
    --> t : ℝ
    --> ⊢ ga (2 / 5) k * rexp (-(‖k‖ ^ 2 + E) * t) = rexp (-E * (t, k).1) * ga ((t, k).1 + 2 / 5) (t, k).2
    simp only [ga, ← exp_add]; /-> ⊢ rexp (-(2 / 5) * ‖k‖ ^ 2 + -(‖k‖ ^ 2 + E) * t) = rexp (-E * t + -(t + 2 / 5) * ‖k‖ ^ 2) -/ ring_nf
  --> ⊢ ∫ (x : Space), ∫ (x_1 : ℝ) in Ioi 0, rexp (-E * (x_1, x).1) * ga ((x_1, x).1 + 2 / 5) (x_1, x).2 = N0 * (1 - fl E)
  · rw [← integral_prod_symm _ i, integral_prod _ i]
    --> ⊢ ∫ (x : ℝ) in Ioi 0, ∫ (y : Space), rexp (-E * (x, y).1) * ga ((x, y).1 + 2 / 5) (x, y).2 = N0 * (1 - fl E)
    exact ((laplace3 h).ae (a.mono fun _ h => h.2.symm) rfl).2

def fg (E : ℝ) : ℝ := E * (1 - fl E)

lemma chi_g {E : ℝ} (h : 0 < E) :
    HasInt (fun k => ga (2 / 5) k * (E / (‖k‖ ^ 2 + E))) (N0 * fg E) :=
  ((chi_res h).mul E).congr (fun k => by ring) (by unfold fg; /-> ⊢ E * (N0 * (1 - fl E)) = N0 * (E * (1 - fl E)) -/ ring)

lemma fl_mono {a b : ℝ} (h : 0 < a) (l : a ≤ b) : fl a ≤ fl b := by
  have := (chi_res (h.trans_le l)).le_of (chi_res h).le fun k => by have := ga_pos (2 / 5) k; /-> k : Space;  this : 0 < ga (2 / 5) k  ⊢ ga (2 / 5) k / (‖k‖ ^ 2 + b) ≤ ga (2 / 5) k / (‖k‖ ^ 2 + a) -/ gcongr
  --> this : N0 * (1 - fl b) ≤ N0 * (1 - fl a)
  nlinarith [N0_pos]
lemma fl_le {a : ℝ} (h : 0 < a) : fl a ≤ 1 := by
  have := (chi_res h).le.nonneg fun k => by have := ga_pos (2 / 5) k; /-> k : Space;  this : 0 < ga (2 / 5) k  ⊢ 0 ≤ ga (2 / 5) k / (‖k‖ ^ 2 + a) -/ positivity
  --> this : 0 ≤ N0 * (1 - fl a)
  nlinarith [N0_pos]
lemma fl_nonneg {a : ℝ} (h : 0 < a) : 0 ≤ fl a := by
  have := (laplace1 h).le.nonneg fun k => by positivity
  --> this : 0 ≤ fl a / (√(2 / 5) * a)
  rwa [le_div_iff₀ (by positivity), zero_mul] at this
lemma fg_nonneg {a : ℝ} (h : 0 < a) : 0 ≤ fg a := mul_nonneg h.le (sub_nonneg.2 (fl_le h))
lemma fg_mono {a b : ℝ} (h : 0 < a) (l : a ≤ b) : fg a ≤ fg b := by
  have hb := h.trans_le l
  --> hb : 0 < b
  refine le_of_mul_le_mul_left ((chi_g h).le_of (chi_g hb).le fun k => ?_) N0_pos
  --> k : Space  ⊢ ga (2 / 5) k * (a / (‖k‖ ^ 2 + a)) ≤ ga (2 / 5) k * (b / (‖k‖ ^ 2 + b))
  refine mul_le_mul_of_nonneg_left ?_ (ga_pos _ _).le
  --> ⊢ a / (‖k‖ ^ 2 + a) ≤ b / (‖k‖ ^ 2 + b)
  rw [div_le_div_iff₀ (by positivity) (by positivity)]; /-> ⊢ a * (‖k‖ ^ 2 + b) ≤ b * (‖k‖ ^ 2 + a) -/ nlinarith [sq_nonneg ‖k‖]
lemma fg_le {a : ℝ} (h : 0 < a) : fg a ≤ 5 / 4 := by
  have := (chi_g h).le_of chi_int.le fun k => mul_le_of_le_one_right (ga_pos _ _).le
    (div_le_one_of_le₀ (by linarith [sq_nonneg ‖k‖]) (by positivity))
  --> this : N0 * fg a ≤ 5 / 4 * N0
  nlinarith [N0_pos]

lemma fl_small {e : ℝ} (h : 0 < e) (l : e ≤ 0.112) : 1.12 * e - 0.8 * e ^ 2 ≤ fl (e ^ 2) ∧
    fl (e ^ 2) ≤ 1.128 * e := by
  have z0 : 0 ≤ e * √(2 / 5) := by positivity
  obtain ⟨I, I0, I1, hI⟩ : ∃ I, 0 ≤ I ∧ I ≤ e * (2 / 5) ∧
      fl (e ^ 2) = e * exp (2 / 5 * e ^ 2) * (√(2 / 5 * π) - 2 * I) := by
    refine ⟨(∫ t in (0 : ℝ)..e * √(2 / 5), exp (-t ^ 2)) * √(2 / 5),
      mul_nonneg (intervalIntegral.integral_nonneg z0 fun _ _ => by positivity) (by positivity),
      ?_, ?_⟩
    --> ⊢ (∫ (t : ℝ) in 0..e * √(2 / 5), rexp (-t ^ 2)) * √(2 / 5) ≤ e * (2 / 5)
    · grw [intervalIntegral.integral_mono_on (g := fun _ => 1) z0
        (Continuous.intervalIntegrable (by fun_prop) _ _) (by simp)
        fun t _ => exp_le_one_iff.2 (neg_nonpos.2 (sq_nonneg t))]
      --> ⊢ (∫ (u : ℝ) in 0..e * √(2 / 5), 1) * √(2 / 5) ≤ e * (2 / 5)
      rw [integral_one, sub_zero, mul_assoc, mul_self_sqrt (by norm_num)]
    --> ⊢ fl (e ^ 2) = e * rexp (2 / 5 * e ^ 2) * (√(2 / 5 * π) - 2 * ((∫ (t : ℝ) in 0..e * √(2 / 5), rexp (-t ^ 2)) * √(2 / 5)))
    · rw [fl, erf, sqrt_sq h.le, sqrt_mul (by norm_num)]
      generalize (∫ t in (0 : ℝ)..e * √(2 / 5), exp (-t ^ 2)) = I
      --> I : ℝ
      --> ⊢ √(2 / 5) * e * (√π * rexp (2 / 5 * e ^ 2) * (1 - 2 / √π * I)) = e * rexp (2 / 5 * e ^ 2) * (√(2 / 5) * √π - 2 * (I * √(2 / 5)))
      field_simp
  have a : 1.12 ≤ √(2 / 5 * π) := le_sqrt_of_sq_le (by linarith [pi_gt_d6])
  have b : √(2 / 5 * π) ≤ 1.121 := sqrt_le_iff.2 ⟨by norm_num, by linarith [pi_lt_d6]⟩
  have c : 1 ≤ exp (2 / 5 * e ^ 2) := one_le_exp (by positivity)
  have d : exp (2 / 5 * e ^ 2) ≤ 1.006 := by
    refine (exp_bound_div_one_sub_of_interval (by positivity) (by nlinarith)).trans ?_
    --> ⊢ 1 / (1 - 2 / 5 * e ^ 2) ≤ 1.006
    rw [div_le_iff₀] <;> nlinarith
  rw [hI]; constructor
  --> ⊢ 1.12 * e - 0.8 * e ^ 2 ≤ e * rexp (2 / 5 * e ^ 2) * (√(2 / 5 * π) - 2 * I)
  · calc _ = e * 1 * (1.12 - 0.8 * e) := by ring
      _ ≤ _ := mul_le_mul (by gcongr) (by linarith) (by linarith) (by positivity)
  --> ⊢ e * rexp (2 / 5 * e ^ 2) * (√(2 / 5 * π) - 2 * I) ≤ 1.128 * e
  · calc _ ≤ e * 1.006 * 1.121 := mul_le_mul (by gcongr) (by linarith) (by linarith) (by positivity)
      _ ≤ _ := by linarith

lemma cover (a : ℕ → ℝ) {x : ℝ} (h : a 0 ≤ x) (n : ℕ) :
    ∃ i < n + 1, a i ≤ x ∧ (i < n → x ≤ a (i + 1)) := by
  induction n with
  | zero => exact ⟨0, by simp, h, by simp⟩
  | succ n ih =>
    obtain ⟨i, h1, h2, h3⟩ := ih
    rcases le_total (a (n + 1)) x with c | c
    · exact ⟨n + 1, by simp, c, by simp⟩
    · refine ⟨i, by omega, h2, fun _ => ?_⟩
      obtain rfl | l := (Nat.lt_succ_iff.1 h1).eq_or_lt
      exacts [c, h3 l]

/-- The resonant mode's budget `fl (κ²)` covers all its costs. -/
def Budget : Prop := ∀ κ E : ℝ, 0 < κ → 2 * κ ^ 2 ≤ E →
  0.2185 * ((1 + 2 * κ ^ 2 / E) * min (fl E) (2.53 * κ)) +
    (0.0747 + 0.1057 * fg (2 * κ ^ 2)) / hole 0.58 κ ≤
  fl (κ ^ 2) * (1 - fg (κ ^ 2) * hole 0.58 κ * (10 / 39))

lemma budget (h : 0.999 ≤ fl (Numerics.fsq 1000) ∧ ∀ i < 1000, ∀ j < 1001,
    (1 + min 1 (Numerics.fsq (i + 1) * Numerics.finv j)) *
      min (Numerics.fltop j) (Numerics.fcap i) ≤ Numerics.fspare i) : Budget := by
  intro κ E k0 hE
  --> κ E : ℝ;  k0 : 0 < κ;  hE : 2 * κ ^ 2 ≤ E
  --> ⊢ 0.2185 * ((1 + 2 * κ ^ 2 / E) * min (fl E) (2.53 * κ)) + (747e-4 + 0.1057 * fg (2 * κ ^ 2)) / hole 0.58 κ ≤ fl (κ ^ 2) * (1 - fg (κ ^ 2) * hole 0.58 κ * (10 / 39))
  have k2 : 0 < κ ^ 2 := by positivity
  have k3 : 0 < 2 * κ ^ 2 := by positivity
  have E0 : 0 < E := by linarith
  have ρ1 : 2 * κ ^ 2 / E ≤ 1 := (div_le_one E0).2 hE
  have m0 : 0 ≤ min (fl E) (2.53 * κ) := le_min (fl_nonneg E0) (by positivity)
  have fp : ∀ i, 0 < fa i := fun i => by unfold fa; /-> i : ℕ  ⊢ 0 < 5e-2 + ↑i / 1000 + (↑i / 790) ^ 16 -/ positivity
  have f0 : fa 0 = 0.05 := by simp [fa]
  rcases le_total κ 0.05 with c | c
  --> c : κ ≤ 5e-2
  · have hh : hole 0.58 κ = 29 / 100 / κ := by
      rw [hole, max_eq_right ((one_le_div (by positivity)).2 (by linarith))]; /-> ⊢ 0.58 / (2 * κ) = 29 / 100 / κ -/ ring
    have a : (1 + 2 * κ ^ 2 / E) * min (fl E) (2.53 * κ) ≤ 3.542 * κ := by
      rcases le_total (5 * κ ^ 2) E with d | d
      --> d : 5 * κ ^ 2 ≤ E
      · grw [min_le_right, show 2 * κ ^ 2 / E ≤ 0.4 from (div_le_iff₀ E0).2 (by linarith)]
        --> ⊢ (1 + 0.4) * (2.53 * κ) ≤ 3.542 * κ
        linarith
      --> d : E ≤ 5 * κ ^ 2
      · obtain ⟨e, e0, rfl⟩ : ∃ e, 0 < e ∧ E = e ^ 2 := ⟨√E, sqrt_pos.2 E0, (sq_sqrt E0.le).symm⟩
        --> ⊢ (1 + 2 * κ ^ 2 / e ^ 2) * min (fl (e ^ 2)) (2.53 * κ) ≤ 3.542 * κ
        have e1 : e ≤ 2.24 * κ := by nlinarith only [d, k0, e0]
        have e2 : κ ≤ e := by nlinarith only [hE, k0, e0]
        grw [min_le_left, (fl_small e0 (by linarith)).2]
        --> ⊢ (1 + 2 * κ ^ 2 / e ^ 2) * (1.128 * e) ≤ 3.542 * κ
        field_simp
        --> ⊢ (e ^ 2 + 2 * κ ^ 2) * 1.128 ≤ κ * e * 3.542
        nlinarith only [mul_nonneg (sub_nonneg.2 e1) (sub_nonneg.2 e2), e1, e2, k0]
    have g : ∀ x, 0 < x → fg x ≤ x := fun x hx => by unfold fg; /-> x : ℝ;  hx : 0 < x  ⊢ x * (1 - fl x) ≤ x -/ nlinarith only [fl_nonneg hx, hx]
    have b : fg (κ ^ 2) * (29 / 100 / κ) ≤ 0.015 := by
      grw [g _ k2]; field_simp; /-> ⊢ κ * 29 ≤ 100 * 15e-3 -/ linarith
    have d : (0.0747 + 0.1057 * fg (2 * κ ^ 2)) / (29 / 100 / κ) ≤ 0.27 * κ := by
      grw [g _ k3]; field_simp; /-> ⊢ (747e-4 + 0.1057 * 2 * κ ^ 2) * 100 ≤ 29 * 0.27 -/ nlinarith only [c, k0]
    have l : 1.08 * κ ≤ fl (κ ^ 2) := by nlinarith only [(fl_small k0 (by linarith)).1, c, k0]
    rw [hh]; /-> ⊢ … + (747e-4 + 0.1057 * fg (2 * κ ^ 2)) / (29 / 100 / κ) ≤ fl (κ ^ 2) * (1 - fg (κ ^ 2) * (29 / 100 / κ) * (10 / 39)) -/ nlinarith only [a, b, d, l, k0]
  --> c : 5e-2 ≤ κ
  obtain ⟨i, i1, i2, i3⟩ := cover fa (f0 ▸ c) 1000
  --> i : ℕ;  i1 : i < 1000 + 1;  i2 : fa i ≤ κ;  i3 : i < 1000 → κ ≤ fa (i + 1)
  have p1 := fp i
  --> p1 : 0 < fa i
  have l : fl (fa i ^ 2) ≤ fl (κ ^ 2) := fl_mono (by positivity) (by gcongr)
  obtain rfl | i4 := (Nat.lt_succ_iff.1 i1).eq_or_lt
  --> i1 : 1000 < 1000 + 1;  i2 : fa 1000 ≤ κ;  i3 : 1000 < 1000 → κ ≤ fa (1000 + 1);  p1 : 0 < fa 1000
  --> l : fl (fa 1000 ^ 2) ≤ fl (κ ^ 2)
  · have : 1 ≤ fa 1000 := by norm_num [fa]
    have hh : hole 0.58 κ = 1 := max_eq_left ((div_le_one (by positivity)).2 (by linarith))
    have l : 0.999 ≤ fl (κ ^ 2) := h.1.trans l
    grw [hh, ρ1, min_le_left, fl_le E0, fg_le k3]
    --> ⊢ 0.2185 * ((1 + 1) * 1) + (747e-4 + 0.1057 * (5 / 4)) / 1 ≤ fl (κ ^ 2) * (1 - fg (κ ^ 2) * 1 * (10 / 39))
    nlinarith only [l, fg_le k2]
  --> i4 : i < 1000
  specialize i3 i4
  --> i3 : κ ≤ fa (i + 1)
  obtain ⟨e, e0, rfl⟩ : ∃ e, 0 < e ∧ E = 2 * e ^ 2 :=
    ⟨√(E / 2), by positivity, by rw [sq_sqrt (by positivity)]; /-> ⊢ E = 2 * (E / 2) -/ ring⟩
  --> ⊢ 0.2185 * ((1 + 2 * κ ^ 2 / (2 * e ^ 2)) * min (fl (2 * e ^ 2)) (2.53 * κ)) + … ≤ …
  obtain ⟨j, j1, j2, j3⟩ := cover fa (x := e) (by nlinarith only [f0, c, hE, e0, k0]) 1000
  --> j : ℕ;  j1 : j < 1000 + 1;  j2 : fa j ≤ e;  j3 : j < 1000 → e ≤ fa (j + 1)
  have p2 := fp (i + 1)
  --> p2 : 0 < fa (i + 1)
  have p3 := fp j
  --> p3 : 0 < fa j
  have a : (1 + 2 * κ ^ 2 / (2 * e ^ 2)) * min (fl (2 * e ^ 2)) (2.53 * κ) ≤ Numerics.fspare i := by
    refine le_trans ?_ (h.2 i i4 j j1)
    --> ⊢ … ≤ (1 + min 1 (Numerics.fsq (i + 1) * Numerics.finv j)) * min (Numerics.fltop j) (Numerics.fcap i)
    unfold Numerics.finv Numerics.fsq Numerics.fltop Numerics.fcap
    --> ⊢ … ≤ (1 + min 1 (fa (i + 1) ^ 2 * (1 / fa j ^ 2))) * min (if j < 1000 then fl (2 * fa (j + 1) ^ 2) else 1) (2.53 * fa (i + 1))
    gcongr
    --> ⊢ 2 * κ ^ 2 / (2 * e ^ 2) ≤ min 1 (fa (i + 1) ^ 2 * (1 / fa j ^ 2))
    · refine le_min ρ1 ?_
      --> ⊢ 2 * κ ^ 2 / (2 * e ^ 2) ≤ fa (i + 1) ^ 2 * (1 / fa j ^ 2)
      rw [mul_div_mul_left _ _ two_ne_zero, mul_one_div]; /-> ⊢ κ ^ 2 / e ^ 2 ≤ fa (i + 1) ^ 2 / fa j ^ 2 -/ gcongr
    --> ⊢ fl (2 * e ^ 2) ≤ if j < 1000 then fl (2 * fa (j + 1) ^ 2) else 1
    · split_ifs with j4
      --> j4 : j < 1000  ⊢ fl (2 * e ^ 2) ≤ fl (2 * fa (j + 1) ^ 2)
      · exact fl_mono E0 (by have := j3 j4; /-> this : e ≤ fa (j + 1)  ⊢ 2 * e ^ 2 ≤ 2 * fa (j + 1) ^ 2 -/ gcongr)
      --> j4 : ¬j < 1000  ⊢ fl (2 * e ^ 2) ≤ 1
      · exact fl_le E0
  have a0 : 0 ≤ (1 + 2 * κ ^ 2 / (2 * e ^ 2)) * min (fl (2 * e ^ 2)) (2.53 * κ) := by positivity
  have s : Numerics.fspare i = (fl (fa i ^ 2) * (1 - fg (fa (i + 1) ^ 2) * hole 0.58 (fa i) *
    (10 / 39)) - (0.0747 + 0.1057 * fg (2 * fa (i + 1) ^ 2)) / hole 0.58 (fa (i + 1))) *
    (2000 / 437) := rfl
  have g1 : fg (κ ^ 2) ≤ fg (fa (i + 1) ^ 2) := fg_mono k2 (by gcongr)
  have g2 : fg (2 * κ ^ 2) ≤ fg (2 * fa (i + 1) ^ 2) := fg_mono k3 (by gcongr)
  have n1 := fg_nonneg k3
  --> n1 : 0 ≤ fg (2 * κ ^ 2)
  have n2 := n1.trans g2
  --> n2 : 0 ≤ fg (2 * fa (i + 1) ^ 2)
  have n3 := (fg_nonneg k2).trans g1
  --> n3 : 0 ≤ fg (fa (i + 1) ^ 2)
  have b : (0.0747 + 0.1057 * fg (2 * κ ^ 2)) / hole 0.58 κ ≤
      (0.0747 + 0.1057 * fg (2 * fa (i + 1) ^ 2)) / hole 0.58 (fa (i + 1)) := by
    unfold hole; /-> ⊢ (747e-4 + 0.1057 * fg (2 * κ ^ 2)) / max 1 (0.58 / (2 * κ)) ≤ … / max 1 (0.58 / (2 * fa (i + 1))) -/ gcongr
  have b0 : 0 < (0.0747 + 0.1057 * fg (2 * κ ^ 2)) / hole 0.58 κ := by unfold hole; /-> ⊢ 0 < (747e-4 + 0.1057 * fg (2 * κ ^ 2)) / max 1 (0.58 / (2 * κ)) -/ positivity
  have d : fg (κ ^ 2) * hole 0.58 κ ≤ fg (fa (i + 1) ^ 2) * hole 0.58 (fa i) := by
    unfold hole; /-> ⊢ fg (κ ^ 2) * max 1 (0.58 / (2 * κ)) ≤ fg (fa (i + 1) ^ 2) * max 1 (0.58 / (2 * fa i)) -/ gcongr
  have l0 : 0 ≤ fl (fa i ^ 2) := fl_nonneg (by positivity)
  have q : 0 < 1 - fg (fa (i + 1) ^ 2) * hole 0.58 (fa i) * (10 / 39) :=
    pos_of_mul_pos_right (by linarith only [a, a0, s, b, b0]) l0
  have := mul_le_mul l (show _ ≤ 1 - fg (κ ^ 2) * hole 0.58 κ * (10 / 39) by linarith only [d])
    q.le (l0.trans l)
  --> this : fl (fa i ^ 2) * (1 - fg (fa (i + 1) ^ 2) * hole 0.58 (fa i) * (10 / 39)) ≤ fl (κ ^ 2) * (1 - fg (κ ^ 2) * hole 0.58 κ * (10 / 39))
  linarith only [this, a, s, b]

lemma sq_bound {d x : ℝ} {j : ℕ} (x0 : 0 < x) (h : sx j ≤ x) :
    (1 - exp (-d * x)) / x ≤ Numerics.sq d j := by
  unfold Numerics.sq
  --> ⊢ (1 - rexp (-d * x)) / x ≤ if j = 0 then d else (1 - rexp (-d * sx j)) / sx j
  split_ifs with c
  --> c : j = 0  ⊢ (1 - rexp (-d * x)) / x ≤ d
  · rw [div_le_iff₀ x0]; /-> ⊢ 1 - rexp (-d * x) ≤ d * x -/ linarith [add_one_le_exp (-d * x)]
  --> c : ¬j = 0  ⊢ (1 - rexp (-d * x)) / x ≤ (1 - rexp (-d * sx j)) / sx j
  have y0 : 0 < sx j := by
    have := one_lt_pow₀ (a := (1.002 : ℝ)) (by norm_num) c
    --> this : 1 < 1.002 ^ j
    unfold sx; /-> ⊢ 0 < (1.002 ^ j - 1) / 6 -/ linarith
  generalize sx j = y at *
  --> y : ℝ;  h : y ≤ x;  y0 : 0 < y  ⊢ (1 - rexp (-d * x)) / x ≤ (1 - rexp (-d * y)) / y
  have t : ∀ z, exp (-d * y) * (d * y - d * z + 1) ≤ exp (-d * z) := fun z => by
    --> z : ℝ  ⊢ rexp (-d * y) * (d * y - d * z + 1) ≤ rexp (-d * z)
    grw [add_one_le_exp, ← exp_add]; apply le_of_eq; /-> ⊢ rexp (-d * y + (d * y - d * z)) = rexp (-d * z) -/ ring_nf
  have t0 := t 0
  --> t0 : rexp (-d * y) * (d * y - d * 0 + 1) ≤ rexp (-d * 0)
  rw [mul_zero, mul_zero, exp_zero] at t0
  --> t0 : rexp (-d * y) * (d * y - 0 + 1) ≤ 1
  rw [div_le_div_iff₀ x0 y0]
  --> ⊢ (1 - rexp (-d * x)) * y ≤ (1 - rexp (-d * y)) * x
  linarith [mul_le_mul_of_nonneg_left (t x) y0.le, mul_le_mul_of_nonneg_left t0 (sub_nonneg.2 h)]

lemma schurOK (h : ss 0 = 0 ∧ (∀ i < 8, 0 < sc i ∧ 0 ≤ ss i) ∧
    ∀ j < 3501, 0.06026 * Numerics.slhs j ≤ 0.84 * Numerics.srhs j) : SchurOK := by
  obtain ⟨h0, h1, h2⟩ := h
  --> h0 : ss 0 = 0;  h1 : ∀ i < 8, 0 < sc i ∧ 0 ≤ ss i
  --> h2 : ∀ j < 3501, 6026e-5 * Numerics.slhs j ≤ 0.84 * Numerics.srhs j
  simp only [← Finset.mem_range (n := 8)] at h1
  --> h1 : ∀ i ∈ Finset.range 8, 0 < sc i ∧ 0 ≤ ss i
  have tp : ∀ k, 0 < ∑ i ∈ Finset.range 8, sc i * ga (ss i) k := fun k =>
    Finset.sum_pos (fun i hi => mul_pos (h1 i hi).1 (ga_pos _ _)) (by simp)
  refine ⟨_, fun k => ∑ i ∈ Finset.range 8,
    sc i * gv (ss i + 1 / 4) * ga (sa i) k * (1 - ga (1 / 4 - sa i) k), ?_, tp, fun k => ?_,
    fun k => ?_⟩
  --> ⊢ Measurable fun k => ∑ i ∈ Finset.range 8, sc i * ga (ss i) k
  · fun_prop
  --> k : Space
  --> ⊢ HasInt (fun p => Wp k p * ∑ i ∈ Finset.range 8, sc i * ga (ss i) p) ((fun k => ∑ i ∈ Finset.range 8, sc i * gv (ss i + 1 / 4) * ga (sa i) k * (1 - ga (1 / 4 - sa i) k)) k) volume
  · simp only [Finset.mul_sum]
    --> ⊢ HasInt (fun p => ∑ i ∈ Finset.range 8, Wp k p * (sc i * ga (ss i) p)) (∑ i ∈ Finset.range 8, …) volume
    refine HasInt.sum _ fun i hi => ?_
    --> i : ℕ;  hi : i ∈ Finset.range 8
    --> ⊢ HasInt (fun p => Wp k p * (sc i * ga (ss i) p)) (… * (1 - ga (1 / 4 - sa i) k)) volume
    have g := gauss2 (a := ss i) (b := 1 / 4) (by linarith [(h1 i hi).2]) 0
    --> g : ∀ (q : Space), HasInt (fun k => ga (ss i) (k - 0) * ga (1 / 4) (k - q)) (gv (ss i + 1 / 4) * ga (ss i * (1 / 4) / (ss i + 1 / 4)) (0 - q)) volume
    refine ((((g k).add (g (-k))).sub ((g 0).mul (2 * ga (1 / 4) k))).mul (sc i / 2)).congr
      (fun p => ?_) ?_
    --> p : Space
    --> ⊢ sc i / 2 * (ga (ss i) (p - 0) * ga (1 / 4) (p - k) + ga (ss i) (p - 0) * ga (1 / 4) (p - -k) - 2 * ga (1 / 4) k * (ga (ss i) (p - 0) * ga (1 / 4) (p - 0))) = Wp k p * (sc i * ga (ss i) p)
    · rw [Wp, ga_comm _ k p, sub_neg_eq_add, add_comm k p, sub_zero]; /-> ⊢ sc i / 2 * (ga (ss i) p * ga (1 / 4) (p - k) + ga (ss i) p * ga (1 / 4) (p + k) - 2 * ga (1 / 4) k * (ga (ss i) p * ga (1 / 4) p)) = ((ga (1 / 4) (p - k) + ga (1 / 4) (p + k)) / 2 - ga (1 / 4) k * ga (1 / 4) p) * (sc i * ga (ss i) p) -/ ring
    --> ⊢ sc i / 2 * (gv (ss i + 1 / 4) * ga (ss i * (1 / 4) / (ss i + 1 / 4)) (0 - k) + gv (ss i + 1 / 4) * ga (ss i * (1 / 4) / (ss i + 1 / 4)) (0 - -k) - 2 * ga (1 / 4) k * (gv (ss i + 1 / 4) * ga (ss i * (1 / 4) / (ss i + 1 / 4)) (0 - 0))) = … * (1 - ga (1 / 4 - sa i) k)
    · rw [← sa, show ga (1 / 4) k = ga (sa i) k * ga (1 / 4 - sa i) k by rw [ga_mul]; /-> ⊢ ga (1 / 4) k = ga (sa i + (1 / 4 - sa i)) k -/ ring_nf]
      --> ⊢ sc i / 2 * (gv (ss i + 1 / 4) * ga (sa i) (0 - k) + gv (ss i + 1 / 4) * ga (sa i) (0 - -k) - 2 * (ga (sa i) k * ga (1 / 4 - sa i) k) * (gv (ss i + 1 / 4) * ga (sa i) (0 - 0))) = …
      simp only [zero_sub, ga_neg, ga_zero]; /-> ⊢ sc i / 2 * (gv (ss i + 1 / 4) * ga (sa i) k + gv (ss i + 1 / 4) * ga (sa i) k - … * (gv (ss i + 1 / 4) * 1)) = … -/ ring
  --> k : Space
  --> ⊢ 6026e-5 * (mm k * (fun k => ∑ i ∈ Finset.range 8, sc i * gv (ss i + 1 / 4) * ga (sa i) k * (1 - ga (1 / 4 - sa i) k)) k) ≤ 0.84 * ∑ i ∈ Finset.range 8, sc i * ga (ss i) k
  rcases (sq_nonneg ‖k‖).eq_or_lt with k0 | k0
  --> k0 : 0 = ‖k‖ ^ 2
  · simp only [mm, ← k0, div_zero]; /-> ⊢ 6026e-5 * (0 * …) ≤ … -/ linarith [tp k]
  --> k0 : 0 < ‖k‖ ^ 2
  obtain ⟨j, j1, j2, j3⟩ := cover sx (x := ‖k‖ ^ 2) (by simp [sx]) 3500
  --> j : ℕ;  j1 : j < 3500 + 1;  j2 : sx j ≤ ‖k‖ ^ 2;  j3 : j < 3500 → ‖k‖ ^ 2 ≤ sx (j + 1)
  refine le_trans ?_ ((h2 j j1).trans ?_) <;> gcongr
  --> ⊢ mm k * … ≤ Numerics.slhs j
  · have q : ∀ d, 0 ≤ d → 0 ≤ (1 - ga d k) / ‖k‖ ^ 2 := fun d hd =>
      div_nonneg (sub_nonneg.2 (ga_le hd k)) k0.le
    have q' : ∀ d, (1 - ga d k) / ‖k‖ ^ 2 ≤ Numerics.sq d j := fun d => sq_bound k0 j2
    have a : ∀ i ∈ Finset.range 8, 0 ≤ sa i ∧ 0 ≤ 1 / 4 - sa i := fun i hi => by
      --> i : ℕ;  hi : i ∈ Finset.range 8  ⊢ 0 ≤ sa i ∧ 0 ≤ 1 / 4 - sa i
      have := (h1 i hi).2
      --> this : 0 ≤ ss i
      exact ⟨by unfold sa; positivity, sub_nonneg.2 ((div_le_iff₀ (by positivity)).2 (by linarith))⟩
    rw [mm, div_mul_eq_mul_div, mul_div_assoc, Finset.sum_div]
    --> ⊢ (1.44 + 12.7 * ((1 - ga 25 k) / ‖k‖ ^ 2)) * ∑ i ∈ Finset.range 8, … / ‖k‖ ^ 2 ≤ Numerics.slhs j
    refine mul_le_mul (by linarith [q' 25]) (Finset.sum_le_sum fun i hi => ?_)
      (Finset.sum_nonneg fun i hi => ?_) (by linarith [q' 25, q 25 (by norm_num)])
    --> i : ℕ;  hi : i ∈ Finset.range 8
    --> ⊢ … ≤ sc i * √(π / (ss i + 1 / 4)) ^ 3 * rexp (-sa i * sx j) * Numerics.sq (1 / 4 - sa i) j
    all_goals
      have c := (h1 i hi).1
      rw [mul_div_assoc]
    --> c : 0 < sc i  ⊢ … * ((1 - ga (1 / 4 - sa i) k) / ‖k‖ ^ 2) ≤ …
    · refine mul_le_mul (mul_le_mul_of_nonneg_left (exp_le_exp.2 ?_) (by unfold gv; positivity)) (q' _)
        (q _ (a i hi).2) (by positivity)
      --> ⊢ -sa i * ‖k‖ ^ 2 ≤ -sa i * sx j
      nlinarith only [(a i hi).1, j2]
    --> c : 0 < sc i  ⊢ 0 ≤ sc i * gv (ss i + 1 / 4) * ga (sa i) k * ((1 - ga (1 / 4 - sa i) k) / ‖k‖ ^ 2)
    · exact mul_nonneg (by unfold gv ga; positivity) (q _ (a i hi).2)
  --> ⊢ Numerics.srhs j ≤ ∑ i ∈ Finset.range 8, sc i * ga (ss i) k
  · unfold Numerics.srhs
    --> ⊢ (if j < 3500 then ∑ i ∈ Finset.range 8, sc i * rexp (-ss i * sx (j + 1)) else sc 0) ≤ …
    split_ifs with c
    --> c : j < 3500
    --> ⊢ ∑ i ∈ Finset.range 8, sc i * rexp (-ss i * sx (j + 1)) ≤ ∑ i ∈ Finset.range 8, sc i * ga (ss i) k
    · refine Finset.sum_le_sum fun i hi => mul_le_mul_of_nonneg_left (exp_le_exp.2 ?_) (h1 i hi).1.le
      --> i : ℕ;  hi : i ∈ Finset.range 8  ⊢ -ss i * sx (j + 1) ≤ -ss i * ‖k‖ ^ 2
      nlinarith only [(h1 i hi).2, j3 c]
    --> c : ¬j < 3500  ⊢ sc 0 ≤ ∑ i ∈ Finset.range 8, sc i * ga (ss i) k
    · refine le_trans ?_ (Finset.single_le_sum (f := fun i => sc i * ga (ss i) k)
        (fun i hi => (mul_pos (h1 i hi).1 (ga_pos _ _)).le) (a := 0) (by simp))
      --> ⊢ sc 0 ≤ sc 0 * ga (ss 0) k
      simp [h0, ga]

end Tetra
end

/-! ## The exchange of one neutron between two resonant pairs: only odd waves attract -/
noncomputable section
namespace Tetra
open Real Set Filter Topology
open scoped RealInnerProductSpace Nat
open Numerics (fl)

def mon {n : ℕ} (α : Fin n → Fin 3) (u : Space) : ℝ := ∏ i, u (α i)

@[fun_prop] lemma mon_cont {n : ℕ} (α : Fin n → Fin 3) : Continuous (mon α) := by
  unfold mon; /-> ⊢ Continuous fun u => ∏ i, u.ofLp (α i) -/ fun_prop
lemma mon_sum (n : ℕ) (u v : Space) : ∑ α : Fin n → Fin 3, mon α u * mon α v = ⟪u, v⟫ ^ n := by
  rw [inn, ← Fin.sum_univ_three (fun i => u i * v i), Fintype.sum_pow]
  --> ⊢ ∑ α, mon α u * mon α v = ∑ p, ∏ i, u.ofLp (p i) * v.ofLp (p i)
  simp only [mon, Finset.prod_mul_distrib]
lemma mon_le {n : ℕ} (α : Fin n → Fin 3) (u : Space) : |mon α u| ≤ ‖u‖ ^ n := by
  rw [mon, Finset.abs_prod, ← Fin.prod_const]
  --> ⊢ ∏ x, |u.ofLp (α x)| ≤ ∏ _i, ‖u‖
  gcongr; /-> x : Fin n;  a✝ : x ∈ Finset.univ  ⊢ |u.ofLp (α x)| ≤ ‖u‖ -/ exact PiLp.norm_apply_le u _

lemma even_kernel {f : Space → ℝ} (m : Measurable f) {n : ℕ}
    (i : Integrable fun u => |f u| * ‖u‖ ^ n) :
    0 ≤ ∫ z : Space × Space, f z.1 * f z.2 * ⟪z.1, z.2⟫ ^ n := by
  have h : ∀ α : Fin n → Fin 3, Integrable fun u => f u * mon α u := fun α =>
    int_of_le i (by fun_prop) fun u => by grw [abs_mul, mon_le]
  rw [((HasInt.sum Finset.univ fun α _ => (hasInt (h α)).prod (hasInt (h α))).congr (μ := volume)
    (fun z => by rw [← mon_sum, Finset.mul_sum]; congr 1; ext α; ring) rfl).2]
  --> ⊢ 0 ≤ ∑ i, (∫ (x : Space), f x * mon i x ∂volume) * ∫ (x : Space), f x * mon i x ∂volume
  exact Finset.sum_nonneg fun _ _ => mul_self_nonneg _

lemma odd_kernel {F H : Space → ℝ} {b W K L : ℝ} {n : ℕ} (mF : Measurable F) (H1 : ∀ u, 1 ≤ H u)
    (i : Integrable fun u => |F u * ga b u| * ‖u‖ ^ (n + 1))
    (hW : HasInt (fun u => F u ^ 2 * ‖u‖ ^ 2 / H u) W)
    (hK : HasInt (fun u => ga b u ^ 2 * (‖u‖ ^ 2) ^ (n + 1) / ‖u‖ ^ 2) K)
    (hL : HasInt (fun u => (H u - 1) * (ga b u ^ 2 * (‖u‖ ^ 2) ^ (n + 1) / ‖u‖ ^ 2)) L) :
    ∫ z : Space × Space, F z.1 * ga b z.1 * (F z.2 * ga b z.2) * ⟪z.1, z.2⟫ ^ (n + 1) ≤
      (K / 3 + L) * W := by
  have h : ∀ (α : Fin n → Fin 3) (j : Fin 3),
      Integrable fun u : Space => F u * ga b u * (mon α u * u j) := fun α j =>
    int_of_le i (by fun_prop) fun u => by
      --> α : Fin n → Fin 3;  j : Fin 3;  u : Space
      --> ⊢ |F u * ga b u * (mon α u * u.ofLp j)| ≤ |F u * ga b u| * ‖u‖ ^ (n + 1)
      have : |u j| ≤ ‖u‖ := PiLp.norm_apply_le u _
      rw [abs_mul, abs_mul (mon α u), pow_succ]; gcongr; /-> ⊢ |mon α u| ≤ ‖u‖ ^ n -/ exact mon_le _ _
  obtain ⟨M, hM⟩ : ∃ M : (Fin n → Fin 3) → Space, ∀ α j,
      HasInt (fun u : Space => F u * ga b u * (mon α u * u j)) (M α j) :=
    ⟨fun α => WithLp.toLp 2 fun j => _, fun α j => hasInt (h α j)⟩
  have nM : ∀ α, ∑ j, M α j * M α j = ‖M α‖ ^ 2 := fun α => by rw [Fin.sum_univ_three, nsq]; /-> α : Fin n → Fin 3  ⊢ (M α).ofLp 0 * (M α).ofLp 0 + (M α).ofLp 1 * (M α).ofLp 1 + (M α).ofLp 2 * (M α).ofLp 2 = (M α).ofLp 0 ^ 2 + (M α).ofLp 1 ^ 2 + (M α).ofLp 2 ^ 2 -/ ring
  rw [((HasInt.sum Finset.univ fun α _ => HasInt.sum Finset.univ fun j _ =>
    (hM α j).prod (hM α j)).congr (μ := volume) (fun z => by
      --> z : Space × Space
      --> ⊢ ∑ i, ∑ i_1, F z.1 * ga b z.1 * (mon i z.1 * z.1.ofLp i_1) * (F z.2 * ga b z.2 * (mon i z.2 * z.2.ofLp i_1)) = …
      rw [pow_succ, ← mon_sum, Finset.sum_mul, Finset.mul_sum]; congr 1; ext α
      --> α : Fin n → Fin 3
      --> ⊢ ∑ i, F z.1 * ga b z.1 * (mon α z.1 * z.1.ofLp i) * (F z.2 * ga b z.2 * (mon α z.2 * z.2.ofLp i)) = … * (mon α z.1 * mon α z.2 * ⟪z.1, z.2⟫)
      rw [Fin.sum_univ_three, inn]; ring) rfl).2]
  --> ⊢ ∑ i, ∑ i_1, (M i).ofLp i_1 * (M i).ofLp i_1 ≤ (K / 3 + L) * W
  have h1 := (HasInt.sum Finset.univ fun α _ => HasInt.sum Finset.univ fun j _ =>
    (hM α j).mul (M α j)).congr (g := fun u => F u * ga b u * ∑ α, mon α u * ⟪M α, u⟫) (fun u => by
      --> u : Space
      --> ⊢ ∑ i, ∑ i_1, (M i).ofLp i_1 * (F u * ga b u * (mon i u * u.ofLp i_1)) = F u * ga b u * ∑ α, mon α u * ⟪M α, u⟫
      rw [Finset.mul_sum]; congr 1; ext α; rw [Fin.sum_univ_three, inn]; ring) rfl
  --> h1 : HasInt (fun u => F u * ga b u * ∑ α, mon α u * ⟪M α, u⟫) (∑ i, ∑ i_1, (M i).ofLp i_1 * (M i).ofLp i_1) volume
  simp only [nM] at h1 ⊢
  --> h1 : HasInt (fun u => F u * ga b u * ∑ α, mon α u * ⟪M α, u⟫) (∑ x, ‖M x‖ ^ 2) volume
  --> ⊢ ∑ x, ‖M x‖ ^ 2 ≤ (K / 3 + L) * W
  have h2 := HasInt.sum Finset.univ fun α _ => angular
    (g := fun r => exp (-b * r ^ 2) ^ 2 * (r ^ 2) ^ n / r ^ 2) (by fun_prop)
    (hK.congr (fun u => by unfold ga; ring) rfl) (M α)
  --> h2 : HasInt (fun x => ∑ i, ⟪M i, x⟫ ^ 2 * (rexp (-b * ‖x‖ ^ 2) ^ 2 * (‖x‖ ^ 2) ^ n / ‖x‖ ^ 2)) (∑ i, ‖M i‖ ^ 2 / 3 * K) volume
  simp only [← Finset.sum_mul, ← Finset.sum_div, ← ga.eq_1] at h2
  --> h2 : HasInt (fun x => (∑ i, ⟪M i, x⟫ ^ 2) * (ga b x ^ 2 * (‖x‖ ^ 2) ^ n / ‖x‖ ^ 2)) ((∑ i, ‖M i‖ ^ 2) / 3 * K) volume
  have N0 : 0 ≤ ∑ α, ‖M α‖ ^ 2 := by positivity
  have cs : ∀ u, ∑ α, ⟪M α, u⟫ ^ 2 ≤ (∑ α, ‖M α‖ ^ 2) * ‖u‖ ^ 2 := fun u => by
    --> u : Space  ⊢ ∑ α, ⟪M α, u⟫ ^ 2 ≤ (∑ α, ‖M α‖ ^ 2) * ‖u‖ ^ 2
    rw [Finset.sum_mul]; refine Finset.sum_le_sum fun α _ => ?_
    --> α : Fin n → Fin 3;  x✝ : α ∈ Finset.univ  ⊢ ⟪M α, u⟫ ^ 2 ≤ ‖M α‖ ^ 2 * ‖u‖ ^ 2
    rw [← sq_abs]; /-> ⊢ |⟪M α, u⟫| ^ 2 ≤ ‖M α‖ ^ 2 * ‖u‖ ^ 2 -/ grw [abs_real_inner_le_norm, mul_pow]
  generalize ∑ α, ‖M α‖ ^ 2 = N at *
  --> N : ℝ;  h1 : HasInt (fun u => F u * ga b u * ∑ α, mon α u * ⟪M α, u⟫) N volume
  --> h2 : HasInt (fun x => (∑ i, ⟪M i, x⟫ ^ 2) * (ga b x ^ 2 * (‖x‖ ^ 2) ^ n / ‖x‖ ^ 2)) (N / 3 * K) volume
  --> N0 : 0 ≤ N;  cs : ∀ (u : Space), ∑ α, ⟪M α, u⟫ ^ 2 ≤ N * ‖u‖ ^ 2  ⊢ N ≤ (K / 3 + L) * W
  have K0 := hK.le.nonneg fun u => by positivity
  --> K0 : 0 ≤ K
  have L0 := hL.le.nonneg fun u => mul_nonneg (sub_nonneg.2 (H1 u)) (by positivity)
  --> L0 : 0 ≤ L
  have key : ∀ c, K / 3 + L < c → N ≤ c * W := fun c hc => by
    --> c : ℝ;  hc : K / 3 + L < c  ⊢ N ≤ c * W
    have c0 : 0 < c := by linarith
    have := (h1.mul 2).le_ae ((hW.mul c).add ((h2.add (hL.mul N)).mul (1 / c))).le (by
      --> ⊢ ∀ᵐ (x : Space), 2 * (F x * ga b x * ∑ α, mon α x * ⟪M α, x⟫) ≤ c * (F x ^ 2 * ‖x‖ ^ 2 / H x) + 1 / c * ((∑ i, ⟪M i, x⟫ ^ 2) * (ga b x ^ 2 * (‖x‖ ^ 2) ^ n / ‖x‖ ^ 2) + N * ((H x - 1) * (ga b x ^ 2 * (‖x‖ ^ 2) ^ (n + 1) / ‖x‖ ^ 2)))
      filter_upwards [ae_ne0] with u u0
      --> u : Space;  u0 : 0 < ‖u‖
      --> ⊢ 2 * (F u * ga b u * ∑ α, mon α u * ⟪M α, u⟫) ≤ c * (F u ^ 2 * ‖u‖ ^ 2 / H u) + 1 / c * ((∑ i, ⟪M i, u⟫ ^ 2) * (ga b u ^ 2 * (‖u‖ ^ 2) ^ n / ‖u‖ ^ 2) + N * ((H u - 1) * (ga b u ^ 2 * (‖u‖ ^ 2) ^ (n + 1) / ‖u‖ ^ 2)))
      have H0 : 0 < H u := by linarith [H1 u]
      have a := Finset.sum_mul_sq_le_sq_mul_sq Finset.univ (fun α => mon α u) fun α => ⟪M α, u⟫
      --> a : (∑ i, mon i u * ⟪M i, u⟫) ^ 2 ≤ (∑ i, mon i u ^ 2) * ∑ i, ⟪M i, u⟫ ^ 2
      simp only [sq (mon _ _), mon_sum, real_inner_self_eq_norm_sq] at a
      --> a : (∑ i, mon i u * ⟪M i, u⟫) ^ 2 ≤ (‖u‖ ^ 2) ^ n * ∑ i, ⟪M i, u⟫ ^ 2
      have a' := cs u
      --> a' : ∑ α, ⟪M α, u⟫ ^ 2 ≤ N * ‖u‖ ^ 2
      generalize ∑ α, ⟪M α, u⟫ ^ 2 = Q at *
      --> Q : ℝ;  a : (∑ i, mon i u * ⟪M i, u⟫) ^ 2 ≤ (‖u‖ ^ 2) ^ n * Q;  a' : Q ≤ N * ‖u‖ ^ 2
      --> ⊢ … ≤ c * (F u ^ 2 * ‖u‖ ^ 2 / H u) + 1 / c * (Q * … + …)
      generalize ∑ α, mon α u * ⟪M α, u⟫ = P at *
      --> P : ℝ;  a : P ^ 2 ≤ (‖u‖ ^ 2) ^ n * Q  ⊢ 2 * (F u * ga b u * P) ≤ …
      calc _ = 2 * F u * (ga b u * P) := by ring
        _ ≤ _ := amgm _ _ (c := c * ‖u‖ ^ 2 / H u) (by positivity)
        _ ≤ c * ‖u‖ ^ 2 / H u * F u ^ 2 + ga b u ^ 2 * ((‖u‖ ^ 2) ^ n *
            ((Q + (H u - 1) * (N * ‖u‖ ^ 2)) / H u)) / (c * ‖u‖ ^ 2 / H u) := by
          grw [mul_pow, a]; gcongr; rw [le_div_iff₀ H0]; /-> ⊢ Q * H u ≤ Q + (H u - 1) * (N * ‖u‖ ^ 2) -/ nlinarith only [H1 u, a']
        _ = _ := by rw [pow_succ _ n]; /-> ⊢ … = c * (F u ^ 2 * ‖u‖ ^ 2 / H u) + 1 / c * (… + N * ((H u - 1) * (ga b u ^ 2 * ((‖u‖ ^ 2) ^ n * ‖u‖ ^ 2) / ‖u‖ ^ 2))) -/ field_simp)
    --> this : 2 * N ≤ c * W + 1 / c * (N / 3 * K + N * L)
    have l : 1 / c * (N / 3 * K + N * L) ≤ N := by
      rw [one_div_mul_eq_div, div_le_iff₀ c0]; /-> ⊢ N / 3 * K + N * L ≤ N * c -/ nlinarith only [hc, N0]
    linarith
  exact ge_of_tendsto (x := 𝓝[>] (K / 3 + L))
    ((tendsto_id.mul_const W).mono_left nhdsWithin_le_nhds) (eventually_nhdsWithin_of_forall key)

lemma exp_sum (x : ℝ) : HasSum (fun n : ℕ => x ^ n / n !) (exp x) :=
  Real.exp_eq_exp_ℝ ▸ NormedSpace.expSeries_div_hasSum_exp x

lemma slice {F H : Space → ℝ} {B C A W : ℝ} (mF : Measurable F) (bF : ∀ u, |F u| ≤ C) (B0 : 0 < B)
    (mH : Measurable H) (H1 : ∀ u, 1 ≤ H u) (hA : IntLe (fun u => H u - 1) A)
    (hW : HasInt (fun u => F u ^ 2 * ‖u‖ ^ 2 / H u) W) :
    -((2.4749 / √B + B * A) * W) ≤ ∫ z : Space × Space,
      F z.1 * ga (5 / 8 * B) z.1 * (F z.2 * ga (5 / 8 * B) z.2) * exp (-B * ⟪z.1, z.2⟫) := by
  have C0 : 0 ≤ C := (abs_nonneg _).trans (bF 0)
  have H0 : ∀ u, 0 ≤ H u - 1 := fun u => sub_nonneg.2 (H1 u)
  have W0 := hW.le.nonneg fun u => div_nonneg (by positivity) (by linarith [H1 u])
  --> W0 : 0 ≤ W
  set b := 5 / 8 * B with hb
  --> ⊢ -((2.4749 / √B + B * A) * W) ≤ ∫ (z : Space × Space), F z.1 * ga b z.1 * (F z.2 * ga b z.2) * rexp (-B * ⟪z.1, z.2⟫)
  have fb : ∀ u, |F u * ga b u| ≤ C * ga b u := fun u => by
    --> u : Space  ⊢ |F u * ga b u| ≤ C * ga b u
    rw [abs_mul, abs_of_pos (ga_pos _ _)]; /-> ⊢ |F u| * ga b u ≤ C * ga b u -/ exact mul_le_mul_of_nonneg_right (bF u) (ga_pos _ _).le
  have i : ∀ n : ℕ, Integrable fun u => |F u * ga b u| * ‖u‖ ^ n := fun n => by
    --> n : ℕ  ⊢ Integrable (fun u => |F u * ga b u| * ‖u‖ ^ n) volume
    have : Integrable fun u : Space => exp (-b * ‖u‖ ^ 2) * ‖u‖ ^ n := by
      rw [integrable_fun_norm_addHaar volume (f := fun r => exp (-b * r ^ 2) * r ^ n)]
      --> ⊢ IntegrableOn (fun y => y ^ (Module.finrank ℝ Space - 1) • (rexp (-b * y ^ 2) * y ^ n)) (Ioi 0) volume
      refine ((integrable_rpow_mul_exp_neg_mul_sq (b := b) (by positivity) (s := (n + 2 : ℕ))
        (by linarith [(n + 2).cast_nonneg (α := ℝ)])).congr (.of_forall fun r => ?_)).integrableOn
      --> r : ℝ
      --> ⊢ (fun x => x ^ ↑(n + 2) * rexp (-b * x ^ 2)) r = r ^ (Module.finrank ℝ Space - 1) • (rexp (-b * r ^ 2) * r ^ n)
      simp only [rpow_natCast]; simp; /-> ⊢ r ^ (n + 2) * rexp (-(b * r ^ 2)) = r ^ 2 * (rexp (-(b * r ^ 2)) * r ^ n) -/ ring
    refine ((hasInt this).mul C).le.mono (by fun_prop) (fun u => by positivity) (fun u => ?_) le_rfl |>.1
    --> u : Space  ⊢ |F u * ga b u| * ‖u‖ ^ n ≤ C * (rexp (-b * ‖u‖ ^ 2) * ‖u‖ ^ n)
    grw [fb, ga, mul_assoc]
  let S : Space → ℝ := fun u => (ga (B / 4) u - ga (9 / 4 * B) u) / 2 / ‖u‖ ^ 2
  let o : ℕ → ℝ := fun n => (B ^ n - (-B) ^ n) / (2 * n !)
  let τ : ℕ → Space → ℝ := fun n u => ga b u ^ 2 * (‖u‖ ^ 2) ^ n / ‖u‖ ^ 2
  have τ0 : ∀ n u, 0 ≤ τ n u := fun n u => by positivity
  have o0 : ∀ n, 0 ≤ o n := fun n => div_nonneg (sub_nonneg.2 ((le_abs_self _).trans (by
    --> n : ℕ  ⊢ |(-B) ^ n| ≤ B ^ n
    rw [abs_pow, abs_neg, abs_of_pos B0]))) (by positivity)
  have sS : ∀ u, HasSum (fun n => o n * τ n u) (S u) := fun u => by
    --> u : Space  ⊢ HasSum (fun n => o n * τ n u) (S u)
    convert! ((exp_sum (B * ‖u‖ ^ 2)).sub (exp_sum (-B * ‖u‖ ^ 2))).mul_left
      (ga b u ^ 2 / 2 / ‖u‖ ^ 2) using 1
    --> ⊢ (fun n => o n * τ n u) = fun i => ga b u ^ 2 / 2 / ‖u‖ ^ 2 * ((B * ‖u‖ ^ 2) ^ i / ↑i ! - (-B * ‖u‖ ^ 2) ^ i / ↑i !)
    · ext n; simp only [o, τ, mul_pow]; generalize (-B) ^ n = x; /-> n : ℕ;  x : ℝ  ⊢ (B ^ n - x) / (2 * ↑n !) * (ga b u ^ 2 * (‖u‖ ^ 2) ^ n / ‖u‖ ^ 2) = ga b u ^ 2 / 2 / ‖u‖ ^ 2 * (B ^ n * (‖u‖ ^ 2) ^ n / ↑n ! - x * (‖u‖ ^ 2) ^ n / ↑n !) -/ ring
    --> ⊢ S u = ga b u ^ 2 / 2 / ‖u‖ ^ 2 * (rexp (B * ‖u‖ ^ 2) - rexp (-B * ‖u‖ ^ 2))
    · have a1 : ga (B / 4) u = ga b u * ga b u * exp (B * ‖u‖ ^ 2) := by
        simp only [ga, ← exp_add, hb]; /-> ⊢ rexp (-(B / 4) * ‖u‖ ^ 2) = rexp (-(5 / 8 * B) * ‖u‖ ^ 2 + -(5 / 8 * B) * ‖u‖ ^ 2 + B * ‖u‖ ^ 2) -/ ring_nf
      have a2 : ga (9 / 4 * B) u = ga b u * ga b u * exp (-B * ‖u‖ ^ 2) := by
        simp only [ga, ← exp_add, hb]; /-> ⊢ rexp (-(9 / 4 * B) * ‖u‖ ^ 2) = rexp (-(5 / 8 * B) * ‖u‖ ^ 2 + -(5 / 8 * B) * ‖u‖ ^ 2 + -B * ‖u‖ ^ 2) -/ ring_nf
      simp only [S, a1, a2]; /-> ⊢ (ga b u * ga b u * rexp (B * ‖u‖ ^ 2) - ga b u * ga b u * rexp (-B * ‖u‖ ^ 2)) / 2 / ‖u‖ ^ 2 = … -/ ring
  have leS : ∀ n u, o n * τ n u ≤ S u := fun n u =>
    le_hasSum (sS u) n fun j _ => mul_nonneg (o0 j) (τ0 j u)
  have S1 : IntLe S (3 * (2.4749 / √B)) := by
    refine (((gauss_div (b := B / 4) (by positivity)).sub (gauss_div (b := 9 / 4 * B)
      (by positivity))).mul (1 / 2)).le.congr (fun u => by simp only [S]; ring) ?_
    --> ⊢ 1 / 2 * (2 * π * √(π / (B / 4)) - 2 * π * √(π / (9 / 4 * B))) ≤ 3 * (2.4749 / √B)
    obtain ⟨e, e0, rfl⟩ : ∃ e, 0 < e ∧ B = e ^ 2 := ⟨√B, sqrt_pos.2 B0, (sq_sqrt B0.le).symm⟩
    --> ⊢ 1 / 2 * (2 * π * √(π / (e ^ 2 / 4)) - 2 * π * √(π / (9 / 4 * e ^ 2))) ≤ 3 * (2.4749 / √(e ^ 2))
    rw [sqrt_div pi_pos.le, sqrt_div pi_pos.le, show e ^ 2 / 4 = (e / 2) ^ 2 by ring,
      show 9 / 4 * e ^ 2 = (3 * e / 2) ^ 2 by ring, sqrt_sq (by positivity),
      sqrt_sq (by positivity), sqrt_sq e0.le]
    --> ⊢ 1 / 2 * (2 * π * (√π / (e / 2)) - 2 * π * (√π / (3 * e / 2))) ≤ 3 * (2.4749 / e)
    have : √π ≤ 1.772454 := sqrt_le_iff.2 ⟨by norm_num, by linarith [pi_lt_d6]⟩
    field_simp; /-> ⊢ 2 * π * √π * (3 - 1) ≤ 3 ^ 2 * 2.4749 -/ nlinarith only [this, pi_lt_d6, pi_pos]
  have S2 : IntLe (fun u => (H u - 1) * S u) (B * A) := by
    refine (hA.mul B0.le).mono (by fun_prop)
      (fun u => mul_nonneg (H0 u) ((mul_nonneg (o0 0) (τ0 0 u)).trans (leS 0 u))) (fun u => ?_) le_rfl
    --> u : Space  ⊢ (H u - 1) * S u ≤ B * (H u - 1)
    rw [mul_comm]
    --> ⊢ S u * (H u - 1) ≤ B * (H u - 1)
    refine mul_le_mul_of_nonneg_right (div_le_of_le_mul₀ (by positivity) B0.le ?_) (H0 u)
    --> ⊢ (ga (B / 4) u - ga (9 / 4 * B) u) / 2 ≤ B * ‖u‖ ^ 2
    rw [show 9 / 4 * B = B / 4 + 2 * B by ring, ← ga_mul]
    --> ⊢ (ga (B / 4) u - ga (B / 4) u * ga (2 * B) u) / 2 ≤ B * ‖u‖ ^ 2
    have a : -(2 * B) * ‖u‖ ^ 2 + 1 ≤ ga (2 * B) u := add_one_le_exp _
    nlinarith only [a, ga_le (b := B / 4) (by positivity) u, ga_le (b := 2 * B) (by positivity) u]
  have S3 := (S1.mul (c := 1 / 3) (by norm_num)).add S2
  --> S3 : IntLe (fun x => 1 / 3 * S x + (H x - 1) * S x) (1 / 3 * (3 * (2.4749 / √B)) + B * A) volume
  have sS' := fun u => ((sS u).mul_left (1 / 3)).add ((sS u).mul_left (H u - 1))
  --> sS' : ∀ (u : Space), HasSum (fun b => 1 / 3 * (o b * τ b u) + (H u - 1) * (o b * τ b u)) (1 / 3 * S u + (H u - 1) * S u)
  have A1 := hasSum_integral_of_dominated_convergence (μ := volume)
    (F := fun n u => 1 / 3 * (o n * τ n u) + (H u - 1) * (o n * τ n u)) _
    (fun n => Measurable.aestronglyMeasurable (by fun_prop))
    (fun n => .of_forall fun u => (Real.norm_of_nonneg (by
      --> n : ℕ;  u : Space  ⊢ 0 ≤ 1 / 3 * (o n * τ n u) + (H u - 1) * (o n * τ n u)
      have := o0 n; have := H0 u; have := τ0 n u; positivity)).le)
    (.of_forall fun u => (sS' u).summable) (by simpa only [fun u => (sS' u).tsum_eq] using S3.1)
    (.of_forall sS')
  --> A1 : HasSum (fun n => ∫ (a : Space), 1 / 3 * (o n * τ n a) + (H a - 1) * (o n * τ n a)) (∫ (a : Space), 1 / 3 * S a + (H a - 1) * S a)
  have ci : Measurable fun z : Space × Space => ⟪z.1, z.2⟫ := by fun_prop
  have sB := fun z : Space × Space => (exp_sum |-B * ⟪z.1, z.2⟫|).mul_left
    (C * ga b z.1 * (C * ga b z.2))
  --> sB : ∀ (z : Space × Space), HasSum (fun i => C * ga b z.1 * (C * ga b z.2) * (|-B * ⟪z.1, z.2⟫| ^ i / ↑i !)) (C * ga b z.1 * (C * ga b z.2) * rexp |-B * ⟪z.1, z.2⟫|)
  have A2 := hasSum_integral_of_dominated_convergence (μ := volume)
    (F := fun (n : ℕ) (z : Space × Space) => F z.1 * ga b z.1 * (F z.2 * ga b z.2) *
      ((-B * ⟪z.1, z.2⟫) ^ n / n !))
    (fun n z => C * ga b z.1 * (C * ga b z.2) * (|-B * ⟪z.1, z.2⟫| ^ n / n !))
    (fun n => Measurable.aestronglyMeasurable (by fun_prop))
    (fun n => .of_forall fun z => by
      --> n : ℕ;  z : Space × Space
      --> ⊢ ‖… * ((-B * ⟪z.1, z.2⟫) ^ n / ↑n !)‖ ≤ C * ga b z.1 * (C * ga b z.2) * (|-B * ⟪z.1, z.2⟫| ^ n / ↑n !)
      have := ga_pos b z.1
      --> this : 0 < ga b z.1
      rw [Real.norm_eq_abs, abs_mul, abs_mul, abs_div, abs_pow, Nat.abs_cast]; /-> ⊢ |F z.1 * ga b z.1| * |F z.2 * ga b z.2| * (|-B * ⟪z.1, z.2⟫| ^ n / ↑n !) ≤ … -/ gcongr <;> exact fb _)
    (.of_forall fun z => (sB z).summable) (by
      --> ⊢ Integrable (fun a => ∑' (n : ℕ), C * ga b a.1 * (C * ga b a.2) * (|-B * ⟪a.1, a.2⟫| ^ n / ↑n !)) volume
      simp only [fun z => (sB z).tsum_eq]
      --> ⊢ Integrable (fun a => C * ga b a.1 * (C * ga b a.2) * rexp |-B * ⟪a.1, a.2⟫|) volume
      have g := gauss (b := B / 8) (by positivity)
      --> g : HasInt (ga (B / 8)) (gv (B / 8)) volume
      refine ((g.prod g).mul (C * C)).le.mono (by fun_prop) (fun z => by unfold ga; /-> z : Space × Space  ⊢ 0 ≤ C * rexp (-b * ‖z.1‖ ^ 2) * (C * rexp (-b * ‖z.2‖ ^ 2)) * rexp |-B * ⟪z.1, z.2⟫| -/ positivity)
        (fun z => ?_) le_rfl |>.1
      --> z : Space × Space
      --> ⊢ C * ga b z.1 * (C * ga b z.2) * rexp |-B * ⟪z.1, z.2⟫| ≤ C * C * (ga (B / 8) z.1 * ga (B / 8) z.2)
      rw [mul_mul_mul_comm, mul_assoc (C * C)]; gcongr C * C * ?_
      --> ⊢ ga b z.1 * ga b z.2 * rexp |-B * ⟪z.1, z.2⟫| ≤ ga (B / 8) z.1 * ga (B / 8) z.2
      simp only [ga, ← exp_add, exp_le_exp, abs_mul, abs_neg, abs_of_pos B0, hb]
      --> ⊢ -(5 / 8 * B) * ‖z.1‖ ^ 2 + -(5 / 8 * B) * ‖z.2‖ ^ 2 + B * |⟪z.1, z.2⟫| ≤ -(B / 8) * ‖z.1‖ ^ 2 + -(B / 8) * ‖z.2‖ ^ 2
      nlinarith only [abs_real_inner_le_norm z.1 z.2, sq_nonneg (‖z.1‖ - ‖z.2‖), B0])
    (.of_forall fun z => (exp_sum _).mul_left _)
  --> A2 : HasSum (fun n => ∫ (a : Space × Space), F a.1 * ga b a.1 * (F a.2 * ga b a.2) * ((-B * ⟪a.1, a.2⟫) ^ n / ↑n !)) (∫ (a : Space × Space), F a.1 * ga b a.1 * (F a.2 * ga b a.2) * rexp (-B * ⟪a.1, a.2⟫))
  refine le_trans (neg_le_neg (mul_le_mul_of_nonneg_right (S3.2.trans (by linarith)) W0))
    (hasSum_le (fun n => ?_) (A1.mul_right W).neg A2)
  --> n : ℕ
  --> ⊢ -((∫ (a : Space), 1 / 3 * (o n * τ n a) + (H a - 1) * (o n * τ n a)) * W) ≤ ∫ (a : Space × Space), F a.1 * ga b a.1 * (F a.2 * ga b a.2) * ((-B * ⟪a.1, a.2⟫) ^ n / ↑n !)
  have e1 : ∀ x y : ℝ, x * ((-B * y) ^ n / n !) = (-B) ^ n / n ! * (x * y ^ n) := fun x y => by
    --> x y : ℝ  ⊢ x * ((-B * y) ^ n / ↑n !) = (-B) ^ n / ↑n ! * (x * y ^ n)
    rw [mul_pow]; generalize (-B) ^ n = x; /-> ⊢ x✝ * (x * y ^ n / ↑n !) = x / ↑n ! * (x✝ * y ^ n) -/ ring
  simp only [e1]
  --> ⊢ … ≤ ∫ (a : Space × Space), (-B) ^ n / ↑n ! * (… * ⟪a.1, a.2⟫ ^ n)
  rw [integral_const_mul]
  --> ⊢ … ≤ (-B) ^ n / ↑n ! * ∫ (a : Space × Space), … * ⟪a.1, a.2⟫ ^ n
  rcases n.even_or_odd with ev | od
  --> ev : Even n
  · have : o n = 0 := by simp [o, ev.neg_pow]
    have k := even_kernel (f := fun u => F u * ga b u) (by fun_prop) (i n)
    --> k : 0 ≤ ∫ (z : Space × Space), F z.1 * ga b z.1 * (F z.2 * ga b z.2) * ⟪z.1, z.2⟫ ^ n
    simp only [this, zero_mul, mul_zero, add_zero, integral_zero, neg_zero, ev.neg_pow]
    --> ⊢ 0 ≤ B ^ n / ↑n ! * ∫ (a : Space × Space), F a.1 * ga b a.1 * (F a.2 * ga b a.2) * ⟪a.1, a.2⟫ ^ n
    positivity
  --> od : Odd n
  have e2 : o n = B ^ n / n ! := by simp only [o, od.neg_pow]; /-> ⊢ (B ^ n - -B ^ n) / (2 * ↑n !) = B ^ n / ↑n ! -/ ring
  have op : 0 < o n := by rw [e2]; /-> ⊢ 0 < B ^ n / ↑n ! -/ positivity
  have i1 := (S1.mono (by fun_prop) (fun u => mul_nonneg (o0 n) (τ0 n u)) (leS n) le_rfl).1
  --> i1 : Integrable (fun u => o n * τ n u) volume
  have i2 := (S2.mono (g := fun u => o n * ((H u - 1) * τ n u)) (by fun_prop)
    (fun u => mul_nonneg (o0 n) (mul_nonneg (H0 u) (τ0 n u)))
    (fun u => by nlinarith only [leS n u, H0 u]) le_rfl).1
  --> i2 : Integrable (fun u => o n * ((H u - 1) * τ n u)) volume
  rw [integrable_const_mul_iff op.ne'.isUnit] at i1 i2
  --> i1 : Integrable (τ n) volume;  i2 : Integrable (fun u => (H u - 1) * τ n u) volume
  rw [((((hasInt i1).mul (1 / 3)).add (hasInt i2)).mul (o n) |>.congr (fun u => by ring) rfl).2,
    od.neg_pow, neg_div, ← e2]
  --> ⊢ -(o n * (1 / 3 * ∫ (x : Space), τ n x ∂volume + ∫ (x : Space), (H x - 1) * τ n x ∂volume) * W) ≤ -o n * …
  obtain ⟨m, rfl⟩ := od
  --> m : ℕ
  --> e1 : ∀ (x y : ℝ), x * ((-B * y) ^ (2 * m + 1) / ↑(2 * m + 1)!) = (-B) ^ (2 * m + 1) / ↑(2 * m + 1)! * (x * y ^ (2 * m + 1))
  --> e2 : o (2 * m + 1) = B ^ (2 * m + 1) / ↑(2 * m + 1)!;  op : 0 < o (2 * m + 1)
  --> i1 : Integrable (τ (2 * m + 1)) volume;  i2 : Integrable (fun u => (H u - 1) * τ (2 * m + 1) u) volume
  --> ⊢ -(o (2 * m + 1) * (1 / 3 * ∫ (x : Space), τ (2 * m + 1) x ∂volume + ∫ (x : Space), (H x - 1) * τ (2 * m + 1) x ∂volume) * W) ≤ -o (2 * m + 1) * ∫ (a : Space × Space), … * ⟪a.1, a.2⟫ ^ (2 * m + 1)
  have := mul_le_mul_of_nonneg_left (odd_kernel mF H1 (i _) hW (hasInt i1) (hasInt i2)) op.le
  --> this : o (2 * m + 1) * ∫ (z : Space × Space), F z.1 * ga b z.1 * (F z.2 * ga b z.2) * ⟪z.1, z.2⟫ ^ (2 * m + 1) ≤ o (2 * m + 1) * (((∫ (x : Space), ga b x ^ 2 * (‖x‖ ^ 2) ^ (2 * m + 1) / ‖x‖ ^ 2 ∂volume) / 3 + ∫ (x : Space), (H x - 1) * (ga b x ^ 2 * (‖x‖ ^ 2) ^ (2 * m + 1) / ‖x‖ ^ 2) ∂volume) * W)
  simp only [τ]; /-> ⊢ -(o (2 * m + 1) * (1 / 3 * ∫ (x : Space), ga b x ^ 2 * (‖x‖ ^ 2) ^ (2 * m + 1) / ‖x‖ ^ 2 ∂volume + ∫ (x : Space), (H x - 1) * (ga b x ^ 2 * (‖x‖ ^ 2) ^ (2 * m + 1) / ‖x‖ ^ 2) ∂volume) * W) ≤ … -/ linarith

/-- The weight that bounds the attractive part of the exchange. -/
def mw (E κ : ℝ) : ℝ := 4.3272 * min (fl E) (2.53 * κ) / E

lemma exchange {ξ : Space → ℝ} {C b d : ℝ} (q : Space) (mξ : Measurable ξ) (bξ : ∀ u, |ξ u| ≤ C)
    (b0 : 0 < b) (d0 : 0 < d) {W : ℝ}
    (hW : HasInt (fun u => ξ u ^ 2 * ‖u‖ ^ 2 * mw (3 / 4 * ‖u‖ ^ 2 + b) (kap d (u + q))) W) :
    -W ≤ ∫ u, ∫ v, ξ u * ga (1 / 5) (v + (1 / 2 : ℝ) • u) *
      (ξ v * ga (1 / 5) (u + (1 / 2 : ℝ) • v)) /
      (‖v + (1 / 2 : ℝ) • u‖ ^ 2 + (3 / 4 * ‖u‖ ^ 2 + b)) := by
  have C0 : 0 ≤ C := (abs_nonneg _).trans (bξ 0)
  let ν : Measure ℝ := volume.restrict (Ioi 0)
  have tp : ∀ᵐ t ∂ν, 0 < t := ae_restrict_mem measurableSet_Ioi
  let K : (Space × Space) × ℝ → ℝ := fun z => ξ z.1.1 * ξ z.1.2 *
    (ga (1 / 5) (z.1.2 + (1 / 2 : ℝ) • z.1.1) * ga (1 / 5) (z.1.1 + (1 / 2 : ℝ) • z.1.2) *
      exp (-(‖z.1.2 + (1 / 2 : ℝ) • z.1.1‖ ^ 2 + (3 / 4 * ‖z.1.1‖ ^ 2 + b)) * z.2))
  have iK : Integrable K (volume.prod ν) := by
    have g := gauss (b := 1 / 20) (by norm_num)
    --> g : HasInt (ga (1 / 20)) (gv (1 / 20)) volume
    refine (((g.prod g).prod (laplace b0)).mul (C * C)).1.mono'
      (Measurable.aestronglyMeasurable (by fun_prop)) ?_
    --> ⊢ ∀ᵐ (a : (Space × Space) × ℝ) ∂(volume.prod volume).prod (volume.restrict (Ioi 0)), ‖K a‖ ≤ C * C * (ga (1 / 20) a.1.1 * ga (1 / 20) a.1.2 * rexp (-b * a.2))
    filter_upwards [Measure.quasiMeasurePreserving_snd.ae tp] with ⟨⟨u, v⟩, t⟩ (ht : 0 < t)
    --> u v : Space;  t : ℝ;  ht : 0 < t
    --> ⊢ ‖K ((u, v), t)‖ ≤ C * C * (ga (1 / 20) ((u, v), t).1.1 * ga (1 / 20) ((u, v), t).1.2 * rexp (-b * ((u, v), t).2))
    simp only [K, ga, ← exp_add, norm_mul, Real.norm_eq_abs, abs_exp]
    --> ⊢ |ξ u| * |ξ v| * rexp (-(1 / 5) * ‖v + (1 / 2) • u‖ ^ 2 + -(1 / 5) * ‖u + (1 / 2) • v‖ ^ 2 + -(‖v + (1 / 2) • u‖ ^ 2 + (3 / 4 * ‖u‖ ^ 2 + b)) * t) ≤ C * C * rexp (-(1 / 20) * ‖u‖ ^ 2 + -(1 / 20) * ‖v‖ ^ 2 + -b * t)
    refine mul_le_mul (mul_le_mul (bξ _) (bξ _) (abs_nonneg _) C0) (exp_le_exp.2 ?_)
      (by positivity) (by positivity)
    --> ⊢ … + … ≤ … + -b * t
    have : 0 ≤ ‖u + v‖ ^ 2 / 5 + (‖v + (1 / 2 : ℝ) • u‖ ^ 2 + 3 / 4 * ‖u‖ ^ 2) * t := by positivity
    revert this; coords; intro this; /-> this : 0 ≤ ((u.ofLp 0 + v.ofLp 0) ^ 2 + (u.ofLp 1 + v.ofLp 1) ^ 2 + (u.ofLp 2 + v.ofLp 2) ^ 2) / 5 + ((v.ofLp 0 + 1 / 2 * u.ofLp 0) ^ 2 + (v.ofLp 1 + 1 / 2 * u.ofLp 1) ^ 2 + (v.ofLp 2 + 1 / 2 * u.ofLp 2) ^ 2 + 3 / 4 * (u.ofLp 0 ^ 2 + u.ofLp 1 ^ 2 + u.ofLp 2 ^ 2)) * t  ⊢ (long) -/ linarith
  let U : Space × ℝ → ℝ := fun z => ξ z.1 ^ 2 * ‖z.1‖ ^ 2 * (2.7367 *
    (exp (-(3 / 4 * ‖z.1‖ ^ 2 + b) * z.2) / √(z.2 + 2 / 5) /
      hole (1 / 2 / √(z.2 + 2 / 5)) (kap d (z.1 + q))))
  have iU : IntLe U W (volume.prod ν) := by
    refine hW.le.prod (by simp only [U, hole]; fun_prop) (fun z => by simp only [U, hole]; /-> z : Space × ℝ  ⊢ 0 ≤ ξ z.1 ^ 2 * ‖z.1‖ ^ 2 * (2.7367 * (rexp (-(3 / 4 * ‖z.1‖ ^ 2 + b) * z.2) / √(z.2 + 2 / 5) / max 1 (1 / 2 / √(z.2 + 2 / 5) / (2 * kap d (z.1 + q))))) -/ positivity)
      (.of_forall fun u => IntLe.mul (c := ξ u ^ 2 * ‖u‖ ^ 2) ?_ (by positivity))
    --> u : Space
    --> ⊢ IntLe (fun y => 2.7367 * (rexp (-(3 / 4 * ‖(u, y).1‖ ^ 2 + b) * (u, y).2) / √((u, y).2 + 2 / 5) / hole (1 / 2 / √((u, y).2 + 2 / 5)) (kap d ((u, y).1 + q)))) (mw (3 / 4 * ‖u‖ ^ 2 + b) (kap d (u + q))) ν
    have E0 : 0 < 3 / 4 * ‖u‖ ^ 2 + b := by positivity
    have k0 := kap_pos d0 (u + q)
    --> k0 : 0 < kap d (u + q)
    dsimp only
    --> ⊢ IntLe (fun y => 2.7367 * (rexp (-(3 / 4 * ‖u‖ ^ 2 + b) * y) / √(y + 2 / 5) / hole (1 / 2 / √(y + 2 / 5)) (kap d (u + q)))) … ν
    generalize 3 / 4 * ‖u‖ ^ 2 + b = E at *
    --> E : ℝ;  E0 : 0 < E
    --> ⊢ IntLe (fun y => 2.7367 * (rexp (-E * y) / √(y + 2 / 5) / …)) (mw E (kap d (u + q))) ν
    generalize kap d (u + q) = κ at *
    --> κ : ℝ;  k0 : 0 < κ
    --> ⊢ IntLe (fun y => 2.7367 * (rexp (-E * y) / √(y + 2 / 5) / hole (1 / 2 / √(y + 2 / 5)) κ)) (mw E κ) ν
    rcases min_choice (fl E) (2.53 * κ) with c | c <;> rw [mw, c]
    --> c : min (fl E) (2.53 * κ) = fl E
    --> ⊢ IntLe (fun y => 2.7367 * (rexp (-E * y) / √(y + 2 / 5) / hole (1 / 2 / √(y + 2 / 5)) κ)) (4.3272 * fl E / E) ν
    · refine ((laplace1 E0).mul 2.7367).le.mono (by unfold hole; /-> ⊢ Measurable fun y => 2.7367 * (rexp (-E * y) / √(y + 2 / 5) / max 1 (1 / 2 / √(y + 2 / 5) / (2 * κ))) -/ fun_prop)
        (fun t => by unfold hole; positivity) (fun t => ?_) ?_
      --> t : ℝ
      --> ⊢ 2.7367 * (rexp (-E * t) / √(t + 2 / 5) / hole (1 / 2 / √(t + 2 / 5)) κ) ≤ 2.7367 * (rexp (-E * t) / √(t + 2 / 5))
      · gcongr _ * ?_; /-> ⊢ rexp (-E * t) / √(t + 2 / 5) / hole (1 / 2 / √(t + 2 / 5)) κ ≤ rexp (-E * t) / √(t + 2 / 5) -/ exact div_le_self (by positivity) (one_le_hole _ _)
      --> ⊢ 2.7367 * (fl E / (√(2 / 5) * E)) ≤ 4.3272 * fl E / E
      · have : 0.632455 ≤ √(2 / 5) := le_sqrt_of_sq_le (by norm_num)
        field_simp; /-> ⊢ 2.7367 * fl E ≤ fl E * √(2 / 5) * 4.3272 -/ nlinarith only [this, fl_nonneg E0]
    --> c : min (fl E) (2.53 * κ) = 2.53 * κ  ⊢ IntLe … (4.3272 * (2.53 * κ) / E) ν
    · refine (((laplace E0).mul (4 * κ)).mul 2.7367).le.ae (by unfold hole; fun_prop)
        (fun t => by unfold hole; positivity) (tp.mono fun t ht => ?_) ?_
      --> t : ℝ;  ht : 0 < t
      --> ⊢ 2.7367 * (rexp (-E * t) / √(t + 2 / 5) / hole (1 / 2 / √(t + 2 / 5)) κ) ≤ 2.7367 * (4 * κ * rexp (-E * t))
      · gcongr _ * ?_
        --> ⊢ rexp (-E * t) / √(t + 2 / 5) / hole (1 / 2 / √(t + 2 / 5)) κ ≤ 4 * κ * rexp (-E * t)
        refine (div_le_div_of_nonneg_left (by positivity) (by positivity) (le_max_right _ _)).trans
          (le_of_eq ?_)
        --> ⊢ rexp (-E * t) / √(t + 2 / 5) / (1 / 2 / √(t + 2 / 5) / (2 * κ)) = 4 * κ * rexp (-E * t)
        field_simp; /-> ⊢ 2 ^ 2 = 4 -/ ring
      --> ⊢ 2.7367 * (4 * κ * (1 / E)) ≤ 4.3272 * (2.53 * κ) / E
      · field_simp; /-> ⊢ 2.7367 * 4 ≤ 4.3272 * 2.53 -/ norm_num
  have cmp := ((hasInt iU.1.integral_prod_right).mul (-1)).le_ae (hasInt iK.integral_prod_right).le (by
    --> ⊢ ∀ᵐ (x : ℝ) ∂ν, -1 * ∫ (x_1 : Space), U (x_1, x) ≤ ∫ (x_1 : Space × Space), K (x_1, x)
    filter_upwards [tp, iU.1.prod_left_ae] with t ht it
    --> t : ℝ;  ht : 0 < t;  it : Integrable (fun x => U (x, t)) volume
    --> ⊢ -1 * ∫ (x : Space), U (x, t) ≤ ∫ (x : Space × Space), K (x, t)
    have B0 : 0 < t + 2 / 5 := by positivity
    let F : Space → ℝ := fun u => ξ u * exp (-(3 / 4 * ‖u‖ ^ 2 + b) * t / 2)
    have := slice (F := F) (C := C) (by fun_prop) (fun u => by
      --> u : Space  ⊢ |F u| ≤ C
      rw [abs_mul, abs_exp]
      --> ⊢ |ξ u| * rexp (-(3 / 4 * ‖u‖ ^ 2 + b) * t / 2) ≤ C
      exact (mul_le_of_le_one_right (abs_nonneg _) (exp_le_one_iff.2 (by
        --> ⊢ -(3 / 4 * ‖u‖ ^ 2 + b) * t / 2 ≤ 0
        nlinarith only [sq_nonneg ‖u‖, b0, ht]))).trans (bξ u)) B0 (by fun_prop)
      (fun _ => one_le_hole _ _) (hole_int (R := 1 / 2 / √(t + 2 / 5)) (by positivity) d0 q)
      (((hasInt it).mul (√(t + 2 / 5) / 2.7367)).congr (fun u => by
        --> u : Space
        --> ⊢ √(t + 2 / 5) / 2.7367 * U (u, t) = F u ^ 2 * ‖u‖ ^ 2 / hole (1 / 2 / √(t + 2 / 5)) (kap d (u + q))
        simp only [U, F, mul_pow, sq (exp _), ← exp_add, add_halves]; field_simp) rfl)
    --> this : -((2.4749 / √(t + 2 / 5) + (t + 2 / 5) * (2.0944 * (1 / 2 / √(t + 2 / 5)) ^ 3)) * (√(t + 2 / 5) / 2.7367 * ∫ (x : Space), U (x, t))) ≤ ∫ (z : Space × Space), F z.1 * ga (5 / 8 * (t + 2 / 5)) z.1 * (F z.2 * ga (5 / 8 * (t + 2 / 5)) z.2) * rexp (-(t + 2 / 5) * ⟪z.1, z.2⟫)
    convert this using 1
    --> ⊢ -1 * ∫ (x : Space), U (x, t) = -((2.4749 / √(t + 2 / 5) + (t + 2 / 5) * (2.0944 * (1 / 2 / √(t + 2 / 5)) ^ 3)) * (√(t + 2 / 5) / 2.7367 * ∫ (x : Space), U (x, t)))
    · generalize ∫ u, U (u, t) = I
      --> I : ℝ  ⊢ -1 * I = -(… * (√(t + 2 / 5) / 2.7367 * I))
      obtain ⟨e, e0, he⟩ : ∃ e, 0 < e ∧ t + 2 / 5 = e ^ 2 := ⟨_, sqrt_pos.2 B0, (sq_sqrt B0.le).symm⟩
      rw [he, sqrt_sq e0.le]; field_simp; /-> ⊢ -(I * 2 ^ 3 * 2.7367) = -(I * (2.4749 * 2 ^ 3 + 2.0944)) -/ ring
    --> ⊢ ∫ (x : Space × Space), K (x, t) = ∫ (z : Space × Space), F z.1 * ga (5 / 8 * (t + 2 / 5)) z.1 * (F z.2 * ga (5 / 8 * (t + 2 / 5)) z.2) * rexp (-(t + 2 / 5) * ⟪z.1, z.2⟫)
    · congr 1; ext ⟨u, v⟩
      --> u v : Space
      --> ⊢ K ((u, v), t) = F (u, v).1 * ga (5 / 8 * (t + 2 / 5)) (u, v).1 * (F (u, v).2 * ga (5 / 8 * (t + 2 / 5)) (u, v).2) * rexp (-(t + 2 / 5) * ⟪(u, v).1, (u, v).2⟫)
      simp only [K, F, mul_assoc (ξ u), mul_assoc (ξ v), mul_left_comm _ (ξ v), ga, ← exp_add]
      --> ⊢ ξ v * (ξ u * rexp (-(1 / 5) * ‖v + (1 / 2) • u‖ ^ 2 + -(1 / 5) * ‖u + (1 / 2) • v‖ ^ 2 + -(‖v + (1 / 2) • u‖ ^ 2 + (3 / 4 * ‖u‖ ^ 2 + b)) * t)) = ξ v * (ξ u * rexp (-(3 / 4 * ‖u‖ ^ 2 + b) * t / 2 + -(5 / 8 * (t + 2 / 5)) * ‖u‖ ^ 2 + (-(3 / 4 * ‖v‖ ^ 2 + b) * t / 2 + -(5 / 8 * (t + 2 / 5)) * ‖v‖ ^ 2) + -(t + 2 / 5) * ⟪u, v⟫))
      congr 3; coords; ring)
  --> cmp : -1 * ∫ (x : ℝ), ∫ (x_1 : Space), U (x_1, x) ∂ν ≤ ∫ (x : ℝ), ∫ (x_1 : Space × Space), K (x_1, x) ∂ν
  rw [← integral_prod_symm _ iU.1, ← integral_prod_symm _ iK, integral_prod _ iK,
    Measure.volume_eq_prod, integral_prod _ iK.integral_prod_left] at cmp
  --> cmp : -1 * ∫ (z : Space × ℝ), U z ∂volume.prod ν ≤ ∫ (x : Space) (y : Space), ∫ (y_1 : ℝ), K ((x, y), y_1) ∂ν
  refine le_trans (by linarith [iU.2]) (cmp.trans_eq ?_)
  --> ⊢ ∫ (x : Space) (y : Space), ∫ (y_1 : ℝ), K ((x, y), y_1) ∂ν = …
  congr 1; ext u; congr 1; ext v
  --> u v : Space  ⊢ ∫ (y : ℝ), K ((u, v), y) ∂ν = …
  simp only [K]
  --> ⊢ ∫ (y : ℝ), ξ u * ξ v * (ga (1 / 5) (v + (1 / 2) • u) * ga (1 / 5) (u + (1 / 2) • v) * rexp (-… * y)) ∂ν = ξ u * ga (1 / 5) (v + (1 / 2) • u) * (ξ v * ga (1 / 5) (u + (1 / 2) • v)) / (‖v + (1 / 2) • u‖ ^ 2 + (3 / 4 * ‖u‖ ^ 2 + b))
  rw [integral_const_mul, integral_const_mul,
    (laplace (E := ‖v + (1 / 2 : ℝ) • u‖ ^ 2 + (3 / 4 * ‖u‖ ^ 2 + b)) (by positivity)).2, mul_one_div]
  --> ⊢ ξ u * ξ v * (… / …) = …
  ring

end Tetra
end

/-! ## Four neutrons in momentum space: they don't bind unless two do -/
noncomputable section
namespace Tetra
open Real Set Filter Topology
open scoped RealInnerProductSpace
open Numerics (fl)

def cost0 (φ : Space → ℝ) (E : ℝ) (u k : Space) : ℝ :=
  22 / 5 * zeta φ k ^ 2 + 5 / 22 * (φ 0 * ga (1 / 5) k) ^ 2 *
      (‖(1 / 2 : ℝ) • k + (3 / 4 : ℝ) • u‖ ^ 2 / (‖k‖ ^ 2 + E)) ^ 2 +
    zeta φ k ^ 2 * ‖k‖ ^ 2 * (‖(1 / 2 : ℝ) • k + (3 / 4 : ℝ) • u‖ ^ 2 / (‖k‖ ^ 2 + E))

def cost1 (φ : Space → ℝ) (E U : ℝ) (k : Space) : ℝ :=
  22 / 5 * zeta φ k ^ 2 + 5 / 22 * (φ 0 * ga (1 / 5) k) ^ 2 *
      (((‖k‖ ^ 2 / 4 + 9 / 16 * U) ^ 2 + 3 / 16 * ‖k‖ ^ 2 * U) / (‖k‖ ^ 2 + E) ^ 2) +
    zeta φ k ^ 2 * ‖k‖ ^ 2 * ((‖k‖ ^ 2 / 4 + 9 / 16 * U) / (‖k‖ ^ 2 + E))

lemma cost_le {φ : Space → ℝ} {E S d : ℝ} (m : Measurable φ) (ev : ∀ k, φ (-k) = φ k)
    (sup : ∀ k, zeta φ k ^ 2 * (4.4 + ‖k‖ ^ 2) ≤ S)
    (i : Integrable fun k => zeta φ k ^ 2 * (4.4 + ‖k‖ ^ 2)) (E0 : 0 < E) (d0 : 0 < d) {u : Space}
    (hu : 3 / 4 * ‖u‖ ^ 2 ≤ E) (p : Space) : ∃ c, HasInt (cost1 φ E (‖u‖ ^ 2)) c ∧
      IntLe (fun k => hole 0.58 (kap d (k + p)) * cost0 φ E u k)
        (c + 0.4087 * (S + 5 / 22 * φ 0 ^ 2)) := by
  have b : ∀ k, cost0 φ E u k ≤ zeta φ k ^ 2 * (4.4 + ‖k‖ ^ 2) + 5 / 22 * φ 0 ^ 2 * ga (2 / 5) k := by
    intro k
    --> k : Space
    have : ‖(1 / 2 : ℝ) • k + (3 / 4 : ℝ) • u‖ ^ 2 / (‖k‖ ^ 2 + E) ≤ 1 := by
      rw [div_le_one (by positivity)]
      --> ⊢ ‖(1 / 2) • k + (3 / 4) • u‖ ^ 2 ≤ ‖k‖ ^ 2 + E
      have := sq_nonneg ‖k - (1 / 2 : ℝ) • u‖
      --> this : 0 ≤ ‖k - (1 / 2) • u‖ ^ 2
      revert this hu; coords; intro a b; /-> a : 3 / 4 * (u.ofLp 0 ^ 2 + u.ofLp 1 ^ 2 + u.ofLp 2 ^ 2) ≤ E;  b : 0 ≤ (k.ofLp 0 - 1 / 2 * u.ofLp 0) ^ 2 + (k.ofLp 1 - 1 / 2 * u.ofLp 1) ^ 2 + (k.ofLp 2 - 1 / 2 * u.ofLp 2) ^ 2  ⊢ (1 / 2 * k.ofLp 0 + 3 / 4 * u.ofLp 0) ^ 2 + (1 / 2 * k.ofLp 1 + 3 / 4 * u.ofLp 1) ^ 2 + (1 / 2 * k.ofLp 2 + 3 / 4 * u.ofLp 2) ^ 2 ≤ k.ofLp 0 ^ 2 + k.ofLp 1 ^ 2 + k.ofLp 2 ^ 2 + E -/ linarith
    grw [cost0, this, ← chi_sq]; /-> ⊢ 22 / 5 * zeta φ k ^ 2 + 5 / 22 * (φ 0 * ga (1 / 5) k) ^ 2 * 1 ^ 2 + zeta φ k ^ 2 * ‖k‖ ^ 2 * 1 ≤ zeta φ k ^ 2 * (4.4 + ‖k‖ ^ 2) + 5 / 22 * φ 0 ^ 2 * ga (1 / 5) k ^ 2 -/ linarith
  have m0 : Measurable (cost0 φ E u) := by unfold cost0 zeta; /-> ⊢ Measurable fun k => 22 / 5 * ((φ k - φ 0 * ga (1 / 5) k) / ‖k‖ ^ 2) ^ 2 + 5 / 22 * (φ 0 * ga (1 / 5) k) ^ 2 * (‖(1 / 2) • k + (3 / 4) • u‖ ^ 2 / (‖k‖ ^ 2 + E)) ^ 2 + ((φ k - φ 0 * ga (1 / 5) k) / ‖k‖ ^ 2) ^ 2 * ‖k‖ ^ 2 * (‖(1 / 2) • k + (3 / 4) • u‖ ^ 2 / (‖k‖ ^ 2 + E)) -/ fun_prop
  have p0 : ∀ k, 0 ≤ cost0 φ E u k := fun k => by unfold cost0; /-> k : Space  ⊢ 0 ≤ 22 / 5 * zeta φ k ^ 2 + 5 / 22 * (φ 0 * ga (1 / 5) k) ^ 2 * (‖(1 / 2) • k + (3 / 4) • u‖ ^ 2 / (‖k‖ ^ 2 + E)) ^ 2 + zeta φ k ^ 2 * ‖k‖ ^ 2 * (‖(1 / 2) • k + (3 / 4) • u‖ ^ 2 / (‖k‖ ^ 2 + E)) -/ positivity
  have h := hasInt (((hasInt i).add (chi_int.mul _)).le.mono m0 p0 b le_rfl).1
  --> h : HasInt (cost0 φ E u) (∫ (x : Space), cost0 φ E u x) volume
  refine ⟨∫ k, cost0 φ E u k, ?_, ?_⟩
  --> ⊢ HasInt (cost1 φ E (‖u‖ ^ 2)) (∫ (k : Space), cost0 φ E u k) volume
  · have g := hasInt ((chi_res E0).le.mono
      (g := fun k => ‖k‖ ^ 2 * (ga (1 / 5) k ^ 2 / (‖k‖ ^ 2 + E) ^ 2)) (by fun_prop)
      (fun k => by positivity) (fun k => by
        --> k : Space  ⊢ ‖k‖ ^ 2 * (ga (1 / 5) k ^ 2 / (‖k‖ ^ 2 + E) ^ 2) ≤ ga (2 / 5) k / (‖k‖ ^ 2 + E)
        have := ga_pos (2 / 5) k
        --> this : 0 < ga (2 / 5) k
        rw [chi_sq]; field_simp; linarith) le_rfl).1
    --> g : HasInt (fun k => ‖k‖ ^ 2 * (ga (1 / 5) k ^ 2 / (‖k‖ ^ 2 + E) ^ 2)) (∫ (x : Space), ‖x‖ ^ 2 * (ga (1 / 5) x ^ 2 / (‖x‖ ^ 2 + E) ^ 2) ∂volume) volume
    have g' := angular (g := fun r => exp (-(1 / 5) * r ^ 2) ^ 2 / (r ^ 2 + E) ^ 2) (by fun_prop) g u
    --> g' : HasInt (fun k => ⟪u, k⟫ ^ 2 * (rexp (-(1 / 5) * ‖k‖ ^ 2) ^ 2 / (‖k‖ ^ 2 + E) ^ 2)) (‖u‖ ^ 2 / 3 * ∫ (x : Space), ‖x‖ ^ 2 * (ga (1 / 5) x ^ 2 / (‖x‖ ^ 2 + E) ^ 2) ∂volume) volume
    refine (((h.add (h.comp (Measure.measurePreserving_neg _))).mul (1 / 2)).sub
      ((g'.sub (g.mul (‖u‖ ^ 2 / 3))).mul (9 / 16 * 5 / 22 * φ 0 ^ 2))).congr (fun k => ?_) (by ring)
    --> k : Space
    --> ⊢ 1 / 2 * (cost0 φ E u k + cost0 φ E u (-k)) - 9 / 16 * 5 / 22 * φ 0 ^ 2 * (⟪u, k⟫ ^ 2 * (rexp (-(1 / 5) * ‖k‖ ^ 2) ^ 2 / (‖k‖ ^ 2 + E) ^ 2) - ‖u‖ ^ 2 / 3 * (‖k‖ ^ 2 * (ga (1 / 5) k ^ 2 / (‖k‖ ^ 2 + E) ^ 2))) = cost1 φ E (‖u‖ ^ 2) k
    have e : ∀ k : Space, ‖(1 / 2 : ℝ) • k + (3 / 4 : ℝ) • u‖ ^ 2 =
        ‖k‖ ^ 2 / 4 + 9 / 16 * ‖u‖ ^ 2 + 3 / 4 * ⟪u, k⟫ := fun k => by coords; /-> ⊢ (1 / 2 * k.ofLp 0 + 3 / 4 * u.ofLp 0) ^ 2 + (1 / 2 * k.ofLp 1 + 3 / 4 * u.ofLp 1) ^ 2 + (1 / 2 * k.ofLp 2 + 3 / 4 * u.ofLp 2) ^ 2 = (k.ofLp 0 ^ 2 + k.ofLp 1 ^ 2 + k.ofLp 2 ^ 2) / 4 + 9 / 16 * (u.ofLp 0 ^ 2 + u.ofLp 1 ^ 2 + u.ofLp 2 ^ 2) + 3 / 4 * (u.ofLp 0 * k.ofLp 0 + u.ofLp 1 * k.ofLp 1 + u.ofLp 2 * k.ofLp 2) -/ ring
    simp only [cost0, cost1, e, show zeta φ (-k) = zeta φ k by simp only [zeta, ev, ga_neg, norm_neg],
      ga_neg, norm_neg, inner_neg_right, ← ga.eq_1]
    generalize ‖k‖ ^ 2 + E = T
    --> T : ℝ  ⊢ (long)
    ring
  --> ⊢ IntLe … ((∫ (k : Space), cost0 φ E u k) + 0.4087 * (S + 5 / 22 * φ 0 ^ 2)) volume
  · have S0 : 0 ≤ S + 5 / 22 * φ 0 ^ 2 := add_nonneg (le_trans (by positivity) (sup 0)) (by positivity)
    refine (h.le.add ((hole_int (R := 0.58) (by norm_num) d0 p).mul S0)).mono (by fun_prop)
      (fun k => mul_nonneg (hole_pos _ _).le (p0 k)) (fun k => ?_) (by linarith)
    --> k : Space  ⊢ … ≤ cost0 φ E u k + (S + 5 / 22 * φ 0 ^ 2) * (hole 0.58 (kap d (k + p)) - 1)
    have : cost0 φ E u k ≤ S + 5 / 22 * φ 0 ^ 2 := by
      grw [b, sup, ga_le (by norm_num), mul_one]
    nlinarith only [this, one_le_hole 0.58 (kap d (k + p))]

lemma quartic {a b c U V : ℝ} (a0 : 0 ≤ a) (b0 : 0 ≤ b) (c0 : 0 < c)
    (h1 : U + V ≤ 8 / 9 * (b + 4 * c)) (h2 : U ^ 2 + V ^ 2 ≤ 32 / 81 * ((b + 4 * c) ^ 2 + 16 * c * b)) :
    ((a / 4 + 9 / 16 * U) ^ 2 + 3 / 16 * a * U) / (a + (b + 2 * c)) ^ 2 +
      ((a / 4 + 9 / 16 * V) ^ 2 + 3 / 16 * a * V) / (a + (b + 2 * c)) ^ 2 ≤
    1 / 6 + 93 / 200 * (2 * c / (a + 2 * c)) := by
  rw [← add_div]
  --> ⊢ ((a / 4 + 9 / 16 * U) ^ 2 + 3 / 16 * a * U + …) / (a + (b + 2 * c)) ^ 2 ≤ …
  calc _ ≤ (a ^ 2 / 8 + 5 / 12 * a * (b + 4 * c) + (b + 4 * c) ^ 2 / 8 + 2 * c * b) /
        (a + (b + 2 * c)) ^ 2 := by gcongr ?_ / _; /-> ⊢ … + … ≤ … + 2 * c * b -/ linarith [mul_le_mul_of_nonneg_left h1 a0]
    _ ≤ ((a + 2 * c) / 6 + 93 / 100 * c) / (a + 2 * c) := by
      rw [div_le_div_iff₀ (by positivity) (by positivity)]
      --> ⊢ … * (a + 2 * c) ≤ ((a + 2 * c) / 6 + 93 / 100 * c) * (a + (b + 2 * c)) ^ 2
      linarith [mul_nonneg a0 (sq_nonneg (a - b - 3 * c)),
        mul_nonneg c0.le (sq_nonneg (b - 0.44 * a - 0.47 * c)),
        mul_nonneg c0.le (sq_nonneg (a - 3.4 * c)), mul_nonneg c0.le (sq_nonneg a),
        mul_nonneg c0.le (sq_nonneg b), mul_nonneg c0.le (mul_nonneg a0 b0),
        mul_nonneg a0 (sq_nonneg c), mul_nonneg b0 (sq_nonneg c), pow_pos c0 3]
    _ = _ := by field_simp; /-> ⊢ ((a + 2 * c) * 100 + c * 6 * 93) * 200 = 100 * ((a + 2 * c) * 200 + 2 * c * 6 * 93) -/ ring

lemma split_eq (φ : Space → ℝ) (k : Space) : φ k = φ 0 * ga (1 / 5) k + ‖k‖ ^ 2 * zeta φ k := by
  by_cases h : k = 0
  --> h : k = 0
  · simp [h]
  --> h : ¬k = 0
  · have := norm_pos_iff.2 h; unfold zeta; field_simp; /-> this : 0 < ‖k‖  ⊢ φ k = φ 0 * ga (1 / 5) k + (φ k - φ 0 * ga (1 / 5) k) -/ ring

abbrev YY := Space × Space
abbrev ZZ := YY × Space
instance : (volume : Measure YY).IsAddHaarMeasure := Measure.prod.instIsAddHaarMeasure _ _
instance : (volume : Measure ZZ).IsAddHaarMeasure := Measure.prod.instIsAddHaarMeasure _ _

/-- The momenta are `z = ((q, u), k)`, where `k` is that of the interacting pair. -/
def Ey (d : ℝ) (y : YY) : ℝ := 3 / 4 * ‖y.2‖ ^ 2 + (3 / 2 * ‖y.1‖ ^ 2 + d / 2)
def Ky (d : ℝ) (y : YY) : ℝ := kap d (y.2 + y.1)
def TT (d : ℝ) (z : ZZ) : ℝ := ‖z.2‖ ^ 2 + Ey d z.1
def flp (y : YY) : YY :=
  ((2 / 3 : ℝ) • y.2 - (1 / 3 : ℝ) • y.1, (1 / 3 : ℝ) • y.2 + (4 / 3 : ℝ) • y.1)
def FL (z : ZZ) : ZZ := (flp z.1, z.2)
def SS (z : ZZ) : ZZ :=
  ((z.1.1, z.2 - (1 / 2 : ℝ) • z.1.2), (1 / 2 : ℝ) • z.2 + (3 / 4 : ℝ) • z.1.2)
def PP (z : ZZ) : ZZ := (((-1 / 3 : ℝ) • (z.1.2 + z.1.1 + (2 : ℝ) • z.2),
  (2 / 3 : ℝ) • (z.2 - z.1.2 - z.1.1)), (1 / 2 : ℝ) • z.1.2 - z.1.1)

macro "vecs" : tactic => `(tactic| (simp only [SS, PP, FL, flp, Prod.ext_iff, Prod.fst_add,
  Prod.snd_add, Prod.smul_fst, Prod.smul_snd, true_and, and_true] <;> (repeat' apply And.intro) <;> module))

lemma SS_SS (z : ZZ) : SS (SS z) = z := by vecs
lemma PP_PP (z : ZZ) : PP (PP z) = z := by vecs
lemma SS_PP (z : ZZ) : SS (PP z) = PP (SS z) := by vecs
lemma flp_flp (y : YY) : flp (flp y) = y := by vecs
lemma SS_mp : MeasurePreserving SS := invol_mp _ ⟨fun _ _ => by vecs, fun _ _ => by vecs⟩ SS_SS
lemma PP_mp : MeasurePreserving PP := invol_mp _ ⟨fun _ _ => by vecs, fun _ _ => by vecs⟩ PP_PP
lemma flp_mp : MeasurePreserving flp := invol_mp _ ⟨fun _ _ => by vecs, fun _ _ => by vecs⟩ flp_flp
lemma FL_mp : MeasurePreserving FL := flp_mp.prod (.id _)
lemma TT_SS (d : ℝ) (z : ZZ) : TT d (SS z) = TT d z := by simp only [TT, Ey, SS]; coords; ring
lemma TT_PP (d : ℝ) (z : ZZ) : TT d (PP z) = TT d z := by simp only [TT, Ey, PP]; coords; ring
lemma Ey_flp (d : ℝ) (y : YY) : Ey d (flp y) = Ey d y := by simp only [Ey, flp]; coords; ring
lemma Ky_flp (d : ℝ) (y : YY) : Ky d (flp y) = Ky d y := by simp only [Ky, flp]; congr 1; /-> ⊢ (1 / 3) • y.2 + (4 / 3) • y.1 + ((2 / 3) • y.2 - (1 / 3) • y.1) = y.2 + y.1 -/ module
lemma Ey_pos {d : ℝ} (d0 : 0 < d) (y : YY) : 0 < Ey d y := by unfold Ey; /-> ⊢ 0 < 3 / 4 * ‖y.2‖ ^ 2 + (3 / 2 * ‖y.1‖ ^ 2 + d / 2) -/ positivity
lemma TT_pos {d : ℝ} (d0 : 0 < d) (z : ZZ) : 0 < TT d z := by unfold TT Ey; /-> ⊢ 0 < ‖z.2‖ ^ 2 + (3 / 4 * ‖z.1.2‖ ^ 2 + (3 / 2 * ‖z.1.1‖ ^ 2 + d / 2)) -/ positivity

def cost (d : ℝ) (φ : Space → ℝ) (y : YY) (k : Space) : ℝ :=
  hole 0.58 (Ky d (SS (y, k)).1) / hole 0.58 (Ky d y) * cost0 φ (Ey d y) y.2 k
def mcost (d ξ : ℝ) (y : YY) : ℝ := ξ ^ 2 * ‖y.2‖ ^ 2 * mw (Ey d y) (Ky d y)

lemma cost_nonneg {d : ℝ} (d0 : 0 < d) (φ : Space → ℝ) (y : YY) (k : Space) : 0 ≤ cost d φ y k := by
  unfold cost cost0 hole Ey; /-> ⊢ 0 ≤ max 1 (0.58 / (2 * Ky d (SS (y, k)).1)) / max 1 (0.58 / (2 * Ky d y)) * (22 / 5 * zeta φ k ^ 2 + 5 / 22 * (φ 0 * ga (1 / 5) k) ^ 2 * (‖(1 / 2) • k + (3 / 4) • y.2‖ ^ 2 / (‖k‖ ^ 2 + (3 / 4 * ‖y.2‖ ^ 2 + (3 / 2 * ‖y.1‖ ^ 2 + d / 2)))) ^ 2 + zeta φ k ^ 2 * ‖k‖ ^ 2 * (‖(1 / 2) • k + (3 / 4) • y.2‖ ^ 2 / (‖k‖ ^ 2 + (3 / 4 * ‖y.2‖ ^ 2 + (3 / 2 * ‖y.1‖ ^ 2 + d / 2))))) -/ positivity
lemma mw_nonneg {E κ : ℝ} (a : 0 < E) (b : 0 < κ) : 0 ≤ mw E κ := by
  have := fl_nonneg a; unfold mw; /-> this : 0 ≤ fl E  ⊢ 0 ≤ 4.3272 * min (fl E) (2.53 * κ) / E -/ positivity
lemma mcost_nonneg {d : ℝ} (d0 : 0 < d) (ξ : ℝ) (y : YY) : 0 ≤ mcost d ξ y :=
  mul_nonneg (by positivity) (mw_nonneg (Ey_pos d0 y) (kap_pos d0 _))

lemma fiber (bud : Budget) {d X : ℝ} (d0 : 0 < d) {φ : Space → ℝ} (F : Fib φ X) (y : YY) :
    IntLe (fun k => φ k ^ 2 / (‖k‖ ^ 2 + Ky d y ^ 2) + (cost d φ y k + cost d φ (flp y) k))
      (X - (mcost d (φ 0) y + mcost d (φ 0) (flp y))) := by
  obtain ⟨m, ev, base, S, sup, strong⟩ := F
  --> m : Measurable φ;  ev : ∀ (k : Space), φ (-k) = φ k
  --> base : IntLe (fun k => φ k ^ 2 / ‖k‖ ^ 2) X volume;  S : ℝ
  --> sup : ∀ (k : Space), zeta φ k ^ 2 * (4.4 + ‖k‖ ^ 2) ≤ S
  --> strong : IntLe (fun k => φ k ^ 2 / ‖k‖ ^ 2 + zeta φ k ^ 2 * (0.555 * ‖k‖ ^ 2 + 12.7)) (X + 0.293 * φ 0 ^ 2 - 2 * 0.4087 * S) volume
  have i := ((strong.mul zero_le_two).mono (g := fun k => zeta φ k ^ 2 * (4.4 + ‖k‖ ^ 2))
    (by unfold zeta; fun_prop) (fun k => by positivity) (fun k => by
      --> k : Space
      --> ⊢ zeta φ k ^ 2 * (4.4 + ‖k‖ ^ 2) ≤ 2 * (φ k ^ 2 / ‖k‖ ^ 2 + zeta φ k ^ 2 * (0.555 * ‖k‖ ^ 2 + 12.7))
      have : 0 ≤ φ k ^ 2 / ‖k‖ ^ 2 := by positivity
      linarith [sq_nonneg (zeta φ k), sq_nonneg (zeta φ k * ‖k‖)]) le_rfl).1
  --> i : Integrable (fun k => zeta φ k ^ 2 * (4.4 + ‖k‖ ^ 2)) volume
  have cl : ∀ y : YY, ∃ c, HasInt (cost1 φ (Ey d y) (‖y.2‖ ^ 2)) c ∧ IntLe (cost d φ y)
      ((hole 0.58 (Ky d y))⁻¹ * (c + 0.4087 * (S + 5 / 22 * φ 0 ^ 2))) := fun y => by
    --> ⊢ ∃ c, HasInt (cost1 φ (Ey d y) (‖y.2‖ ^ 2)) c volume ∧ IntLe (cost d φ y) ((hole 0.58 (Ky d y))⁻¹ * (c + 0.4087 * (S + 5 / 22 * φ 0 ^ 2))) volume
    obtain ⟨c, a, b⟩ := cost_le m ev sup i (Ey_pos d0 y) d0 (u := y.2)
      (le_add_of_nonneg_right (by positivity)) (y.1 - (1 / 2 : ℝ) • y.2)
    --> c : ℝ;  a : HasInt (cost1 φ (Ey d y) (‖y.2‖ ^ 2)) c volume
    --> b : IntLe (fun k => hole 0.58 (kap d (k + (y.1 - (1 / 2) • y.2))) * cost0 φ (Ey d y) y.2 k) (c + 0.4087 * (S + 5 / 22 * φ 0 ^ 2)) volume
    refine ⟨c, a, (b.mul (inv_pos.2 (hole_pos 0.58 (Ky d y))).le).congr (fun k => ?_) le_rfl⟩
    --> k : Space
    --> ⊢ (hole 0.58 (Ky d y))⁻¹ * (hole 0.58 (kap d (k + (y.1 - (1 / 2) • y.2))) * cost0 φ (Ey d y) y.2 k) = cost d φ y k
    rw [cost, show Ky d (SS (y, k)).1 = kap d (k + (y.1 - (1 / 2 : ℝ) • y.2)) by
      simp only [Ky, SS]; congr 1; /-> ⊢ k - (1 / 2) • y.2 + y.1 = k + (y.1 - (1 / 2) • y.2) -/ module]
    --> ⊢ … = hole 0.58 (kap d (k + (y.1 - (1 / 2) • y.2))) / hole 0.58 (Ky d y) * cost0 φ (Ey d y) y.2 k
    ring
  obtain ⟨c1, a1, b1⟩ := cl y
  --> c1 : ℝ;  a1 : HasInt (cost1 φ (Ey d y) (‖y.2‖ ^ 2)) c1 volume
  --> b1 : IntLe (cost d φ y) ((hole 0.58 (Ky d y))⁻¹ * (c1 + 0.4087 * (S + 5 / 22 * φ 0 ^ 2))) volume
  obtain ⟨c2, a2, b2⟩ := cl (flp y)
  --> c2 : ℝ;  a2 : HasInt (cost1 φ (Ey d (flp y)) (‖(flp y).2‖ ^ 2)) c2 volume
  --> b2 : IntLe (cost d φ (flp y)) ((hole 0.58 (Ky d (flp y)))⁻¹ * (c2 + 0.4087 * (S + 5 / 22 * φ 0 ^ 2))) volume
  have k0 : 0 < Ky d y := kap_pos d0 _
  obtain ⟨P, P0, hE, u1, u2⟩ : ∃ P, 0 ≤ P ∧ Ey d y = P + 2 * Ky d y ^ 2 ∧
      ‖y.2‖ ^ 2 + ‖(flp y).2‖ ^ 2 ≤ 8 / 9 * (P + 4 * Ky d y ^ 2) ∧
      (‖y.2‖ ^ 2) ^ 2 + (‖(flp y).2‖ ^ 2) ^ 2 ≤
        32 / 81 * ((P + 4 * Ky d y ^ 2) ^ 2 + 16 * Ky d y ^ 2 * P) := by
    obtain ⟨p, hp⟩ : ∃ p, p = y.1 - (1 / 2 : ℝ) • y.2 := ⟨_, rfl⟩
    have e1 : ‖y.2‖ ^ 2 = 4 / 9 * (‖y.2 + y.1‖ ^ 2 + ‖p‖ ^ 2 - 2 * ⟪y.2 + y.1, p⟫) := by
      rw [hp]; coords; ring
    have e2 : ‖(flp y).2‖ ^ 2 = 4 / 9 * (‖y.2 + y.1‖ ^ 2 + ‖p‖ ^ 2 + 2 * ⟪y.2 + y.1, p⟫) := by
      rw [hp, flp]; coords; ring
    have cs : ⟪y.2 + y.1, p⟫ ^ 2 ≤ (‖y.2 + y.1‖ * ‖p‖) ^ 2 := by
      rw [← sq_abs]; /-> ⊢ |⟪y.2 + y.1, p⟫| ^ 2 ≤ (‖y.2 + y.1‖ * ‖p‖) ^ 2 -/ grw [abs_real_inner_le_norm]
    have : 0 ≤ d * (d + 2 * ‖y.2 + y.1‖ ^ 2 + 6 * ‖p‖ ^ 2) := by positivity
    rw [Ky, kap_sq d0, e1, e2]
    exact ⟨‖p‖ ^ 2, by positivity, by rw [hp, Ey]; coords; ring, by linarith, by linarith⟩
  have E0 := Ey_pos d0 y
  --> E0 : 0 < Ey d y
  simp only [mcost, Ey_flp, Ky_flp] at a2 b2 ⊢
  --> a2 : HasInt (cost1 φ (Ey d y) (‖(flp y).2‖ ^ 2)) c2 volume
  --> b2 : IntLe (cost d φ (flp y)) ((hole 0.58 (Ky d y))⁻¹ * (c2 + 0.4087 * (S + 5 / 22 * φ 0 ^ 2))) volume
  --> ⊢ IntLe … (X - (φ 0 ^ 2 * ‖y.2‖ ^ 2 * mw (Ey d y) (Ky d y) + φ 0 ^ 2 * ‖(flp y).2‖ ^ 2 * mw (Ey d y) (Ky d y))) volume
  clear cl
  generalize Ky d y = κ at *
  --> κ : ℝ;  b1 : IntLe (cost d φ y) ((hole 0.58 κ)⁻¹ * (c1 + 0.4087 * (S + 5 / 22 * φ 0 ^ 2))) volume
  --> k0 : 0 < κ;  hE : Ey d y = P + 2 * κ ^ 2;  u1 : ‖y.2‖ ^ 2 + ‖(flp y).2‖ ^ 2 ≤ 8 / 9 * (P + 4 * κ ^ 2)
  --> u2 : (‖y.2‖ ^ 2) ^ 2 + (‖(flp y).2‖ ^ 2) ^ 2 ≤ 32 / 81 * ((P + 4 * κ ^ 2) ^ 2 + 16 * κ ^ 2 * P)
  --> b2 : IntLe (cost d φ (flp y)) ((hole 0.58 κ)⁻¹ * (c2 + 0.4087 * (S + 5 / 22 * φ 0 ^ 2))) volume
  --> ⊢ IntLe (fun k => φ k ^ 2 / (‖k‖ ^ 2 + κ ^ 2) + (cost d φ y k + cost d φ (flp y) k)) (X - (φ 0 ^ 2 * ‖y.2‖ ^ 2 * mw (Ey d y) κ + φ 0 ^ 2 * ‖(flp y).2‖ ^ 2 * mw (Ey d y) κ)) volume
  generalize Ey d y = E at *
  --> E : ℝ;  a1 : HasInt (cost1 φ E (‖y.2‖ ^ 2)) c1 volume;  E0 : 0 < E
  --> a2 : HasInt (cost1 φ E (‖(flp y).2‖ ^ 2)) c2 volume;  hE : E = P + 2 * κ ^ 2
  --> ⊢ IntLe … (X - (φ 0 ^ 2 * ‖y.2‖ ^ 2 * mw E κ + φ 0 ^ 2 * ‖(flp y).2‖ ^ 2 * mw E κ)) volume
  generalize ‖y.2‖ ^ 2 = U at *
  --> U : ℝ;  u1 : U + ‖(flp y).2‖ ^ 2 ≤ 8 / 9 * (P + 4 * κ ^ 2)
  --> u2 : U ^ 2 + (‖(flp y).2‖ ^ 2) ^ 2 ≤ 32 / 81 * ((P + 4 * κ ^ 2) ^ 2 + 16 * κ ^ 2 * P)
  --> a1 : HasInt (cost1 φ E U) c1 volume
  --> ⊢ IntLe … (X - (φ 0 ^ 2 * U * mw E κ + φ 0 ^ 2 * ‖(flp y).2‖ ^ 2 * mw E κ)) volume
  generalize ‖(flp y).2‖ ^ 2 = V at *
  --> V : ℝ;  a2 : HasInt (cost1 φ E V) c2 volume;  u1 : U + V ≤ 8 / 9 * (P + 4 * κ ^ 2)
  --> u2 : U ^ 2 + V ^ 2 ≤ 32 / 81 * ((P + 4 * κ ^ 2) ^ 2 + 16 * κ ^ 2 * P)
  --> ⊢ IntLe … (X - (φ 0 ^ 2 * U * mw E κ + φ 0 ^ 2 * V * mw E κ)) volume
  have k2 : 0 < κ ^ 2 := by positivity
  have k3 : 0 < 2 * κ ^ 2 := by positivity
  have B := bud κ E k0 (by linarith)
  --> B : 0.2185 * ((1 + 2 * κ ^ 2 / E) * min (fl E) (2.53 * κ)) + (747e-4 + 0.1057 * fg (2 * κ ^ 2)) / hole 0.58 κ ≤ fl (κ ^ 2) * (1 - fg (κ ^ 2) * hole 0.58 κ * (10 / 39))
  have H1 := one_le_hole 0.58 κ
  --> H1 : 1 ≤ hole 0.58 κ
  generalize hole 0.58 κ = H at *
  --> H : ℝ;  b1 : IntLe (cost d φ y) (H⁻¹ * (c1 + 0.4087 * (S + 5 / 22 * φ 0 ^ 2))) volume
  --> b2 : IntLe (cost d φ (flp y)) (H⁻¹ * (c2 + 0.4087 * (S + 5 / 22 * φ 0 ^ 2))) volume
  --> B : … + (747e-4 + 0.1057 * fg (2 * κ ^ 2)) / H ≤ fl (κ ^ 2) * (1 - fg (κ ^ 2) * H * (10 / 39))
  --> H1 : 1 ≤ H
  have H0 : 0 < H := by linarith
  have h0 : 0 < H⁻¹ := by positivity
  have h1 : H⁻¹ ≤ 1 := inv_le_one_of_one_le₀ H1
  have G := hasInt (base.ae (g := fun k => φ k ^ 2 / (‖k‖ ^ 2 + κ ^ 2)) (by fun_prop)
    (fun k => by positivity) (ae_ne0.mono fun k hk => by gcongr; linarith) le_rfl).1
  --> G : HasInt (fun k => φ k ^ 2 / (‖k‖ ^ 2 + κ ^ 2)) (∫ (x : Space), φ x ^ 2 / (‖x‖ ^ 2 + κ ^ 2) ∂volume) volume
  refine (G.le.add (b1.add b2)).congr (fun _ => rfl) ?_
  --> ⊢ ∫ (x : Space), φ x ^ 2 / (‖x‖ ^ 2 + κ ^ 2) ∂volume + (H⁻¹ * (c1 + 0.4087 * (S + 5 / 22 * φ 0 ^ 2)) + H⁻¹ * (c2 + 0.4087 * (S + 5 / 22 * φ 0 ^ 2))) ≤ X - …
  set l := fl (κ ^ 2) with hl
  have ω := chi_div.sub (chi_res k2)
  --> ω : HasInt (fun x => ga (2 / 5) x / ‖x‖ ^ 2 - ga (2 / 5) x / (‖x‖ ^ 2 + κ ^ 2)) (N0 - N0 * (1 - fl (κ ^ 2))) volume
  have key := (G.add ((a1.add a2).mul H⁻¹)).le_ae
    (((base.mul (sub_nonneg.2 h1)).add (strong.mul h0.le)).add
    ((((((chi_g k2).mul (l ^ 2)).add (ω.mul ((1 - l) ^ 2 * κ ^ 2))).mul (10 / 39 * H)).add
      (((chi_int.mul (1 / 6)).add ((chi_g k3).mul (93 / 200))).mul (5 / 22 * H⁻¹))).sub ω |>.mul
      (φ 0 ^ 2)).le) (by
    filter_upwards [ae_ne0] with k hk
    --> k : Space;  hk : 0 < ‖k‖  ⊢ (long)
    have a0 : 0 < ‖k‖ ^ 2 := by positivity
    simp only [cost1, ← chi_sq]
    rw [split_eq φ k]
    generalize ‖k‖ ^ 2 = a at a0 ⊢
    --> a : ℝ;  a0 : 0 < a  ⊢ (long)
    generalize zeta φ k = ζ
    --> ζ : ℝ  ⊢ (long)
    generalize ga (1 / 5) k = χ
    --> χ : ℝ  ⊢ (long)
    generalize φ 0 = ξ
    --> ξ : ℝ  ⊢ (long)
    generalize κ ^ 2 = c at k2 u1 u2 hE ⊢
    --> c : ℝ;  k2 : 0 < c;  u1 : U + V ≤ 8 / 9 * (P + 4 * c)
    --> u2 : U ^ 2 + V ^ 2 ≤ 32 / 81 * ((P + 4 * c) ^ 2 + 16 * c * P);  hE : E = P + 2 * c  ⊢ (long)
    clear_value l
    have q1 := quartic a0.le P0 k2 u1 u2
    --> q1 : ((a / 4 + 9 / 16 * U) ^ 2 + 3 / 16 * a * U) / (a + (P + 2 * c)) ^ 2 + ((a / 4 + 9 / 16 * V) ^ 2 + 3 / 16 * a * V) / (a + (P + 2 * c)) ^ 2 ≤ 1 / 6 + 93 / 200 * (2 * c / (a + 2 * c))
    --> ⊢ (long)
    rw [← hE] at q1
    --> q1 : … / (a + E) ^ 2 + … / (a + E) ^ 2 ≤ …  ⊢ (long)
    have q2 : (a / 4 + 9 / 16 * U) / (a + E) + (a / 4 + 9 / 16 * V) / (a + E) ≤
        1 / 2 + c / (a + c) := calc
      _ ≤ 1 / 2 + c / (a + E) := by field_simp; /-> ⊢ (a * 16 + 4 * 9 * U + (a * 16 + 4 * 9 * V)) * 2 ≤ 4 * 16 * (a + E + 2 * c) -/ linarith only [u1, hE]
      _ ≤ _ := by gcongr; /-> ⊢ c ≤ E -/ linarith only [hE, P0, k2]
    have q3 : (c / (a + c)) ^ 2 ≤ l ^ 2 * (c / (a + c)) + (1 - l) ^ 2 * c * (1 / a - 1 / (a + c)) := by
      refine sub_nonneg.1 (le_of_le_of_eq (b := c * (l * a - (1 - l) * c) ^ 2 / (a * (a + c) ^ 2))
        (by positivity) ?_)
      --> ⊢ c * (l * a - (1 - l) * c) ^ 2 / (a * (a + c) ^ 2) = … - (c / (a + c)) ^ 2
      field_simp; /-> ⊢ (l * a - c * (1 - l)) ^ 2 = (a + c) * (l ^ 2 * a + (1 - l) ^ 2 * (a + c - a)) - c * a -/ ring
    have q4 := amgm (-ζ) (ξ * χ * (c / (a + c))) (c := 39 / 10 * H⁻¹) (by positivity)
    --> q4 : 2 * -ζ * (ξ * χ * (c / (a + c))) ≤ 39 / 10 * H⁻¹ * (-ζ) ^ 2 + (ξ * χ * (c / (a + c))) ^ 2 / (39 / 10 * H⁻¹)
    --> ⊢ (long)
    rw [div_mul_eq_div_div, div_inv_eq_mul] at q4
    --> q4 : 2 * -ζ * (ξ * χ * (c / (a + c))) ≤ 39 / 10 * H⁻¹ * (-ζ) ^ 2 + (ξ * χ * (c / (a + c))) ^ 2 / (39 / 10) * H
    --> ⊢ (long)
    have q5 : (ξ * χ + a * ζ) ^ 2 / (a + c) = (ξ * χ + a * ζ) ^ 2 / a -
        (ξ * χ) ^ 2 * (1 / a - 1 / (a + c)) - (2 * ξ * χ * ζ + ζ ^ 2 * a) * (c / (a + c)) := by
      field_simp; /-> ⊢ a * (ξ * χ + a * ζ) ^ 2 = (ξ * χ + a * ζ) ^ 2 * (a + c) - ξ ^ 2 * χ ^ 2 * (a + c - a) - a * ζ * c * (ξ * χ * 2 + a * ζ) -/ ring
    have r1 := mul_le_mul_of_nonneg_left q1 (show 0 ≤ H⁻¹ * (5 / 22) * (ξ * χ) ^ 2 by positivity)
    --> r1 : H⁻¹ * (5 / 22) * (ξ * χ) ^ 2 * (((a / 4 + 9 / 16 * U) ^ 2 + 3 / 16 * a * U) / (a + E) ^ 2 + ((a / 4 + 9 / 16 * V) ^ 2 + 3 / 16 * a * V) / (a + E) ^ 2) ≤ H⁻¹ * (5 / 22) * (ξ * χ) ^ 2 * (1 / 6 + 93 / 200 * (2 * c / (a + 2 * c)))
    --> ⊢ (long)
    have r2 := mul_le_mul_of_nonneg_left q2 (show 0 ≤ H⁻¹ * ζ ^ 2 * a by positivity)
    --> r2 : H⁻¹ * ζ ^ 2 * a * ((a / 4 + 9 / 16 * U) / (a + E) + (a / 4 + 9 / 16 * V) / (a + E)) ≤ H⁻¹ * ζ ^ 2 * a * (1 / 2 + c / (a + c))
    --> ⊢ (long)
    have r3 := mul_le_mul_of_nonneg_left q3 (show 0 ≤ 10 / 39 * H * (ξ * χ) ^ 2 by positivity)
    --> r3 : 10 / 39 * H * (ξ * χ) ^ 2 * (c / (a + c)) ^ 2 ≤ 10 / 39 * H * (ξ * χ) ^ 2 * (l ^ 2 * (c / (a + c)) + (1 - l) ^ 2 * c * (1 / a - 1 / (a + c)))
    --> ⊢ (long)
    have r4 := mul_le_mul_of_nonneg_left h1 (show 0 ≤ ζ ^ 2 * a * (c / (a + c)) by positivity)
    --> r4 : ζ ^ 2 * a * (c / (a + c)) * H⁻¹ ≤ ζ ^ 2 * a * (c / (a + c)) * 1  ⊢ (long)
    generalize a + E = T at r1 r2 ⊢
    --> T : ℝ;  r1 : H⁻¹ * (5 / 22) * (ξ * χ) ^ 2 * (… / T ^ 2 + … / T ^ 2) ≤ …
    --> r2 : H⁻¹ * ζ ^ 2 * a * ((a / 4 + 9 / 16 * U) / T + (a / 4 + 9 / 16 * V) / T) ≤ …  ⊢ (long)
    generalize a + c = T1 at r2 r3 r4 q4 q5 ⊢
    --> T1 : ℝ
    --> r2 : H⁻¹ * ζ ^ 2 * a * ((a / 4 + 9 / 16 * U) / T + (a / 4 + 9 / 16 * V) / T) ≤ H⁻¹ * ζ ^ 2 * a * (1 / 2 + c / T1)
    --> r3 : 10 / 39 * H * (ξ * χ) ^ 2 * (c / T1) ^ 2 ≤ 10 / 39 * H * (ξ * χ) ^ 2 * (l ^ 2 * (c / T1) + (1 - l) ^ 2 * c * (1 / a - 1 / T1))
    --> r4 : ζ ^ 2 * a * (c / T1) * H⁻¹ ≤ ζ ^ 2 * a * (c / T1) * 1
    --> q4 : 2 * -ζ * (ξ * χ * (c / T1)) ≤ 39 / 10 * H⁻¹ * (-ζ) ^ 2 + (ξ * χ * (c / T1)) ^ 2 / (39 / 10) * H
    --> q5 : (ξ * χ + a * ζ) ^ 2 / T1 = (ξ * χ + a * ζ) ^ 2 / a - (ξ * χ) ^ 2 * (1 / a - 1 / T1) - (2 * ξ * χ * ζ + ζ ^ 2 * a) * (c / T1)
    --> ⊢ (long)
    generalize a + 2 * c = T2 at r1 ⊢
    --> T2 : ℝ;  r1 : … ≤ H⁻¹ * (5 / 22) * (ξ * χ) ^ 2 * (1 / 6 + 93 / 200 * (2 * c / T2))  ⊢ (long)
    have r5 : 0 ≤ H⁻¹ * ζ ^ 2 * a := by positivity
    linear_combination r1 + r2 + r3 + r4 + q4 + q5 + 11 / 200 * r5)
  --> key : ∫ (x : Space), φ x ^ 2 / (‖x‖ ^ 2 + κ ^ 2) ∂volume + H⁻¹ * (c1 + c2) ≤ (1 - H⁻¹) * X + H⁻¹ * (X + 0.293 * φ 0 ^ 2 - 2 * 0.4087 * S) + φ 0 ^ 2 * (10 / 39 * H * (l ^ 2 * (N0 * fg (κ ^ 2)) + (1 - l) ^ 2 * κ ^ 2 * (N0 - N0 * (1 - fl (κ ^ 2)))) + 5 / 22 * H⁻¹ * (1 / 6 * (5 / 4 * N0) + 93 / 200 * (N0 * fg (2 * κ ^ 2))) - (N0 - N0 * (1 - fl (κ ^ 2))))
  have M0 : 0 ≤ (1 + 2 * κ ^ 2 / E) * min (fl E) (2.53 * κ) := by have := fl_nonneg E0; /-> this : 0 ≤ fl E -/ positivity
  have M1 : (U + V) * mw E κ ≤ N0 * (0.2185 * ((1 + 2 * κ ^ 2 / E) * min (fl E) (2.53 * κ))) := calc
    _ ≤ 8 / 9 * (E + 2 * κ ^ 2) * mw E κ :=
      mul_le_mul_of_nonneg_right (by linarith only [u1, hE]) (mw_nonneg E0 k0)
    _ = 8 / 9 * 4.3272 * ((1 + 2 * κ ^ 2 / E) * min (fl E) (2.53 * κ)) := by
      unfold mw; generalize min (fl E) (2.53 * κ) = M; /-> M : ℝ  ⊢ 8 / 9 * (E + 2 * κ ^ 2) * (4.3272 * M / E) = 8 / 9 * 4.3272 * ((1 + 2 * κ ^ 2 / E) * M) -/ field_simp
    _ ≤ _ := by nlinarith only [M0, N0_ge]
  have M2 : 0.293 + 2 * 0.4087 * (5 / 22) + 5 / 22 * (5 / 24 * N0 + 93 / 200 * (N0 * fg (2 * κ ^ 2))) ≤
      N0 * (0.0747 + 0.1057 * fg (2 * κ ^ 2)) := by nlinarith only [N0_ge, fg_nonneg k3]
  have r1 := mul_le_mul_of_nonneg_left M1 (sq_nonneg (φ 0))
  --> r1 : φ 0 ^ 2 * ((U + V) * mw E κ) ≤ φ 0 ^ 2 * (N0 * (0.2185 * ((1 + 2 * κ ^ 2 / E) * min (fl E) (2.53 * κ))))
  have r2 := mul_le_mul_of_nonneg_left M2 (mul_nonneg (sq_nonneg (φ 0)) h0.le)
  --> r2 : φ 0 ^ 2 * H⁻¹ * (0.293 + 2 * 0.4087 * (5 / 22) + 5 / 22 * (5 / 24 * N0 + 93 / 200 * (N0 * fg (2 * κ ^ 2)))) ≤ φ 0 ^ 2 * H⁻¹ * (N0 * (747e-4 + 0.1057 * fg (2 * κ ^ 2)))
  have r3 := mul_le_mul_of_nonneg_left B (mul_nonneg (sq_nonneg (φ 0)) N0_pos.le)
  --> r3 : φ 0 ^ 2 * N0 * (0.2185 * ((1 + 2 * κ ^ 2 / E) * min (fl E) (2.53 * κ)) + (747e-4 + 0.1057 * fg (2 * κ ^ 2)) / H) ≤ φ 0 ^ 2 * N0 * (l * (1 - fg (κ ^ 2) * H * (10 / 39)))
  rw [show fg (κ ^ 2) = κ ^ 2 * (1 - l) from rfl] at r3 key
  --> key : … ≤ … + φ 0 ^ 2 * (10 / 39 * H * (l ^ 2 * (N0 * (κ ^ 2 * (1 - l))) + …) + … - (N0 - N0 * (1 - fl (κ ^ 2))))
  --> r3 : … ≤ φ 0 ^ 2 * N0 * (l * (1 - κ ^ 2 * (1 - l) * H * (10 / 39)))
  linear_combination key + r1 + r2 + r3

lemma cross {σ σ' ζ ζ' a a' T c : ℝ} (a0 : 0 ≤ a) (a1 : 0 ≤ a') (T0 : 0 < T) (c0 : 0 < c) :
    σ * σ' / T ≤ (σ + a * ζ) * (σ' + a' * ζ') / T +
      1 / 2 * (c * (22 / 5 * ζ ^ 2 + 5 / 22 * σ ^ 2 * (a' / T) ^ 2 + ζ ^ 2 * a * (a' / T)) +
        c⁻¹ * (22 / 5 * ζ' ^ 2 + 5 / 22 * σ' ^ 2 * (a / T) ^ 2 + ζ' ^ 2 * a' * (a / T))) := by
  refine sub_nonneg.1 (le_of_le_of_eq (b := (5 / 22 * ((22 / 5 * c * ζ + σ' * a / T) ^ 2 +
    (22 / 5 * ζ' + c * σ * a' / T) ^ 2) + a * a' / T * (c * ζ + ζ') ^ 2) / (2 * c)) (by positivity) ?_)
  --> ⊢ (5 / 22 * ((22 / 5 * c * ζ + σ' * a / T) ^ 2 + (22 / 5 * ζ' + c * σ * a' / T) ^ 2) + a * a' / T * (c * ζ + ζ') ^ 2) / (2 * c) = … - σ * σ' / T
  field_simp; /-> ⊢ (22 * c * ζ * T + 5 * σ' * a) ^ 2 + (22 * T * ζ' + 5 * c * σ * a') ^ 2 + 5 * 22 * a * T * a' * (c * ζ + ζ') ^ 2 = 5 * 22 * c * T * 2 * (σ + ζ * a) * (σ' + ζ' * a') + (c ^ 2 * (22 ^ 2 * ζ ^ 2 * T ^ 2 + 5 ^ 2 * σ ^ 2 * a' ^ 2 + 5 * 22 * ζ ^ 2 * a * T * a') + (22 ^ 2 * T ^ 2 * ζ' ^ 2 + 5 ^ 2 * σ' ^ 2 * a ^ 2 + 5 * 22 * a * T * ζ' ^ 2 * a')) - 5 * 22 * c * σ' * T * σ * 2 -/ ring

@[fun_prop] lemma TT_meas (d : ℝ) : Measurable (TT d) := by unfold TT Ey; /-> ⊢ Measurable fun z => ‖z.2‖ ^ 2 + (3 / 4 * ‖z.1.2‖ ^ 2 + (3 / 2 * ‖z.1.1‖ ^ 2 + d / 2)) -/ fun_prop
@[fun_prop] lemma SS_meas : Measurable SS := SS_mp.1
@[fun_prop] lemma PP_meas : Measurable PP := PP_mp.1

lemma cost_meas (d : ℝ) {φ : ZZ → ℝ} (m : Measurable φ) :
    Measurable fun z : ZZ => cost d (fun k => φ (z.1, k)) z.1 z.2 := by
  simp only [cost, cost0, zeta, Ey, Ky]; fun_prop
lemma mcost_meas (d : ℝ) {φ : ZZ → ℝ} (m : Measurable φ) :
    Measurable fun y : YY => mcost d (φ (y, 0)) y := by
  have : Measurable Numerics.erf :=
    (continuous_iff_continuousAt.2 fun x => (erf_deriv x).continuousAt).measurable
  have : Measurable fl := by unfold fl; /-> ⊢ Measurable fun e => √(2 / 5) * √e * (√π * rexp (2 / 5 * e) * (1 - Numerics.erf (√e * √(2 / 5)))) -/ fun_prop
  simp only [mcost, mw, Ey, Ky]; /-> ⊢ Measurable fun y => φ (y, 0) ^ 2 * ‖y.2‖ ^ 2 * (4.3272 * min (fl (3 / 4 * ‖y.2‖ ^ 2 + (3 / 2 * ‖y.1‖ ^ 2 + d / 2))) (2.53 * kap d (y.2 + y.1)) / (3 / 4 * ‖y.2‖ ^ 2 + (3 / 2 * ‖y.1‖ ^ 2 + d / 2))) -/ fun_prop

lemma prod_int {d : ℝ} (d0 : 0 < d) {f g : ZZ → ℝ} (mf : Measurable f) (mg : Measurable g)
    (i : Integrable fun z => f z ^ 2 / TT d z) (j : Integrable fun z => g z ^ 2 / TT d z) :
    Integrable fun z => f z * g z / TT d z := by
  refine int_of_le ((hasInt i).add (hasInt j)).1 (by fun_prop) fun z => ?_
  --> z : ZZ  ⊢ |f z * g z / TT d z| ≤ f z ^ 2 / TT d z + g z ^ 2 / TT d z
  have := TT_pos d0 z
  --> this : 0 < TT d z
  rw [abs_div, abs_of_pos this, ← add_div]; gcongr
  --> ⊢ |f z * g z| ≤ f z ^ 2 + g z ^ 2
  exact abs_le.2 ⟨by nlinarith [sq_nonneg (f z + g z)], by nlinarith [sq_nonneg (f z - g z)]⟩

lemma three {d C c M : ℝ} (d0 : 0 < d) {φ : ZZ → ℝ} (m : Measurable φ) (b : ∀ z, |φ z| ≤ C)
    (i : Integrable fun z => φ z * φ (SS z) / TT d z)
    (hc : HasInt (fun z : ZZ => cost d (fun k => φ (z.1, k)) z.1 z.2) c)
    (hM : HasInt (fun y : YY => mcost d (φ (y, 0)) y) M) :
    -(c + M) ≤ ∫ z, φ z * φ (SS z) / TT d z := by
  let σ : ZZ → ℝ := fun z => φ (z.1, 0) * ga (1 / 5) z.2
  have h := (hc.add (hc.comp SS_mp)).mul (1 / 2)
  --> h : HasInt (fun x => 1 / 2 * (cost d (fun k => φ (x.1, k)) x.1 x.2 + cost d (fun k => φ ((SS x).1, k)) (SS x).1 (SS x).2)) (1 / 2 * (c + c)) volume
  have pw : ∀ z, |σ z * σ (SS z) / TT d z - φ z * φ (SS z) / TT d z| ≤
      1 / 2 * (cost d (fun k => φ (z.1, k)) z.1 z.2 +
        cost d (fun k => φ ((SS z).1, k)) (SS z).1 (SS z).2) := fun z => by
    --> z : ZZ
    --> ⊢ |σ z * σ (SS z) / TT d z - φ z * φ (SS z) / TT d z| ≤ 1 / 2 * (cost d (fun k => φ (z.1, k)) z.1 z.2 + cost d (fun k => φ ((SS z).1, k)) (SS z).1 (SS z).2)
    let ζ : ZZ → ℝ := fun z => zeta (fun k => φ (z.1, k)) z.2
    have e1 : ∀ z, φ z = σ z + ‖z.2‖ ^ 2 * ζ z := fun z => split_eq (fun k => φ (z.1, k)) z.2
    have e2 : ∀ z : ZZ, cost d (fun k => φ (z.1, k)) z.1 z.2 =
      hole 0.58 (Ky d (SS z).1) / hole 0.58 (Ky d z.1) * (22 / 5 * ζ z ^ 2 + 5 / 22 * σ z ^ 2 *
        (‖(SS z).2‖ ^ 2 / TT d z) ^ 2 + ζ z ^ 2 * ‖z.2‖ ^ 2 * (‖(SS z).2‖ ^ 2 / TT d z)) := fun _ => rfl
    rw [e2, e2, e1 z, e1 (SS z), SS_SS, TT_SS, ← inv_div (hole _ (Ky d (SS z).1))]
    have c0 := div_pos (hole_pos 0.58 (Ky d (SS z).1)) (hole_pos 0.58 (Ky d z.1))
    --> c0 : 0 < hole 0.58 (Ky d (SS z).1) / hole 0.58 (Ky d z.1)  ⊢ (long)
    have k := fun a b => @cross (σ z) a (ζ z) b _ _ _ _ (sq_nonneg ‖z.2‖) (sq_nonneg ‖(SS z).2‖)
      (TT_pos d0 z) c0
    clear_value σ ζ
    exact abs_le.2 ⟨by linear_combination k (-σ (SS z)) (-ζ (SS z)),
      by linear_combination k (σ (SS z)) (ζ (SS z))⟩
  have j : Integrable fun z => σ z * σ (SS z) / TT d z :=
    (((hasInt (int_of_le h.1 (by fun_prop) pw)).add (hasInt i)).congr
      (fun z => sub_add_cancel _ _) rfl).1
  have l := ((hasInt j).sub (hasInt i)).le_of h.le fun z => (le_abs_self _).trans (pw z)
  --> l : (∫ (x : ZZ), σ x * σ (SS x) / TT d x) - ∫ (x : ZZ), φ x * φ (SS x) / TT d x ≤ 1 / 2 * (c + c)
  suffices -1 * M ≤ ∫ z, σ z * σ (SS z) / TT d z by linarith
  have j1 := j.integral_prod_left
  --> j1 : Integrable (fun x => ∫ (y : Space), σ (x, y) * σ (SS (x, y)) / TT d (x, y)) volume
  rw [← hM.2, Measure.volume_eq_prod YY Space, integral_prod _ j, Measure.volume_eq_prod,
    integral_prod _ hM.1, integral_prod _ j1]
  --> ⊢ -1 * ∫ (x : Space) (y : Space), mcost d (φ ((x, y), 0)) (x, y) ≤ ∫ (x : Space) (y : Space) (y_1 : Space), σ ((x, y), y_1) * σ (SS ((x, y), y_1)) / TT d ((x, y), y_1)
  refine ((hasInt hM.1.integral_prod_left).mul (-1)).le_ae (hasInt j1.integral_prod_left).le ?_
  --> ⊢ ∀ᵐ (x : Space), -1 * ∫ (y : Space), mcost d (φ ((x, y), 0)) (x, y) ≤ ∫ (y : Space) (y_1 : Space), …
  filter_upwards [hM.1.prod_right_ae] with q hq
  --> q : Space;  hq : Integrable (fun y => mcost d (φ ((q, y), 0)) (q, y)) volume
  --> ⊢ -1 * ∫ (y : Space), mcost d (φ ((q, y), 0)) (q, y) ≤ ∫ (y : Space) (y_1 : Space), σ ((q, y), y_1) * σ (SS ((q, y), y_1)) / TT d ((q, y), y_1)
  rw [neg_one_mul]
  --> ⊢ -∫ (y : Space), mcost d (φ ((q, y), 0)) (q, y) ≤ ∫ (y : Space) (y_1 : Space), σ ((q, y), y_1) * σ (SS ((q, y), y_1)) / TT d ((q, y), y_1)
  refine (exchange (ξ := fun u => φ ((q, u), 0)) (b := 3 / 2 * ‖q‖ ^ 2 + d / 2) q (by fun_prop)
    (fun u => b _) (by positivity) d0 (hasInt hq)).trans_eq ?_
  --> ⊢ ∫ (u : Space) (v : Space), φ ((q, u), 0) * ga (1 / 5) (v + (1 / 2) • u) * (φ ((q, v), 0) * ga (1 / 5) (u + (1 / 2) • v)) / (‖v + (1 / 2) • u‖ ^ 2 + (3 / 4 * ‖u‖ ^ 2 + (3 / 2 * ‖q‖ ^ 2 + d / 2))) = …
  congr 1; ext u
  --> u : Space  ⊢ ∫ (v : Space), … = ∫ (y : Space), σ ((q, u), y) * σ (SS ((q, u), y)) / TT d ((q, u), y)
  conv_rhs => rw [← integral_add_right_eq_self _ ((1 / 2 : ℝ) • u)]
  --> ⊢ … = ∫ (x : Space), σ ((q, u), x + (1 / 2) • u) * σ (SS ((q, u), x + (1 / 2) • u)) / TT d ((q, u), x + (1 / 2) • u) ∂volume
  congr 1; ext v
  --> v : Space
  --> ⊢ … = σ ((q, u), v + (1 / 2) • u) * σ (SS ((q, u), v + (1 / 2) • u)) / TT d ((q, u), v + (1 / 2) • u)
  simp only [σ, SS, TT, Ey, add_sub_cancel_right]
  --> ⊢ … = φ ((q, u), 0) * ga (1 / 5) (v + (1 / 2) • u) * (φ ((q, v), 0) * ga (1 / 5) ((1 / 2) • (v + (1 / 2) • u) + (3 / 4) • u)) / (‖v + (1 / 2) • u‖ ^ 2 + (3 / 4 * ‖u‖ ^ 2 + (3 / 2 * ‖q‖ ^ 2 + d / 2)))
  congr 4; /-> ⊢ u + (1 / 2) • v = (1 / 2) • (v + (1 / 2) • u) + (3 / 4) • u -/ module

lemma core0 (bud : Budget) {d C X0 : ℝ} (d0 : 0 < d) {φ : ZZ → ℝ} {X : YY → ℝ} (m : Measurable φ)
    (b : ∀ z, |φ z| ≤ C) (ev : ∀ y k, φ (y, -k) = φ (y, k)) (hX : HasInt X X0)
    (F : ∀ᵐ y, Fib (fun k => φ (y, k)) (X y)) :
    IntLe (fun z => (φ z + φ (PP z) - (φ (SS z) + φ (PP (SS z)))) ^ 2 / TT d z) (4 * X0) := by
  have fb := F.mono fun y h => fiber bud d0 h y
  --> fb : ∀ᵐ (x : YY), IntLe (fun k => φ (x, k) ^ 2 / (‖k‖ ^ 2 + Ky d x ^ 2) + (cost d (fun k => φ (x, k)) x k + cost d (fun k => φ (x, k)) (flp x) k)) (X x - (mcost d (φ (x, 0)) x + mcost d (φ (x, 0)) (flp x))) volume
  have m' : Measurable fun z => φ (FL z) := m.comp FL_mp.1
  have c0 := cost_nonneg d0
  --> c0 : ∀ (φ : Space → ℝ) (y : YY) (k : Space), 0 ≤ cost d φ y k
  have M0 := mcost_nonneg d0
  --> M0 : ∀ (ξ : ℝ) (y : YY), 0 ≤ mcost d ξ y
  have G0 : ∀ z : ZZ, 0 ≤ φ z ^ 2 / (‖z.2‖ ^ 2 + Ky d z.1 ^ 2) := fun z => by positivity
  have mG : Measurable fun z : ZZ => φ z ^ 2 / (‖z.2‖ ^ 2 + Ky d z.1 ^ 2) := by unfold Ky; /-> ⊢ Measurable fun z => φ z ^ 2 / (‖z.2‖ ^ 2 + kap d (z.1.2 + z.1.1) ^ 2) -/ fun_prop
  have mM : Measurable fun y : YY => mcost d (φ (y, 0)) (flp y) := by
    simpa only [Function.comp_def, FL, flp_flp] using (mcost_meas d m').comp flp_mp.1
  have mc : Measurable fun z : ZZ => cost d (fun k => φ (z.1, k)) (flp z.1) z.2 := by
    simpa only [Function.comp_def, FL, flp_flp] using (cost_meas d m').comp FL_mp.1
  have nn := fb.mono fun y h => h.nonneg fun k => add_nonneg (G0 (y, k)) (add_nonneg (c0 ..) (c0 ..))
  --> nn : ∀ᵐ (x : YY), 0 ≤ X x - (mcost d (φ (x, 0)) x + mcost d (φ (x, 0)) (flp x))
  have M1 := hasInt (hX.le.ae (mcost_meas d m) (fun _ => M0 ..)
    (nn.mono fun y h => by linarith [M0 (φ (y, 0)) (flp y)]) le_rfl).1
  --> M1 : HasInt (fun y => mcost d (φ (y, 0)) y) (∫ (x : YY), mcost d (φ (x, 0)) x ∂volume) volume
  have M2 := hasInt (hX.le.ae mM (fun _ => M0 ..)
    (nn.mono fun y h => by linarith [M0 (φ (y, 0)) y]) le_rfl).1
  --> M2 : HasInt (fun y => mcost d (φ (y, 0)) (flp y)) (∫ (x : YY), mcost d (φ (x, 0)) (flp x) ∂volume) volume
  have tot : IntLe (fun z : ZZ => φ z ^ 2 / (‖z.2‖ ^ 2 + Ky d z.1 ^ 2) +
      (cost d (fun k => φ (z.1, k)) z.1 z.2 + cost d (fun k => φ (z.1, k)) (flp z.1) z.2)) _ :=
    (hX.sub (M1.add M2)).le.prod (mG.add ((cost_meas d m).add mc))
      (fun z => add_nonneg (G0 z) (add_nonneg (c0 ..) (c0 ..))) fb
  --> tot : IntLe (fun z => φ z ^ 2 / (‖z.2‖ ^ 2 + Ky d z.1 ^ 2) + (cost d (fun k => φ (z.1, k)) z.1 z.2 + cost d (fun k => φ (z.1, k)) (flp z.1) z.2)) (X0 - (∫ (x : YY), mcost d (φ (x, 0)) x ∂volume + ∫ (x : YY), mcost d (φ (x, 0)) (flp x) ∂volume)) volume
  have G := hasInt (tot.mono mG G0 (fun z => le_add_of_nonneg_right (add_nonneg (c0 ..) (c0 ..)))
    le_rfl).1
  --> G : HasInt (fun z => φ z ^ 2 / (‖z.2‖ ^ 2 + Ky d z.1 ^ 2)) (∫ (x : ZZ), φ x ^ 2 / (‖x.2‖ ^ 2 + Ky d x.1 ^ 2) ∂volume) volume
  have C1 := hasInt (tot.mono (cost_meas d m) (fun _ => c0 ..)
    (fun z => le_add_of_nonneg_of_le (G0 z) (le_add_of_nonneg_right (c0 ..))) le_rfl).1
  --> C1 : HasInt (fun z => cost d (fun k => φ (z.1, k)) z.1 z.2) (∫ (x : ZZ), cost d (fun k => φ (x.1, k)) x.1 x.2 ∂volume) volume
  have C2 := hasInt (tot.mono mc (fun _ => c0 ..)
    (fun z => le_add_of_nonneg_of_le (G0 z) (le_add_of_nonneg_left (c0 ..))) le_rfl).1
  --> C2 : HasInt (fun z => cost d (fun k => φ (z.1, k)) (flp z.1) z.2) (∫ (x : ZZ), cost d (fun k => φ (x.1, k)) (flp x.1) x.2 ∂volume) volume
  have sum := (G.add (C1.add C2)).le_of tot fun _ => le_rfl
  --> sum : ∫ (x : ZZ), φ x ^ 2 / (‖x.2‖ ^ 2 + Ky d x.1 ^ 2) ∂volume + (∫ (x : ZZ), cost d (fun k => φ (x.1, k)) x.1 x.2 ∂volume + ∫ (x : ZZ), cost d (fun k => φ (x.1, k)) (flp x.1) x.2 ∂volume) ≤ X0 - (∫ (x : YY), mcost d (φ (x, 0)) x ∂volume + ∫ (x : YY), mcost d (φ (x, 0)) (flp x) ∂volume)
  have t0 : ∀ z : ZZ, 0 < ‖z.2‖ ^ 2 + Ky d z.1 ^ 2 := fun z => by
    --> z : ZZ  ⊢ 0 < ‖z.2‖ ^ 2 + Ky d z.1 ^ 2
    have : 0 < Ky d z.1 := kap_pos d0 _
    positivity
  have sp : ∀ z, TT d z = (‖z.2‖ ^ 2 + Ky d z.1 ^ 2) + (‖(PP z).2‖ ^ 2 + Ky d (PP z).1 ^ 2) :=
    fun z => by simp only [TT, Ey, Ky, kap_sq d0, PP]; coords; /-> z : ZZ  ⊢ (long) -/ ring
  have i := (G.le.mono (g := fun z => φ z ^ 2 / TT d z) (by fun_prop)
    (fun z => div_nonneg (sq_nonneg _) (TT_pos d0 z).le) (fun z => div_le_div_of_nonneg_left
      (sq_nonneg _) (t0 z) (by linarith [sp z, t0 (PP z)])) le_rfl).1
  --> i : Integrable (fun z => φ z ^ 2 / TT d z) volume
  have e1 := hasInt (prod_int d0 m (g := fun z => φ (SS z)) (by fun_prop) i
    (by simpa only [TT_SS] using ((hasInt i).comp SS_mp).1))
  --> e1 : HasInt (fun z => φ z * φ (SS z) / TT d z) (∫ (x : ZZ), φ x * φ (SS x) / TT d x) volume
  have e2 := hasInt (prod_int d0 m (g := fun z => φ (PP (SS z))) (by fun_prop) i
    (by simpa only [TT_SS, TT_PP] using (((hasInt i).comp PP_mp).comp SS_mp).1))
  --> e2 : HasInt (fun z => φ z * φ (PP (SS z)) / TT d z) (∫ (x : ZZ), φ x * φ (PP (SS x)) / TT d x) volume
  have e3 := (e2.comp FL_mp).congr (g := fun z => φ (FL z) * φ (PP (SS (FL z))) / TT d z)
    (fun z => by simp only [TT, FL, Ey_flp]) rfl
  --> e3 : HasInt (fun z => φ (FL z) * φ (PP (SS (FL z))) / TT d z) (∫ (x : ZZ), φ x * φ (PP (SS x)) / TT d x) volume
  have nk : MeasurePreserving fun z : ZZ => (z.1, -z.2) :=
    (MeasurePreserving.id _).prod (Measure.measurePreserving_neg _)
  have e4 := (e3.comp nk).congr (g := fun z => φ (FL z) * φ (FL (SS z)) / TT d z) (fun z => by
    --> z : ZZ
    --> ⊢ φ (FL (z.1, -z.2)) * φ (PP (SS (FL (z.1, -z.2)))) / TT d (z.1, -z.2) = φ (FL z) * φ (FL (SS z)) / TT d z
    rw [show PP (SS (FL (z.1, -z.2))) = (flp (SS z).1, -(SS z).2) by vecs]
    --> ⊢ φ (FL (z.1, -z.2)) * φ (flp (SS z).1, -(SS z).2) / TT d (z.1, -z.2) = φ (FL z) * φ (FL (SS z)) / TT d z
    simp only [FL, ev, TT, norm_neg]) rfl
  --> e4 : HasInt (fun z => φ (FL z) * φ (FL (SS z)) / TT d z) (∫ (x : ZZ), φ x * φ (PP (SS x)) / TT d x) volume
  have x1 := three d0 m b e1.1 C1 M1
  --> x1 : -(∫ (x : ZZ), cost d (fun k => φ (x.1, k)) x.1 x.2 ∂volume + ∫ (x : YY), mcost d (φ (x, 0)) x ∂volume) ≤ ∫ (z : ZZ), φ z * φ (SS z) / TT d z
  have x2 := three d0 m' (fun _ => b _) e4.1
    ((C2.comp FL_mp).congr (fun z => by simp only [FL, flp_flp]) rfl)
    ((M2.comp flp_mp).congr (fun z => by simp only [FL, flp_flp]) rfl)
  --> x2 : -(∫ (x : ZZ), cost d (fun k => φ (x.1, k)) (flp x.1) x.2 ∂volume + ∫ (x : YY), mcost d (φ (x, 0)) (flp x) ∂volume) ≤ ∫ (z : ZZ), φ (FL z) * φ (FL (SS z)) / TT d z
  rw [e4.2] at x2
  --> x2 : … ≤ ∫ (x : ZZ), φ x * φ (PP (SS x)) / TT d x
  have D := G.add (G.comp PP_mp)
  --> D : HasInt (fun x => φ x ^ 2 / (‖x.2‖ ^ 2 + Ky d x.1 ^ 2) + φ (PP x) ^ 2 / (‖(PP x).2‖ ^ 2 + Ky d (PP x).1 ^ 2)) (∫ (x : ZZ), φ x ^ 2 / (‖x.2‖ ^ 2 + Ky d x.1 ^ 2) ∂volume + ∫ (x : ZZ), φ x ^ 2 / (‖x.2‖ ^ 2 + Ky d x.1 ^ 2) ∂volume) volume
  have e := e1.add e2
  --> e : HasInt (fun x => φ x * φ (SS x) / TT d x + φ x * φ (PP (SS x)) / TT d x) ((∫ (x : ZZ), φ x * φ (SS x) / TT d x) + ∫ (x : ZZ), φ x * φ (PP (SS x)) / TT d x) volume
  refine ((D.add (D.comp SS_mp)).sub ((e.add (e.comp PP_mp)).mul 2)).le.mono (by fun_prop)
    (fun z => div_nonneg (sq_nonneg _) (TT_pos d0 z).le) (fun z => ?_) (by linarith)
  --> z : ZZ
  --> ⊢ … ≤ φ z ^ 2 / (‖z.2‖ ^ 2 + Ky d z.1 ^ 2) + φ (PP z) ^ 2 / (‖(PP z).2‖ ^ 2 + Ky d (PP z).1 ^ 2) + (φ (SS z) ^ 2 / (‖(SS z).2‖ ^ 2 + Ky d (SS z).1 ^ 2) + φ (PP (SS z)) ^ 2 / (‖(PP (SS z)).2‖ ^ 2 + Ky d (PP (SS z)).1 ^ 2)) - 2 * (φ z * φ (SS z) / TT d z + φ z * φ (PP (SS z)) / TT d z + (φ (PP z) * φ (SS (PP z)) / TT d (PP z) + φ (PP z) * φ (PP (SS (PP z))) / TT d (PP z)))
  have cs : ∀ z, (φ z + φ (PP z)) ^ 2 / TT d z ≤ φ z ^ 2 / (‖z.2‖ ^ 2 + Ky d z.1 ^ 2) +
      φ (PP z) ^ 2 / (‖(PP z).2‖ ^ 2 + Ky d (PP z).1 ^ 2) := fun z => by
    --> ⊢ (φ z + φ (PP z)) ^ 2 / TT d z ≤ …
    have a := t0 z
    --> a : 0 < ‖z.2‖ ^ 2 + Ky d z.1 ^ 2
    have b := t0 (PP z)
    --> b : 0 < ‖(PP z).2‖ ^ 2 + Ky d (PP z).1 ^ 2
    rw [sp]
    --> ⊢ (φ z + φ (PP z)) ^ 2 / (‖z.2‖ ^ 2 + Ky d z.1 ^ 2 + …) ≤ φ z ^ 2 / (‖z.2‖ ^ 2 + Ky d z.1 ^ 2) + φ (PP z) ^ 2 / (‖(PP z).2‖ ^ 2 + Ky d (PP z).1 ^ 2)
    generalize ‖z.2‖ ^ 2 + Ky d z.1 ^ 2 = s at a ⊢
    --> s : ℝ;  a : 0 < s  ⊢ (φ z + φ (PP z)) ^ 2 / (s + …) ≤ φ z ^ 2 / s + …
    generalize ‖(PP z).2‖ ^ 2 + Ky d (PP z).1 ^ 2 = t at b ⊢
    --> t : ℝ;  b : 0 < t  ⊢ (φ z + φ (PP z)) ^ 2 / (s + t) ≤ φ z ^ 2 / s + φ (PP z) ^ 2 / t
    field_simp; /-> ⊢ (φ z + φ (PP z)) ^ 2 * s * t ≤ (s + t) * (φ z ^ 2 * t + φ (PP z) ^ 2 * s) -/ linarith only [sq_nonneg (φ z * t - φ (PP z) * s)]
  have cs' := cs (SS z)
  --> cs' : (φ (SS z) + φ (PP (SS z))) ^ 2 / TT d (SS z) ≤ φ (SS z) ^ 2 / (‖(SS z).2‖ ^ 2 + Ky d (SS z).1 ^ 2) + φ (PP (SS z)) ^ 2 / (‖(PP (SS z)).2‖ ^ 2 + Ky d (PP (SS z)).1 ^ 2)
  simp only [TT_SS, TT_PP, SS_PP, PP_PP] at cs' ⊢
  --> cs' : (φ (SS z) + φ (PP (SS z))) ^ 2 / TT d z ≤ …
  --> ⊢ … ≤ … - 2 * (… + (φ (PP z) * φ (PP (SS z)) / TT d z + φ (PP z) * φ (SS z) / TT d z))
  linear_combination cs z + cs'

/-- The four-body inequality at a fixed total momentum. -/
theorem core (bud : Budget) (sc : SchurOK) {w d C : ℝ} (w1 : 0.06025 ≤ w) (w2 : w ≤ 0.06026)
    (tb : TB w) (d0 : 0 < d) {f g : ZZ → ℝ} (m : Measurable g) (b : ∀ z, |g z| ≤ C) (i : Integrable g)
    (hg : ∀ y k, g (y, k) = (f (y, k) + f (y, -k)) / 2) (mf : Measurable f) (i' : Integrable f)
    (iT : Integrable fun z => TT d z * f z ^ 2) (hS : ∀ z, f (SS z) = -f z) (hP : ∀ z, f (PP z) = f z) :
    4 * ∫ z : ZZ, g z * conv w (fun k => g (z.1, k)) z.2 ≤ ∫ z, TT d z * f z ^ 2 := by
  have w0 : 0 < w := by linarith
  have ev : ∀ y k, g (y, -k) = g (y, k) := fun y k => by rw [hg, hg, neg_neg, add_comm]
  let φ : ZZ → ℝ := fun z => conv w (fun k => g (z.1, k)) z.2
  have mφ : Measurable φ := (Measurable.stronglyMeasurable (f := fun x : ZZ × Space =>
    g (x.1.1, x.2) * (w * ga (1 / 4) (x.1.2 - x.2))) (by fun_prop)).integral_prod_right'.measurable
  have bφ : ∀ z, |φ z| ≤ C * (w * gv (1 / 4)) := fun z => by
    --> z : ZZ  ⊢ |φ z| ≤ C * (w * gv (1 / 4))
    have h := (((gauss (b := 1 / 4) (by norm_num)).comp
      (Measure.measurePreserving_sub_left _ z.2)).mul w).mul C
    --> h : HasInt (fun x => C * (w * ga (1 / 4) (z.2 - x))) (C * (w * gv (1 / 4))) volume
    refine (norm_integral_le_of_norm_le (f := fun k => g (z.1, k) * (w * ga (1 / 4) (z.2 - k))) h.1
      (.of_forall fun k => ?_)).trans h.2.le
    --> k : Space  ⊢ ‖g (z.1, k) * (w * ga (1 / 4) (z.2 - k))‖ ≤ C * (w * ga (1 / 4) (z.2 - k))
    have := mul_pos w0 (ga_pos (1 / 4) (z.2 - k))
    --> this : 0 < w * ga (1 / 4) (z.2 - k)
    rw [norm_mul, Real.norm_of_nonneg this.le]; /-> ⊢ ‖g (z.1, k)‖ * (w * ga (1 / 4) (z.2 - k)) ≤ C * (w * ga (1 / 4) (z.2 - k)) -/ exact mul_le_mul_of_nonneg_right (b _) this.le
  have eφ : ∀ y k, φ (y, -k) = φ (y, k) := fun y k => conv_even w (ev y) k
  have iX : Integrable fun z => g z * φ z := i.mul_bdd mφ.aestronglyMeasurable (.of_forall bφ)
  have iF : Integrable fun z => f z * φ z := i'.mul_bdd mφ.aestronglyMeasurable (.of_forall bφ)
  have Q := core0 bud d0 mφ bφ eφ (X0 := ∫ z, g z * φ z)
    ⟨iX.integral_prod_left, (integral_prod _ iX).symm⟩
    (i.prod_right_ae.mono fun y hy => fib w1 w2 tb sc hy (ev y))
  --> Q : IntLe (fun z => (φ z + φ (PP z) - (φ (SS z) + φ (PP (SS z)))) ^ 2 / TT d z) (4 * ∫ (z : ZZ), g z * φ z) volume
  change 4 * ∫ z, g z * φ z ≤ _
  --> ⊢ 4 * ∫ (z : ZZ), g z * φ z ≤ ∫ (z : ZZ), TT d z * f z ^ 2
  clear_value φ
  have nk : MeasurePreserving fun z : ZZ => (z.1, -z.2) :=
    (MeasurePreserving.id _).prod (Measure.measurePreserving_neg _)
  have h := hasInt iF
  --> h : HasInt (fun z => f z * φ z) (∫ (x : ZZ), f x * φ x) volume
  have e := (((h.add (h.comp nk)).mul (1 / 2)).congr (g := fun z => g z * φ z)
    (fun ⟨y, k⟩ => by simp only [hg, eφ]; ring) rfl).2
  --> e : ∫ (x : ZZ), g x * φ x = 1 / 2 * ((∫ (x : ZZ), f x * φ x) + ∫ (x : ZZ), f x * φ x)
  have h1 := h.add (h.comp PP_mp)
  --> h1 : HasInt (fun x => f x * φ x + f (PP x) * φ (PP x)) ((∫ (x : ZZ), f x * φ x) + ∫ (x : ZZ), f x * φ x) volume
  have := ((h1.add (h1.comp SS_mp)).mul 2).le_of ((hasInt iT).le.add Q) fun z => by
    --> z : ZZ
    --> ⊢ 2 * (f z * φ z + f (PP z) * φ (PP z) + (f (SS z) * φ (SS z) + f (PP (SS z)) * φ (PP (SS z)))) ≤ TT d z * f z ^ 2 + (φ z + φ (PP z) - (φ (SS z) + φ (PP (SS z)))) ^ 2 / TT d z
    simp only [hP, hS]
    --> ⊢ 2 * (f z * φ z + f z * φ (PP z) + (-f z * φ (SS z) + -f z * φ (PP (SS z)))) ≤ …
    linarith [amgm (f z) (φ z + φ (PP z) - (φ (SS z) + φ (PP (SS z)))) (TT_pos d0 z)]
  --> this : 2 * (((∫ (x : ZZ), f x * φ x) + ∫ (x : ZZ), f x * φ x) + ((∫ (x : ZZ), f x * φ x) + ∫ (x : ZZ), f x * φ x)) ≤ (∫ (x : ZZ), TT d x * f x ^ 2) + 4 * ∫ (z : ZZ), g z * φ z
  linarith

end Tetra
end

/-! ## Between position space and momentum space -/
noncomputable section
namespace Tetra
open Real Set Filter Topology FourierTransform SchwartzMap LineDeriv
open scoped RealInnerProductSpace

/-- The radial inequality for the potential `-lam * exp (-r²)`. -/
def OneD (lam : ℝ) : Prop := ∀ (f f' : ℝ → ℝ) (K : ℝ), (∀ r, HasDerivAt f (f' r) r) → Continuous f' →
  IntegrableOn (fun r => r ^ 2 * f r ^ 2) (Ioi 0) →
  IntLe (fun r => r ^ 2 * f' r ^ 2) K (volume.restrict (Ioi 0)) →
  IntLe (fun r => r ^ 2 * (lam * (exp (-r ^ 2) * f r ^ 2))) K (volume.restrict (Ioi 0))

lemma polar {F : Space → ℝ} (i : Integrable F) :
    (∀ᵐ ω : Metric.sphere (0 : Space) 1 ∂volume.toSphere,
      IntegrableOn (fun r : ℝ => r ^ 2 * F (r • ω.1)) (Ioi 0)) ∧
    HasInt (fun ω : Metric.sphere (0 : Space) 1 => ∫ r in Ioi (0 : ℝ), r ^ 2 * F (r • ω.1))
      (∫ x, F x) volume.toSphere := by
  have mp := (volume : Measure Space).measurePreserving_homeomorphUnitSphereProd
  --> mp : MeasurePreserving (⇑(homeomorphUnitSphereProd Space)) (Measure.comap Subtype.val volume) (volume.toSphere.prod (Measure.volumeIoiPow (Module.finrank ℝ Space - 1)))
  rw [show Module.finrank ℝ Space - 1 = 2 by simp] at mp
  --> mp : MeasurePreserving (⇑(homeomorphUnitSphereProd Space)) (Measure.comap Subtype.val volume) (volume.toSphere.prod (Measure.volumeIoiPow 2))
  let G : Metric.sphere (0 : Space) 1 × Ioi (0 : ℝ) → ℝ := fun z => F (z.2.1 • z.1.1)
  have e : ∀ x, G (homeomorphUnitSphereProd Space x) = F x := fun x => by
    --> x : ↑{0}ᶜ  ⊢ G ((homeomorphUnitSphereProd Space) x) = F ↑x
    have : ‖x.1‖ ≠ 0 := norm_ne_zero_iff.2 x.2
    simp [G, smul_smul, this]
  have ms : MeasurableSet ({0}ᶜ : Set Space) := (measurableSet_singleton _).compl
  have iG := (mp.integrable_comp_emb (Homeomorph.measurableEmbedding _) (g := G)).1 (by
    --> ⊢ Integrable (G ∘ ⇑(homeomorphUnitSphereProd Space)) (Measure.comap Subtype.val volume)
    simp only [Function.comp_def, e]
    --> ⊢ Integrable (fun x => F ↑x) (Measure.comap Subtype.val volume)
    exact (integrableOn_iff_comap_subtypeVal ms).1 i.integrableOn)
  --> iG : Integrable G (volume.toSphere.prod (Measure.volumeIoiPow 2))
  have md : Measurable fun r : Ioi (0 : ℝ) => ENNReal.ofReal (r.1 ^ 2) := by fun_prop
  constructor
  --> ⊢ ∀ᵐ (ω : ↑(Metric.sphere 0 1)) ∂volume.toSphere, IntegrableOn (fun r => r ^ 2 * F (r • ↑ω)) (Ioi 0) volume
  · filter_upwards [iG.prod_right_ae] with ω h
    --> ω : ↑(Metric.sphere 0 1);  h : Integrable (fun y => G (ω, y)) (Measure.volumeIoiPow 2)
    rw [Measure.volumeIoiPow, integrable_withDensity_iff_integrable_smul' md
      (.of_forall fun _ => ENNReal.ofReal_lt_top)] at h
    --> h : Integrable (fun x => (ENNReal.ofReal (↑x ^ 2)).toReal • G (ω, x)) (Measure.comap Subtype.val volume)
    simp only [ENNReal.toReal_ofReal (sq_nonneg _)] at h
    --> h : Integrable (fun x => ↑x ^ 2 • G (ω, x)) (Measure.comap Subtype.val volume)
    exact (integrableOn_iff_comap_subtypeVal measurableSet_Ioi).2 h
  --> ⊢ HasInt (fun ω => ∫ (r : ℝ) in Ioi 0, r ^ 2 * F (r • ↑ω)) (∫ (x : Space), F x) volume.toSphere
  · refine (hasInt iG.integral_prod_left).congr (fun ω => ?_) ?_
    --> ω : ↑(Metric.sphere 0 1)
    --> ⊢ ∫ (y : ↑(Ioi 0)), G (ω, y) ∂Measure.volumeIoiPow 2 = ∫ (r : ℝ) in Ioi 0, r ^ 2 * F (r • ↑ω)
    · rw [Measure.volumeIoiPow, integral_withDensity_eq_integral_toReal_smul md
        (.of_forall fun _ => ENNReal.ofReal_lt_top)]
      --> ⊢ ∫ (x : ↑(Ioi 0)), (ENNReal.ofReal (↑x ^ 2)).toReal • G (ω, x) ∂Measure.comap Subtype.val volume = …
      simp only [ENNReal.toReal_ofReal (sq_nonneg _)]
      --> ⊢ ∫ (x : ↑(Ioi 0)), ↑x ^ 2 • G (ω, x) ∂Measure.comap Subtype.val volume = ∫ (r : ℝ) in Ioi 0, r ^ 2 * F (r • ↑ω)
      exact integral_subtype_comap measurableSet_Ioi fun r : ℝ => r ^ 2 * F (r • ω.1)
    --> ⊢ ∫ (x : ↑(Metric.sphere 0 1)), ∫ (y : ↑(Ioi 0)), G (x, y) ∂Measure.volumeIoiPow 2 ∂volume.toSphere = ∫ (x : Space), F x
    · rw [← integral_prod _ iG, ← mp.integral_comp (Homeomorph.measurableEmbedding _)]
      --> ⊢ ∫ (x : ↑{0}ᶜ), G ((homeomorphUnitSphereProd Space) x) ∂Measure.comap Subtype.val volume = ∫ (x : Space), F x
      simp only [e]
      --> ⊢ ∫ (x : ↑{0}ᶜ), F ↑x ∂Measure.comap Subtype.val volume = ∫ (x : Space), F x
      rw [integral_subtype_comap ms, restrict_compl_singleton]

def grad2 (f : Space → ℝ) (x : Space) : ℝ := ∑ k, fderiv ℝ f x (EuclideanSpace.single k 1) ^ 2

lemma clm_coords (L : Space →L[ℝ] ℝ) (v : Space) :
    L v = ∑ k, v k * L (EuclideanSpace.single k 1) := by
  conv_lhs => rw [← (EuclideanSpace.basisFun (Fin 3) ℝ).sum_repr v]
  simp

lemma pos3 {lam : ℝ} (h : OneD lam) {f : Space → ℝ} (c : ContDiff ℝ 1 f)
    (i : Integrable fun x => f x ^ 2) (j : Integrable (grad2 f)) :
    IntLe (fun x => lam * (ga 1 x * f x ^ 2)) (∫ x, grad2 f x) := by
  have k : Integrable fun x => lam * (ga 1 x * f x ^ 2) :=
    (i.bdd_mul (c := 1) (by fun_prop) (.of_forall fun x => by
      --> x : Space  ⊢ ‖ga 1 x‖ ≤ 1
      rw [Real.norm_of_nonneg (ga_pos _ _).le]; exact ga_le zero_le_one _)).const_mul _
  refine ⟨k, (polar k).2.le_ae (polar j).2.le ?_⟩
  --> ⊢ ∀ᵐ (x : ↑(Metric.sphere 0 1)) ∂volume.toSphere, ∫ (r : ℝ) in Ioi 0, r ^ 2 * (lam * (ga 1 (r • ↑x) * f (r • ↑x) ^ 2)) ≤ ∫ (r : ℝ) in Ioi 0, r ^ 2 * grad2 f (r • ↑x)
  filter_upwards [(polar i).1, (polar j).1] with ω a b
  --> ω : ↑(Metric.sphere 0 1);  a : IntegrableOn (fun r => r ^ 2 * f (r • ↑ω) ^ 2) (Ioi 0) volume
  --> b : IntegrableOn (fun r => r ^ 2 * grad2 f (r • ↑ω)) (Ioi 0) volume
  --> ⊢ ∫ (r : ℝ) in Ioi 0, r ^ 2 * (lam * (ga 1 (r • ↑ω) * f (r • ↑ω) ^ 2)) ≤ ∫ (r : ℝ) in Ioi 0, r ^ 2 * grad2 f (r • ↑ω)
  have n : ‖ω.1‖ = 1 := by simp
  have cf : Continuous fun r : ℝ => fderiv ℝ f (r • ω.1) ω.1 := by
    have := c.continuous_fderiv one_ne_zero; /-> this : Continuous (fderiv ℝ f) -/ fun_prop
  refine ((h _ (fun r : ℝ => fderiv ℝ f (r • ω.1) ω.1) _ (fun r => ?_) cf a
    ((hasInt b).le.mono (Continuous.measurable (by fun_prop)) (fun r => by positivity) (fun r => ?_) le_rfl)).congr
    (fun r => ?_) le_rfl).2
  --> r : ℝ  ⊢ HasDerivAt (fun r => f (r • ↑ω)) ((fderiv ℝ f (r • ↑ω)) ↑ω) r
  · exact ((c.differentiable one_ne_zero _).hasFDerivAt.comp_hasDerivAt r
      ((hasDerivAt_id' r).smul_const ω.1)).congr_deriv (by simp)
  --> r : ℝ  ⊢ r ^ 2 * (fderiv ℝ f (r • ↑ω)) ↑ω ^ 2 ≤ r ^ 2 * grad2 f (r • ↑ω)
  · gcongr _ * ?_
    --> ⊢ (fderiv ℝ f (r • ↑ω)) ↑ω ^ 2 ≤ grad2 f (r • ↑ω)
    grw [clm_coords, Finset.sum_mul_sq_le_sq_mul_sq, Fin.sum_univ_three, ← nsq, n]
    --> ⊢ 1 ^ 2 * ∑ i, (fderiv ℝ f (r • ↑ω)) (EuclideanSpace.single i 1) ^ 2 ≤ grad2 f (r • ↑ω)
    simp [grad2]
  --> r : ℝ
  --> ⊢ r ^ 2 * (lam * (rexp (-r ^ 2) * f (r • ↑ω) ^ 2)) = r ^ 2 * (lam * (ga 1 (r • ↑ω) * f (r • ↑ω) ^ 2))
  · simp [ga, norm_smul]

section
variable {E : Type*} [NormedAddCommGroup E] [InnerProductSpace ℝ E] [FiniteDimensional ℝ E]
  [MeasurableSpace E] [BorelSpace E]

lemma sq_int (ψ : 𝓢(E, ℂ)) : Integrable fun x => ‖ψ x‖ ^ 2 :=
  (memLp_two_iff_integrable_sq_norm ψ.continuous.aestronglyMeasurable).1 (ψ.memLp 2)

lemma cnsq (z : ℂ) : ‖z‖ ^ 2 = z.re ^ 2 + z.im ^ 2 := by
  rw [Complex.sq_norm, Complex.normSq_apply]; ring

lemma fourier_kin (ψ : 𝓢(E, ℂ)) (m : E) : ∃ c, HasInt (fun x => ‖fderiv ℝ ψ x m‖ ^ 2) c ∧
    HasInt (fun p => (2 * π) ^ 2 * ⟪p, m⟫ ^ 2 * ‖𝓕 ψ p‖ ^ 2) c := by
  refine ⟨_, hasInt (sq_int (∂_{m} ψ)), (hasInt (sq_int (𝓕 (∂_{m} ψ)))).congr (fun p => ?_)
    (integral_norm_sq_fourier _)⟩
  --> p : E  ⊢ ‖(𝓕 (∂_{m} ψ)) p‖ ^ 2 = (2 * π) ^ 2 * ⟪p, m⟫ ^ 2 * ‖(𝓕 ψ) p‖ ^ 2
  have : (inner ℝ · m).HasTemperateGrowth := by fun_prop
  simp [fourier_lineDerivOp_eq, this, mul_pow]; /-> ⊢ 2 ^ 2 * π ^ 2 * (⟪p, m⟫ ^ 2 * ‖(𝓕 ψ) p‖ ^ 2) = 2 ^ 2 * π ^ 2 * ⟪p, m⟫ ^ 2 * ‖(𝓕 ψ) p‖ ^ 2 -/ ring

def UU (L : Space → E) (g : E → ℝ) : ℝ := ∫ p, g p * ∫ s, g (p + L s) * ga (1 / 4) s

lemma fourier_shift (ψ : 𝓢(E, ℂ)) (a : E) :
    ∫ p, (starRingEnd ℂ) (𝓕 ψ (p + a)) * 𝓕 ψ p =
      ∫ x, Complex.exp (↑(2 * π * ⟪x, a⟫) * Complex.I) * ↑(‖ψ x‖ ^ 2) := by
  have h : ∀ f g : E → ℂ, Integrable f → Integrable g →
      ∫ p, inner ℂ (𝓕 f p) (g p) = ∫ x, inner ℂ (f x) (𝓕⁻ g x) := fun f g i j => by
    --> f g : E → ℂ;  i : Integrable f volume;  j : Integrable g volume
    --> ⊢ ∫ (p : E), inner ℂ (𝓕 f p) (g p) = ∫ (x : E), inner ℂ (f x) (𝓕⁻ g x)
    simpa using! VectorFourier.integral_sesq_fourierIntegral_eq_neg_flip (innerSL ℂ (E := ℂ))
      (L := innerₗ E) continuous_fourierChar continuous_inner i j
  have := h (fun x => 𝐞 (-⟪x, a⟫) • ψ x) (𝓕 ψ : 𝓢(E, ℂ))
    ((Real.fourierIntegral_convergent_iff a).2 ψ.integrable) (𝓕 ψ).integrable
  --> this : ∫ (p : E), inner ℂ (𝓕 (fun x => 𝐞 (-⟪x, a⟫) • ψ x) p) ((𝓕 ψ) p) = ∫ (x : E), inner ℂ (𝐞 (-⟪x, a⟫) • ψ x) (𝓕⁻ (⇑(𝓕 ψ)) x)
  rw [← fourierInv_coe, FourierTransform.fourierInv_fourier_eq] at this
  --> this : ∫ (p : E), inner ℂ (𝓕 (fun x => 𝐞 (-⟪x, a⟫) • ψ x) p) ((𝓕 ψ) p) = ∫ (x : E), inner ℂ (𝐞 (-⟪x, a⟫) • ψ x) (ψ x)
  refine Eq.trans ?_ (this.trans ?_) <;> congr 1 <;> ext x
  --> x : E
  --> ⊢ (starRingEnd ℂ) ((𝓕 ψ) (x + a)) * (𝓕 ψ) x = inner ℂ (𝓕 (fun x => 𝐞 (-⟪x, a⟫) • ψ x) x) ((𝓕 ψ) x)
  · rw [RCLike.inner_apply']; congr 2
    --> ⊢ (𝓕 ψ) (x + a) = 𝓕 (fun x => 𝐞 (-⟪x, a⟫) • ψ x) x
    simp only [fourier_coe, Real.fourier_eq, inner_add_right, neg_add, AddChar.map_add_eq_mul, mul_smul]
  --> x : E
  --> ⊢ inner ℂ (𝐞 (-⟪x, a⟫) • ψ x) (ψ x) = Complex.exp (↑(2 * π * ⟪x, a⟫) * Complex.I) * ↑(‖ψ x‖ ^ 2)
  · rw [RCLike.inner_apply', Circle.smul_def, Real.fourierChar_apply, smul_eq_mul, map_mul,
      mul_assoc _ _ (ψ x), Complex.conj_mul', ← Complex.exp_conj, map_mul, Complex.conj_ofReal]
    --> ⊢ Complex.exp (↑(2 * π * -⟪x, a⟫) * (starRingEnd ℂ) Complex.I) * ↑‖ψ x‖ ^ 2 = …
    simp

lemma fourier_pot (ψ : 𝓢(E, ℂ)) {L : Space → E} {M : E → Space} (cL : Continuous L)
    (cM : Continuous M) (h : ∀ x s, 2 * π * ⟪x, L s⟫ = ⟪M x, s⟫) :
    UU L (fun p => (𝓕 ψ p).re) + UU L (fun p => (𝓕 ψ p).im) =
      gv (1 / 4) * ∫ x, ga 1 (M x) * ‖ψ x‖ ^ 2 := by
  have g := (gauss (b := 1 / 4) (by norm_num)).1
  --> g : Integrable (ga (1 / 4)) volume
  have sh := fourier_shift ψ
  --> sh : ∀ (a : E), ∫ (p : E), (starRingEnd ℂ) ((𝓕 ψ) (p + a)) * (𝓕 ψ) p = ∫ (x : E), Complex.exp (↑(2 * π * ⟪x, a⟫) * Complex.I) * ↑(‖ψ x‖ ^ 2)
  generalize 𝓕 ψ = F at *
  --> F : 𝓢(E, ℂ);  sh : ∀ (a : E), ∫ (p : E), (starRingEnd ℂ) (F (p + a)) * F p = …
  --> ⊢ ((UU L fun p => (F p).re) + UU L fun p => (F p).im) = gv (1 / 4) * ∫ (x : E), ga 1 (M x) * ‖ψ x‖ ^ 2
  have b := F.norm_le_seminorm ℝ
  --> b : ∀ (x₀ : E), ‖F x₀‖ ≤ (SchwartzMap.seminorm ℝ 0 0) F
  have cF := F.continuous
  --> cF : Continuous[PseudoMetricSpace.toUniformSpace.toTopologicalSpace, _] ⇑F
  have i1 := (F.integrable (μ := volume).re.mul_prod g).bdd_mul (f := fun z => (F (z.1 + L z.2)).re)
    (by fun_prop) (.of_forall fun z => (Complex.abs_re_le_norm _).trans (b _))
  --> i1 : Integrable (fun x => (F (x.1 + L x.2)).re * (RCLike.re (F x.1) * ga (1 / 4) x.2)) (volume.prod volume)
  have i2 := (F.integrable (μ := volume).im.mul_prod g).bdd_mul (f := fun z => (F (z.1 + L z.2)).im)
    (by fun_prop) (.of_forall fun z => (Complex.abs_im_le_norm _).trans (b _))
  --> i2 : Integrable (fun x => (F (x.1 + L x.2)).im * (RCLike.im (F x.1) * ga (1 / 4) x.2)) (volume.prod volume)
  have i3 := (F.integrable (μ := volume).mul_prod (g.ofReal (𝕜 := ℂ))).bdd_mul
    (f := fun z => (starRingEnd ℂ) (F (z.1 + L z.2)))
    (by fun_prop) (.of_forall fun z => (Complex.norm_conj _).le.trans (b _))
  --> i3 : Integrable (fun x => (starRingEnd ℂ) (F (x.1 + L x.2)) * (F x.1 * ↑(ga (1 / 4) x.2))) (volume.prod volume)
  have i4 := ((g.ofReal (𝕜 := ℂ)).mul_prod ((sq_int ψ).ofReal (𝕜 := ℂ))).bdd_mul
    (f := fun z => Complex.exp (↑⟪M z.2, z.1⟫ * Complex.I))
    (by fun_prop) (.of_forall fun z => (Complex.norm_exp_ofReal_mul_I _).le)
  --> i4 : Integrable (fun x => Complex.exp (↑⟪M x.2, x.1⟫ * Complex.I) * (↑(ga (1 / 4) x.1) * ↑(‖ψ x.2‖ ^ 2))) (volume.prod volume)
  have e1 := integral_re i3
  --> e1 : ∫ (x : E × Space), RCLike.re ((starRingEnd ℂ) (F (x.1 + L x.2)) * (F x.1 * ↑(ga (1 / 4) x.2))) ∂volume.prod volume = RCLike.re (∫ (x : E × Space), (starRingEnd ℂ) (F (x.1 + L x.2)) * (F x.1 * ↑(ga (1 / 4) x.2)) ∂volume.prod volume)
  rw [(((hasInt i1).add (hasInt i2)).congr (fun z => by simp) rfl).2, integral_prod _ i1,
    integral_prod _ i2, integral_prod_symm _ i3] at e1
  --> e1 : (∫ (x : E), ∫ (y : Space), (F ((x, y).1 + L (x, y).2)).re * (RCLike.re (F (x, y).1) * ga (1 / 4) (x, y).2) ∂volume) + ∫ (x : E), ∫ (y : Space), (F ((x, y).1 + L (x, y).2)).im * (RCLike.im (F (x, y).1) * ga (1 / 4) (x, y).2) ∂volume = RCLike.re (∫ (y : Space), ∫ (x : E), (starRingEnd ℂ) (F ((x, y).1 + L (x, y).2)) * (F (x, y).1 * ↑(ga (1 / 4) (x, y).2)) ∂volume)
  refine Eq.trans ?_ (e1.trans ?_)
  --> ⊢ … = (∫ (x : E), ∫ (y : Space), (F ((x, y).1 + L (x, y).2)).re * (RCLike.re (F (x, y).1) * ga (1 / 4) (x, y).2) ∂volume) + ∫ (x : E), ∫ (y : Space), (F ((x, y).1 + L (x, y).2)).im * (RCLike.im (F (x, y).1) * ga (1 / 4) (x, y).2) ∂volume
  · simp only [UU, ← integral_const_mul, mul_left_comm, RCLike.re_to_complex, RCLike.im_to_complex]
  --> ⊢ RCLike.re (∫ (y : Space), ∫ (x : E), (starRingEnd ℂ) (F ((x, y).1 + L (x, y).2)) * (F (x, y).1 * ↑(ga (1 / 4) (x, y).2)) ∂volume) = …
  refine (congrArg Complex.re ?_).trans (Complex.ofReal_re _)
  --> ⊢ ∫ (y : Space), … ∂volume = ↑(gv (1 / 4) * ∫ (x : E), ga 1 (M x) * ‖ψ x‖ ^ 2)
  refine Eq.trans ?_ (((integral_prod _ i4).symm.trans (integral_prod_symm _ i4)).trans ?_)
  --> ⊢ … = ∫ (x : Space), ∫ (y : E), Complex.exp (↑⟪M (x, y).2, (x, y).1⟫ * Complex.I) * (↑(ga (1 / 4) (x, y).1) * ↑(‖ψ (x, y).2‖ ^ 2)) ∂volume
  · congr 1; ext s
    --> s : Space
    --> ⊢ ∫ (x : E), (starRingEnd ℂ) (F ((x, s).1 + L (x, s).2)) * (F (x, s).1 * ↑(ga (1 / 4) (x, s).2)) = ∫ (y : E), Complex.exp (↑⟪M (s, y).2, (s, y).1⟫ * Complex.I) * (↑(ga (1 / 4) (s, y).1) * ↑(‖ψ (s, y).2‖ ^ 2))
    simp only [← mul_assoc]
    --> ⊢ ∫ (x : E), (starRingEnd ℂ) (F (x + L s)) * F x * ↑(ga (1 / 4) s) = ∫ (y : E), Complex.exp (↑⟪M y, s⟫ * Complex.I) * ↑(ga (1 / 4) s) * ↑(‖ψ y‖ ^ 2)
    rw [integral_mul_const, sh, ← integral_mul_const]
    --> ⊢ ∫ (a : E), Complex.exp (↑(2 * π * ⟪a, L s⟫) * Complex.I) * ↑(‖ψ a‖ ^ 2) * ↑(ga (1 / 4) s) = …
    simp only [h]; congr 1; ext x; /-> x : E  ⊢ Complex.exp (↑⟪M x, s⟫ * Complex.I) * ↑(‖ψ x‖ ^ 2) * ↑(ga (1 / 4) s) = Complex.exp (↑⟪M x, s⟫ * Complex.I) * ↑(ga (1 / 4) s) * ↑(‖ψ x‖ ^ 2) -/ exact mul_right_comm _ _ _
  --> ⊢ ∫ (y : E), ∫ (x : Space), Complex.exp (↑⟪M (x, y).2, (x, y).1⟫ * Complex.I) * (↑(ga (1 / 4) (x, y).1) * ↑(‖ψ (x, y).2‖ ^ 2)) ∂volume = …
  rw [← integral_const_mul, ← integral_complex_ofReal]
  --> ⊢ … = ∫ (x : E), ↑(gv (1 / 4) * (ga 1 (M x) * ‖ψ x‖ ^ 2))
  congr 1; ext x
  --> x : E
  --> ⊢ ∫ (x_1 : Space), Complex.exp (↑⟪M (x_1, x).2, (x_1, x).1⟫ * Complex.I) * (↑(ga (1 / 4) (x_1, x).1) * ↑(‖ψ (x_1, x).2‖ ^ 2)) ∂volume = …
  simp only [← mul_assoc]
  --> ⊢ ∫ (x_1 : Space), Complex.exp (↑⟪M x, x_1⟫ * Complex.I) * ↑(ga (1 / 4) x_1) * ↑(‖ψ x‖ ^ 2) ∂volume = ↑(gv (1 / 4) * ga 1 (M x) * ‖ψ x‖ ^ 2)
  rw [integral_mul_const, Complex.ofReal_mul]
  --> ⊢ (∫ (a : Space), Complex.exp (↑⟪M x, a⟫ * Complex.I) * ↑(ga (1 / 4) a) ∂volume) * ↑(‖ψ x‖ ^ 2) = ↑(gv (1 / 4) * ga 1 (M x)) * ↑(‖ψ x‖ ^ 2)
  congr 1
  --> ⊢ ∫ (a : Space), Complex.exp (↑⟪M x, a⟫ * Complex.I) * ↑(ga (1 / 4) a) ∂volume = ↑(gv (1 / 4) * ga 1 (M x))
  have G := fun c => GaussianFourier.integral_cexp_neg_mul_sq_norm_add (b := 1 / 4) (by norm_num) c (M x)
  --> G : ∀ (c : ℂ), ∫ (v : Space), Complex.exp (-(1 / 4) * ↑‖v‖ ^ 2 + c * ↑⟪M x, v⟫) = (↑π / (1 / 4)) ^ (↑(Module.finrank ℝ Space) / 2) * Complex.exp (c ^ 2 * ↑‖M x‖ ^ 2 / (4 * (1 / 4)))
  refine Eq.trans ?_ ((G Complex.I).trans ?_)
  --> ⊢ … = ∫ (v : Space), Complex.exp (-(1 / 4) * ↑‖v‖ ^ 2 + Complex.I * ↑⟪M x, v⟫)
  · congr 1; ext s; /-> s : Space  ⊢ Complex.exp (↑⟪M x, s⟫ * Complex.I) * ↑(ga (1 / 4) s) = Complex.exp (-(1 / 4) * ↑‖s‖ ^ 2 + Complex.I * ↑⟪M x, s⟫) -/ simp [ga, Complex.exp_add, mul_comm]
  --> ⊢ (↑π / (1 / 4)) ^ (↑(Module.finrank ℝ Space) / 2) * Complex.exp (Complex.I ^ 2 * ↑‖M x‖ ^ 2 / (4 * (1 / 4))) = ↑(gv (1 / 4) * ga 1 (M x))
  rw [Complex.ofReal_mul, ← (gauss (by norm_num)).2, ← integral_complex_ofReal]
  --> ⊢ … = (∫ (x : Space), ↑(ga (1 / 4) x) ∂volume) * ↑(ga 1 (M x))
  congr 1
  --> ⊢ (↑π / (1 / 4)) ^ (↑(Module.finrank ℝ Space) / 2) = ∫ (x : Space), ↑(ga (1 / 4) x) ∂volume
  · simpa [ga] using (G 0).symm
  --> ⊢ Complex.exp (Complex.I ^ 2 * ↑‖M x‖ ^ 2 / (4 * (1 / 4))) = ↑(ga 1 (M x))
  · simp [ga]
end

lemma conv_shift (w : ℝ) (g : Space → ℝ) (k : Space) :
    conv w g k = w * ∫ s, g (k + s) * ga (1 / 4) s := by
  rw [conv, ← integral_add_left_eq_self _ k, ← integral_const_mul]
  --> ⊢ ∫ (x : Space), g (k + x) * (w * ga (1 / 4) (k - (k + x))) ∂volume = ∫ (a : Space), w * (g (k + a) * ga (1 / 4) a)
  simp only [sub_add_cancel_left, ga_neg, mul_left_comm]

lemma tb_gen {lam : ℝ} {g : Space → ℝ} (g1 : ContDiff ℝ (⊤ : ℕ∞) g) (g2 : HasCompactSupport g)
    (h : ∀ f : Space → ℝ, ContDiff ℝ (⊤ : ℕ∞) f → ((∀ x, g (-x) = -g x) → ∀ x, f (-x) = -f x) →
      Integrable (fun x => f x ^ 2) → Integrable (grad2 f) →
      IntLe (fun x => lam * (ga 1 x * f x ^ 2)) (∫ x, grad2 f x)) :
    ∫ k, g k * conv (lam / gv (1 / 4)) g k ≤ ∫ k, ‖k‖ ^ 2 * g k ^ 2 := by
  have p0 : (2 * π) ≠ 0 := by positivity
  obtain ⟨ψ, hψ⟩ : ∃ ψ : 𝓢(Space, ℂ), ∀ p, 𝓕 ψ p = g ((2 * π) • p) :=
    ⟨𝓕⁻ (((g2.comp_smul p0).comp_left Complex.ofReal_zero).toSchwartzMap
      (Complex.ofRealCLM.contDiff.comp (g1.comp (contDiff_const_smul _)))), fun p => by
      --> p : Space  ⊢ (𝓕 (𝓕⁻ (⋯.toSchwartzMap ⋯))) p = ↑(g ((2 * π) • p))
      rw [FourierTransform.fourier_fourierInv_eq]; /-> ⊢ (⋯.toSchwartzMap ⋯) p = ↑(g ((2 * π) • p)) -/ rfl⟩
  have od : (∀ x, g (-x) = -g x) → ∀ x, ψ (-x) = -ψ x := fun o => by
    --> o : ∀ (x : Space), g (-x) = -g x  ⊢ ∀ (x : Space), ψ (-x) = -ψ x
    let R := compCLMOfContinuousLinearEquiv ℂ (LinearIsometryEquiv.neg ℝ (E := Space)).toContinuousLinearEquiv ψ
    have e : 𝓕 R = 𝓕 (-ψ) := SchwartzMap.ext fun p => by
      --> p : Space  ⊢ (𝓕 R) p = (𝓕 (-ψ)) p
      have : 𝓕 R p = 𝓕 ψ (-p) := Real.fourier_comp_linearIsometry (LinearIsometryEquiv.neg ℝ) ψ p
      simp [this, hψ, o]
    have e := congrArg (fun f : 𝓢(Space, ℂ) => 𝓕⁻ f) e
    --> e : 𝓕⁻ (𝓕 R) = 𝓕⁻ (𝓕 (-ψ))
    simp only [FourierTransform.fourierInv_fourier_eq] at e
    --> e : R = -ψ
    exact DFunLike.congr_fun e
  have P := fourier_pot ψ (L := fun s => (2 * π)⁻¹ • s) (M := fun x => x) (by fun_prop) (by fun_prop)
    (fun x s => by rw [real_inner_smul_right]; /-> x s : Space  ⊢ 2 * π * ((2 * π)⁻¹ * ⟪x, s⟫) = ⟪x, s⟫ -/ field_simp)
  --> P : ((UU (fun s => (2 * π)⁻¹ • s) fun p => ((𝓕 ψ) p).re) + UU (fun s => (2 * π)⁻¹ • s) fun p => ((𝓕 ψ) p).im) = gv (1 / 4) * ∫ (x : Space), ga 1 x * ‖ψ x‖ ^ 2
  simp only [UU, hψ, Complex.ofReal_re, Complex.ofReal_im, zero_mul, integral_zero, add_zero,
    smul_add, smul_inv_smul₀ p0] at P
  --> P : ∫ (p : Space), g ((2 * π) • p) * ∫ (s : Space), g ((2 * π) • p + s) * ga (1 / 4) s = …
  choose c c1 c2 using fun k : Fin 3 => fourier_kin ψ (EuclideanSpace.single k 1)
  --> c : Fin 3 → ℝ
  --> c1 : ∀ (k : Fin 3), HasInt (fun x => ‖(fderiv ℝ (⇑ψ) x) (EuclideanSpace.single k 1)‖ ^ 2) (c k) volume
  --> c2 : ∀ (k : Fin 3), HasInt (fun p => (2 * π) ^ 2 * ⟪p, EuclideanSpace.single k 1⟫ ^ 2 * ‖(𝓕 ψ) p‖ ^ 2) (c k) volume
  have K1 := HasInt.sum Finset.univ fun k _ => c1 k
  --> K1 : HasInt (fun x => ∑ i, ‖(fderiv ℝ (⇑ψ) x) (EuclideanSpace.single i 1)‖ ^ 2) (∑ i, c i) volume
  have K2 := (HasInt.sum Finset.univ fun k _ => c2 k).congr
    (g := fun p => ‖(2 * π) • p‖ ^ 2 * g ((2 * π) • p) ^ 2) (fun p => by
      --> p : Space
      --> ⊢ ∑ i, (2 * π) ^ 2 * ⟪p, EuclideanSpace.single i 1⟫ ^ 2 * ‖(𝓕 ψ) p‖ ^ 2 = ‖(2 * π) • p‖ ^ 2 * g ((2 * π) • p) ^ 2
      rw [nsq]; simp [hψ, Fin.sum_univ_three, EuclideanSpace.inner_single_right]; ring) rfl
  --> K2 : HasInt (fun p => ‖(2 * π) • p‖ ^ 2 * g ((2 * π) • p) ^ 2) (∑ i, c i) volume
  have dl : ∀ (l : ℂ →L[ℝ] ℝ) x, grad2 (fun x => l (ψ x)) x =
      ∑ k, l (fderiv ℝ ψ x (EuclideanSpace.single k 1)) ^ 2 := fun l x => by
    --> l : ℂ →L[ℝ] ℝ;  x : Space
    --> ⊢ grad2 (fun x => l (ψ x)) x = ∑ k, l ((fderiv ℝ (⇑ψ) x) (EuclideanSpace.single k 1)) ^ 2
    rw [grad2, ← Function.comp_def l, (l.hasFDerivAt.comp x (ψ.hasFDerivAt x)).fderiv]; /-> ⊢ ∑ k, (l ∘SL fderiv ℝ (⇑ψ) x) (EuclideanSpace.single k 1) ^ 2 = … -/ rfl
  have part : ∀ l : ℂ →L[ℝ] ℝ, (∀ z, l z ^ 2 ≤ ‖z‖ ^ 2) → ∃ K, HasInt (grad2 fun x => l (ψ x)) K ∧
      IntLe (fun x => lam * (ga 1 x * l (ψ x) ^ 2)) K := fun l hl => by
    --> l : ℂ →L[ℝ] ℝ;  hl : ∀ (z : ℂ), l z ^ 2 ≤ ‖z‖ ^ 2
    --> ⊢ ∃ K, HasInt (grad2 fun x => l (ψ x)) K volume ∧ IntLe (fun x => lam * (ga 1 x * l (ψ x) ^ 2)) K volume
    have cd : ContDiff ℝ 1 fun x => l (ψ x) := l.contDiff.comp (ψ.smooth 1)
    have := cd.continuous_fderiv one_ne_zero
    --> this : Continuous (fderiv ℝ fun x => l (ψ x))
    have := ψ.continuous
    --> this : Continuous ⇑ψ
    have j := (K1.le.mono (g := grad2 fun x => l (ψ x)) (by unfold grad2; /-> ⊢ Measurable fun x => ∑ k, (fderiv ℝ (fun x => l (ψ x)) x) (EuclideanSpace.single k 1) ^ 2 -/ fun_prop)
      (fun x => by unfold grad2; positivity) (fun x => by
        --> x : Space  ⊢ grad2 (fun x => l (ψ x)) x ≤ ∑ i, ‖(fderiv ℝ (⇑ψ) x) (EuclideanSpace.single i 1)‖ ^ 2
        rw [dl]; exact Finset.sum_le_sum fun _ _ => hl _) le_rfl).1
    --> j : Integrable (grad2 fun x => l (ψ x)) volume
    exact ⟨_, hasInt j, h _ (l.contDiff.fun_comp (ψ.smooth ⊤)) (fun o x => by rw [od o, map_neg])
      ((hasInt (sq_int ψ)).le.mono (by fun_prop)
      (fun _ => sq_nonneg _) (fun _ => hl _) le_rfl).1 j⟩
  obtain ⟨a, a1, a2⟩ := part Complex.reCLM fun z => by simp [cnsq, sq_nonneg]
  --> a : ℝ;  a1 : HasInt (grad2 fun x => Complex.reCLM (ψ x)) a volume
  --> a2 : IntLe (fun x => lam * (ga 1 x * Complex.reCLM (ψ x) ^ 2)) a volume
  obtain ⟨b, b1, b2⟩ := part Complex.imCLM fun z => by simp [cnsq, sq_nonneg]
  --> b : ℝ;  b1 : HasInt (grad2 fun x => Complex.imCLM (ψ x)) b volume
  --> b2 : IntLe (fun x => lam * (ga 1 x * Complex.imCLM (ψ x) ^ 2)) b volume
  have l1 := (a1.add b1).le_of K1.le fun x => by
    --> x : Space
    --> ⊢ grad2 (fun x => Complex.reCLM (ψ x)) x + grad2 (fun x => Complex.imCLM (ψ x)) x ≤ ∑ i, ‖(fderiv ℝ (⇑ψ) x) (EuclideanSpace.single i 1)‖ ^ 2
    rw [dl, dl]; /-> ⊢ ∑ k, Complex.reCLM ((fderiv ℝ (⇑ψ) x) (EuclideanSpace.single k 1)) ^ 2 + ∑ k, Complex.imCLM ((fderiv ℝ (⇑ψ) x) (EuclideanSpace.single k 1)) ^ 2 ≤ … -/ simp [cnsq, Finset.sum_add_distrib]
  --> l1 : a + b ≤ ∑ i, c i
  have l2 := ((a2.add b2).congr (g := fun x => lam * (ga 1 x * ‖ψ x‖ ^ 2))
    (fun x => by simp [cnsq]; ring) l1).2
  --> l2 : ∫ (x : Space), lam * (ga 1 x * ‖ψ x‖ ^ 2) ∂volume ≤ ∑ i, c i
  rw [integral_const_mul, ← K2.2] at l2
  --> l2 : lam * ∫ (a : Space), ga 1 a * ‖ψ a‖ ^ 2 ∂volume ≤ ∫ (x : Space), ‖(2 * π) • x‖ ^ 2 * g ((2 * π) • x) ^ 2 ∂volume
  rw [Measure.integral_comp_smul volume (fun k : Space => ‖k‖ ^ 2 * g k ^ 2), smul_eq_mul] at l2
  --> l2 : … ≤ |((2 * π) ^ Module.finrank ℝ Space)⁻¹| * ∫ (x : Space), ‖x‖ ^ 2 * g x ^ 2
  rw [Measure.integral_comp_smul volume (fun k => g k * ∫ s, g (k + s) * ga (1 / 4) s),
    smul_eq_mul] at P
  --> P : |((2 * π) ^ Module.finrank ℝ Space)⁻¹| * ∫ (x : Space), g x * ∫ (s : Space), g (x + s) * ga (1 / 4) s = …
  simp only [conv_shift, mul_left_comm (g _) (lam / _)]
  --> ⊢ ∫ (k : Space), lam / gv (1 / 4) * (g k * ∫ (s : Space), g (k + s) * ga (1 / 4) s) ≤ ∫ (k : Space), ‖k‖ ^ 2 * g k ^ 2
  rw [integral_const_mul]
  --> ⊢ lam / gv (1 / 4) * ∫ (a : Space), g a * ∫ (s : Space), g (a + s) * ga (1 / 4) s ≤ ∫ (k : Space), ‖k‖ ^ 2 * g k ^ 2
  refine le_of_mul_le_mul_left (le_trans (le_of_eq ?_) l2) (by positivity)
  --> ⊢ |((2 * π) ^ Module.finrank ℝ Space)⁻¹| * (lam / gv (1 / 4) * …) = lam * ∫ (a : Space), ga 1 a * ‖ψ a‖ ^ 2 ∂volume
  have := gv_pos (b := 1 / 4) (by norm_num)
  --> this : 0 < gv (1 / 4)
  rw [mul_left_comm, P]; /-> ⊢ lam / gv (1 / 4) * (gv (1 / 4) * ∫ (x : Space), ga 1 x * ‖ψ x‖ ^ 2) = … -/ field_simp

lemma tb_of {lam : ℝ} (h : OneD lam) : TB (lam / gv (1 / 4)) := fun _ g1 g2 =>
  tb_gen g1 g2 fun _ c _ => pos3 h (c.of_le (by simp))

abbrev E4 := PiLp 2 fun _ : Fin 4 => Space
instance : ContinuousSMul ℝ E4 := IsBoundedSMul.continuousSMul

def sw (i j : Fin 4) : E4 ≃ₗᵢ[ℝ] E4 := LinearIsometryEquiv.piLpCongrLeft 2 ℝ Space (Equiv.swap i j)
lemma sw_apply (i j : Fin 4) (x : E4) : sw i j x = WithLp.toLp 2 (x.ofLp ∘ Equiv.swap i j) := rfl

def mom : (Space × ZZ) ≃ₗ[ℝ] E4 where
  toFun z := WithLp.toLp 2 ![z.1 - z.2.2 - (1 / 2 : ℝ) • (z.2.1.2 + z.2.1.1),
    z.1 + z.2.2 - (1 / 2 : ℝ) • (z.2.1.2 + z.2.1.1), z.1 + (3 / 2 : ℝ) • z.2.1.1,
    z.1 + z.2.1.2 - (1 / 2 : ℝ) • z.2.1.1]
  invFun p := ((1 / 4 : ℝ) • (p 0 + p 1 + p 2 + p 3), ((1 / 6 : ℝ) • ((3 : ℝ) • p 2 - p 0 - p 1 - p 3),
    (1 / 3 : ℝ) • ((2 : ℝ) • p 3 - p 0 - p 1)), (1 / 2 : ℝ) • (p 1 - p 0))
  map_add' a b := PiLp.ext fun i => by fin_cases i <;> simp <;> module
  map_smul' a b := PiLp.ext fun i => by fin_cases i <;> simp <;> module
  left_inv z := by simp [Prod.ext_iff]; (repeat' apply And.intro) <;> module
  right_inv p := PiLp.ext fun i => by fin_cases i <;> simp <;> module

lemma four_mom (bud : Budget) (sc : SchurOK) {w c C : ℝ} (w1 : 0.06025 ≤ w) (w2 : w ≤ 0.06026)
    (tb : TB w) (c0 : c ≠ 0) {f : E4 → ℝ} (m : Continuous f) (b : ∀ z, |f z| ≤ C) (i : Integrable f)
    (iT : Integrable fun p => ‖p‖ ^ 2 / (2 * c ^ 2) * f p ^ 2) (h1 : ∀ p, f (sw 0 2 p) = -f p)
    (h2 : ∀ p, f (sw 1 3 p) = -f p) :
    4 * w * UU (fun s => c • mom (0, 0, s)) (fun p => (f p + f (sw 1 0 p)) / 2) ≤
      ∫ p, ‖p‖ ^ 2 / (2 * c ^ 2) * f p ^ 2 := by
  have : (volume : Measure (Space × ZZ)).IsAddHaarMeasure := Measure.prod.instIsAddHaarMeasure _ _
  have cm : Continuous mom := mom.toLinearMap.continuous_of_finiteDimensional
  obtain ⟨J, J0, hJ⟩ := haar_change volume volume (mom.trans (LinearEquiv.smulOfNeZero ℝ E4 c c0))
  --> J : ℝ;  J0 : 0 < J
  --> hJ : ∀ (f : E4 → ℝ), ∫ (x : Space × ZZ), f ((mom ≪≫ₗ LinearEquiv.smulOfNeZero ℝ E4 c c0) x) = J * ∫ (y : E4), f y ∧ (Integrable (fun x => f ((mom ≪≫ₗ LinearEquiv.smulOfNeZero ℝ E4 c c0) x)) volume ↔ Integrable f volume)
  simp only [LinearEquiv.trans_apply, LinearEquiv.smulOfNeZero_apply] at hJ
  --> hJ : ∀ (f : E4 → ℝ), ∫ (x : Space × ZZ), f (c • mom x) = J * ∫ (y : E4), f y ∧ (Integrable (fun x => f (c • mom x)) volume ↔ Integrable f volume)
  set g : E4 → ℝ := fun p => (f p + f (sw 1 0 p)) / 2 with hg
  --> ⊢ 4 * w * UU (fun s => c • mom (0, 0, s)) g ≤ ∫ (p : E4), ‖p‖ ^ 2 / (2 * c ^ 2) * f p ^ 2
  have mg : Continuous g := by fun_prop
  have bg : ∀ p, |g p| ≤ C := fun p => by
    --> p : E4  ⊢ |g p| ≤ C
    have := abs_le.1 (b p); have := abs_le.1 (b (sw 1 0 p))
    --> this✝ : -C ≤ f p ∧ f p ≤ C;  this : -C ≤ f ((sw 1 0) p) ∧ f ((sw 1 0) p) ≤ C
    simp only [g, abs_le]; /-> ⊢ -C ≤ (f p + f ((sw 1 0) p)) / 2 ∧ (f p + f ((sw 1 0) p)) / 2 ≤ C -/ constructor <;> linarith
  have ig : Integrable g := ((hasInt i).add ((hasInt i).comp (sw 1 0).measurePreserving)).1.div_const 2
  have iU : Integrable fun p => g p * ∫ s, g (p + c • mom (0, 0, s)) * ga (1 / 4) s := by
    have h := (gauss (b := 1 / 4) (by norm_num)).mul C
    --> h : HasInt (fun x => C * ga (1 / 4) x) (C * gv (1 / 4)) volume
    refine ig.mul_bdd (Continuous.stronglyMeasurable (f := fun x : E4 × Space =>
      g (x.1 + c • mom (0, 0, x.2)) * ga (1 / 4) x.2) (by fun_prop)).integral_prod_right'.aestronglyMeasurable
      (.of_forall fun p => norm_integral_le_of_norm_le h.1 (.of_forall fun k => ?_))
    --> p : E4;  k : Space  ⊢ ‖g (p + c • mom (0, 0, k)) * ga (1 / 4) k‖ ≤ C * ga (1 / 4) k
    have := ga_pos (1 / 4) k
    --> this : 0 < ga (1 / 4) k
    rw [norm_mul, Real.norm_of_nonneg this.le]; /-> ⊢ ‖g (p + c • mom (0, 0, k))‖ * ga (1 / 4) k ≤ C * ga (1 / 4) k -/ exact mul_le_mul_of_nonneg_right (bg _) this.le
  refine le_of_mul_le_mul_left ?_ J0
  --> ⊢ J * (4 * w * UU (fun s => c • mom (0, 0, s)) g) ≤ J * ∫ (p : E4), ‖p‖ ^ 2 / (2 * c ^ 2) * f p ^ 2
  rw [mul_left_comm, UU, ← (hJ _).1, ← (hJ _).1]
  --> ⊢ 4 * w * ∫ (x : Space × ZZ), g (c • mom x) * ∫ (s : Space), g (c • mom x + c • mom (0, 0, s)) * ga (1 / 4) s ≤ ∫ (x : Space × ZZ), ‖c • mom x‖ ^ 2 / (2 * c ^ 2) * f (c • mom x) ^ 2
  rw [← (hJ _).2] at i ig iU iT
  --> i : Integrable (fun x => f (c • mom x)) volume
  --> iT : Integrable (fun x => ‖c • mom x‖ ^ 2 / (2 * c ^ 2) * f (c • mom x) ^ 2) volume
  --> ig : Integrable (fun x => g (c • mom x)) volume
  --> iU : Integrable (fun x => g (c • mom x) * ∫ (s : Space), g (c • mom x + c • mom (0, 0, s)) * ga (1 / 4) s) volume
  rw [Measure.volume_eq_prod, integral_prod _ iU, integral_prod _ iT]
  --> ⊢ 4 * w * ∫ (x : Space) (y : ZZ), g (c • mom (x, y)) * ∫ (s : Space), g (c • mom (x, y) + c • mom (0, 0, s)) * ga (1 / 4) s ≤ ∫ (x : Space) (y : ZZ), ‖c • mom (x, y)‖ ^ 2 / (2 * c ^ 2) * f (c • mom (x, y)) ^ 2
  refine ((hasInt iU.integral_prod_left).mul _).le_ae (hasInt iT.integral_prod_left).le ?_
  --> ⊢ ∀ᵐ (x : Space), 4 * w * ∫ (y : ZZ), … ≤ ∫ (y : ZZ), …
  filter_upwards [ae_ne0, i.prod_right_ae, ig.prod_right_ae, iT.prod_right_ae] with K K0 j jg jT
  --> K : Space;  K0 : 0 < ‖K‖;  j : Integrable (fun y => f (c • mom (K, y))) volume
  --> jg : Integrable (fun y => g (c • mom (K, y))) volume
  --> jT : Integrable (fun y => ‖c • mom (K, y)‖ ^ 2 / (2 * c ^ 2) * f (c • mom (K, y)) ^ 2) volume
  --> ⊢ 4 * w * ∫ (y : ZZ), g (c • mom (K, y)) * ∫ (s : Space), g (c • mom (K, y) + c • mom (0, 0, s)) * ga (1 / 4) s ≤ ∫ (y : ZZ), ‖c • mom (K, y)‖ ^ 2 / (2 * c ^ 2) * f (c • mom (K, y)) ^ 2
  have eT : ∀ z, ‖c • mom (K, z)‖ ^ 2 / (2 * c ^ 2) = TT (4 * ‖K‖ ^ 2) z := fun z => by
    --> z : ZZ  ⊢ ‖c • mom (K, z)‖ ^ 2 / (2 * c ^ 2) = TT (4 * ‖K‖ ^ 2) z
    rw [norm_smul, mul_pow, Real.norm_eq_abs, sq_abs, PiLp.norm_sq_eq_of_L2, Fin.sum_univ_four,
      div_eq_iff (by positivity)]
    --> ⊢ c ^ 2 * (‖(mom (K, z)).ofLp 0‖ ^ 2 + ‖(mom (K, z)).ofLp 1‖ ^ 2 + ‖(mom (K, z)).ofLp 2‖ ^ 2 + ‖(mom (K, z)).ofLp 3‖ ^ 2) = TT (4 * ‖K‖ ^ 2) z * (2 * c ^ 2)
    simp only [mom, LinearEquiv.coe_mk, LinearMap.coe_mk, AddHom.coe_mk, Matrix.cons_val, TT, Ey]
    --> ⊢ c ^ 2 * (‖K - z.2 - (1 / 2) • (z.1.2 + z.1.1)‖ ^ 2 + ‖K + z.2 - (1 / 2) • (z.1.2 + z.1.1)‖ ^ 2 + ‖K + (3 / 2) • z.1.1‖ ^ 2 + ‖K + z.1.2 - (1 / 2) • z.1.1‖ ^ 2) = (‖z.2‖ ^ 2 + (3 / 4 * ‖z.1.2‖ ^ 2 + (3 / 2 * ‖z.1.1‖ ^ 2 + 4 * ‖K‖ ^ 2 / 2))) * (2 * c ^ 2)
    coords; ring
  have e1 : ∀ z, mom (K, SS z) = sw 1 3 (mom (K, z)) := fun z => PiLp.ext fun i => by
    --> z : ZZ;  i : Fin 4  ⊢ (mom (K, SS z)).ofLp i = ((sw 1 3) (mom (K, z))).ofLp i
    fin_cases i <;> simp [sw_apply, mom, SS, Equiv.swap_apply_def] <;> module
  have e2 : ∀ z, mom (K, PP z) = sw 0 2 (sw 1 3 (mom (K, z))) := fun z => PiLp.ext fun i => by
    --> z : ZZ;  i : Fin 4  ⊢ (mom (K, PP z)).ofLp i = ((sw 0 2) ((sw 1 3) (mom (K, z)))).ofLp i
    fin_cases i <;> simp [sw_apply, mom, PP, Equiv.swap_apply_def] <;> module
  have e3 : ∀ y k, mom (K, y, -k) = sw 1 0 (mom (K, y, k)) := fun y k => PiLp.ext fun i => by
    --> y : YY;  k : Space;  i : Fin 4  ⊢ (mom (K, y, -k)).ofLp i = ((sw 1 0) (mom (K, y, k))).ofLp i
    fin_cases i <;> simp [sw_apply, mom, Equiv.swap_apply_def] <;> module
  simp only [eT] at jT ⊢
  --> jT : Integrable (fun y => TT (4 * ‖K‖ ^ 2) y * f (c • mom (K, y)) ^ 2) volume
  --> ⊢ … ≤ ∫ (y : ZZ), TT (4 * ‖K‖ ^ 2) y * f (c • mom (K, y)) ^ 2
  refine le_trans (le_of_eq ?_) (core bud sc w1 w2 tb (d := 4 * ‖K‖ ^ 2) (by positivity)
    (Continuous.measurable (by fun_prop)) (fun _ => bg _) jg (fun y k => by simp only [g, e3, map_smul])
    (Continuous.measurable (by fun_prop)) j jT (fun z => by rw [e1, ← map_smul, h2])
    (fun z => by rw [e2, ← map_smul, h1, ← map_smul, h2, neg_neg]))
  --> ⊢ … = 4 * ∫ (z : ZZ), g (c • mom (K, z)) * conv w (fun k => g (c • mom (K, z.1, k))) z.2
  rw [mul_assoc, ← integral_const_mul]
  --> ⊢ 4 * ∫ (a : ZZ), w * (g (c • mom (K, a)) * ∫ (s : Space), g (c • mom (K, a) + c • mom (0, 0, s)) * ga (1 / 4) s) = …
  congr 2; ext ⟨y, k⟩
  --> y : YY;  k : Space
  --> ⊢ w * (g (c • mom (K, y, k)) * ∫ (s : Space), g (c • mom (K, y, k) + c • mom (0, 0, s)) * ga (1 / 4) s) = g (c • mom (K, y, k)) * conv w (fun k_1 => g (c • mom (K, (y, k).1, k_1))) (y, k).2
  simp only [conv_shift, ← smul_add, ← map_add, Prod.mk_add_mk, add_zero]; /-> ⊢ w * (g (c • mom (K, y, k)) * ∫ (s : Space), g (c • mom (K, y, k + s)) * ga (1 / 4) s) = g (c • mom (K, y, k)) * (w * ∫ (s : Space), g (c • mom (K, y, k + s)) * ga (1 / 4) s) -/ ring

lemma four_schwartz (bud : Budget) (sc : SchurOK) {w : ℝ} (w1 : 0.06025 ≤ w) (w2 : w ≤ 0.06026)
    (tb : TB w) (ψ : 𝓢(E4, ℂ)) (h1 : ∀ p, ψ (sw 0 2 p) = -ψ p) (h2 : ∀ p, ψ (sw 1 3 p) = -ψ p) :
    4 * w * (gv (1 / 4) * ∫ x : E4, ga 1 ((5 / 9 : ℝ) • (x 1 - x 0)) * ‖(ψ x + ψ (sw 1 0 x)) / 2‖ ^ 2) ≤
      81 / 50 * ∫ x, ∑ i, ∑ k, ‖fderiv ℝ ψ x (WithLp.toLp 2 (Pi.single i (EuclideanSpace.single k 1)))‖ ^ 2 := by
  let R := fun i j => compCLMOfContinuousLinearEquiv ℂ (sw i j).toContinuousLinearEquiv ψ
  have hR : ∀ i j p, 𝓕 (R i j) p = 𝓕 ψ (sw i j p) := fun i j p =>
    Real.fourier_comp_linearIsometry (sw i j) ψ p
  have an : ∀ i j, (∀ p, ψ (sw i j p) = -ψ p) → ∀ p, 𝓕 ψ (sw i j p) = -𝓕 ψ p := fun i j h p => by
    --> i j : Fin 4;  h : ∀ (p : E4), ψ ((sw i j) p) = -ψ p;  p : E4  ⊢ (𝓕 ψ) ((sw i j) p) = -(𝓕 ψ) p
    rw [← hR, show R i j = -ψ from SchwartzMap.ext h, FourierTransform.fourier_neg]; /-> ⊢ (-𝓕 ψ) p = -(𝓕 ψ) p -/ rfl
  have cm : Continuous mom := mom.toLinearMap.continuous_of_finiteDimensional
  have P := fourier_pot ((1 / 2 : ℂ) • (ψ + R 1 0)) (L := fun s => (5 / (18 * π)) • mom (0, 0, s))
    (M := fun x => (5 / 9 : ℝ) • (x 1 - x 0)) (by fun_prop) (by fun_prop) (fun x s => by
      --> x : E4;  s : Space
      --> ⊢ 2 * π * ⟪x, (5 / (18 * π)) • mom (0, 0, s)⟫ = ⟪(5 / 9) • (x.ofLp 1 - x.ofLp 0), s⟫
      rw [real_inner_smul_right, PiLp.inner_apply, Fin.sum_univ_four]
      --> ⊢ 2 * π * (5 / (18 * π) * (⟪x.ofLp 0, (mom (0, 0, s)).ofLp 0⟫ + ⟪x.ofLp 1, (mom (0, 0, s)).ofLp 1⟫ + ⟪x.ofLp 2, (mom (0, 0, s)).ofLp 2⟫ + ⟪x.ofLp 3, (mom (0, 0, s)).ofLp 3⟫)) = …
      simp only [mom, LinearEquiv.coe_mk, LinearMap.coe_mk, AddHom.coe_mk, Matrix.cons_val,
        Prod.fst_zero, Prod.snd_zero]
      --> ⊢ 2 * π * (5 / (18 * π) * (⟪x.ofLp 0, 0 - s - (1 / 2) • (0 + 0)⟫ + ⟪x.ofLp 1, 0 + s - (1 / 2) • (0 + 0)⟫ + ⟪x.ofLp 2, 0 + (3 / 2) • 0⟫ + ⟪x.ofLp 3, 0 + 0 - (1 / 2) • 0⟫)) = …
      coords; field_simp; ring)
  --> P : ((UU (fun s => (5 / (18 * π)) • mom (0, 0, s)) fun p => ((𝓕 ((1 / 2) • (ψ + R 1 0))) p).re) + UU (fun s => (5 / (18 * π)) • mom (0, 0, s)) fun p => ((𝓕 ((1 / 2) • (ψ + R 1 0))) p).im) = gv (1 / 4) * ∫ (x : E4), ga 1 ((5 / 9) • (x.ofLp 1 - x.ofLp 0)) * ‖((1 / 2) • (ψ + R 1 0)) x‖ ^ 2
  have e1 : ∀ x, ((1 / 2 : ℂ) • (ψ + R 1 0)) x = (ψ x + ψ (sw 1 0 x)) / 2 := fun x =>
    one_div_mul_eq_div _ _
  have e2 : ∀ x, 𝓕 ((1 / 2 : ℂ) • (ψ + R 1 0)) x = (𝓕 ψ x + 𝓕 ψ (sw 1 0 x)) / 2 := fun x => by
    --> x : E4  ⊢ (𝓕 ((1 / 2) • (ψ + R 1 0))) x = ((𝓕 ψ) x + (𝓕 ψ) ((sw 1 0) x)) / 2
    rw [FourierTransform.fourier_smul, FourierTransform.fourier_add, ← hR]; /-> ⊢ ((1 / 2) • (𝓕 ψ + 𝓕 (R 1 0))) x = ((𝓕 ψ) x + (𝓕 (R 1 0)) x) / 2 -/ exact one_div_mul_eq_div _ _
  simp only [e1, e2, Complex.div_ofNat_re, Complex.div_ofNat_im, Complex.add_re, Complex.add_im] at P
  --> P : ((UU … fun p => (((𝓕 ψ) p).re + ((𝓕 ψ) ((sw 1 0) p)).re) / 2) + UU … fun p => (((𝓕 ψ) p).im + ((𝓕 ψ) ((sw 1 0) p)).im) / 2) = gv (1 / 4) * ∫ (x : E4), … * ‖(ψ x + ψ ((sw 1 0) x)) / 2‖ ^ 2
  choose c c1 c2 using fun (i : Fin 4) (k : Fin 3) =>
    fourier_kin ψ (WithLp.toLp 2 (Pi.single i (EuclideanSpace.single k 1)))
  --> c : Fin 4 → Fin 3 → ℝ
  --> c1 : ∀ (i : Fin 4) (k : Fin 3), HasInt (fun x => ‖(fderiv ℝ (⇑ψ) x) (WithLp.toLp 2 (Pi.single i (EuclideanSpace.single k 1)))‖ ^ 2) (c i k) volume
  --> c2 : ∀ (i : Fin 4) (k : Fin 3), HasInt (fun p => (2 * π) ^ 2 * ⟪p, WithLp.toLp 2 (Pi.single i (EuclideanSpace.single k 1))⟫ ^ 2 * ‖(𝓕 ψ) p‖ ^ 2) (c i k) volume
  rw [← P, (HasInt.sum Finset.univ fun i _ => HasInt.sum Finset.univ fun k _ => c1 i k).2]
  --> ⊢ 4 * w * ((UU (fun s => (5 / (18 * π)) • mom (0, 0, s)) fun p => (((𝓕 ψ) p).re + ((𝓕 ψ) ((sw 1 0) p)).re) / 2) + UU (fun s => (5 / (18 * π)) • mom (0, 0, s)) fun p => (((𝓕 ψ) p).im + ((𝓕 ψ) ((sw 1 0) p)).im) / 2) ≤ 81 / 50 * ∑ i, ∑ i_1, c i i_1
  have K := ((HasInt.sum Finset.univ fun i _ => HasInt.sum Finset.univ fun k _ => c2 i k).mul
    (81 / 50)).congr (g := fun p => ‖p‖ ^ 2 / (2 * (5 / (18 * π)) ^ 2) * ‖𝓕 ψ p‖ ^ 2) (fun p => by
      --> p : E4
      --> ⊢ 81 / 50 * ∑ i, ∑ i_1, (2 * π) ^ 2 * ⟪p, WithLp.toLp 2 (Pi.single i (EuclideanSpace.single i_1 1))⟫ ^ 2 * ‖(𝓕 ψ) p‖ ^ 2 = ‖p‖ ^ 2 / (2 * (5 / (18 * π)) ^ 2) * ‖(𝓕 ψ) p‖ ^ 2
      have : ∀ i k, ⟪p, WithLp.toLp 2 (Pi.single i (EuclideanSpace.single k 1))⟫ = p i k := fun i k => by
        --> i : Fin 4;  k : Fin 3
        --> ⊢ ⟪p, WithLp.toLp 2 (Pi.single i (EuclideanSpace.single k 1))⟫ = (p.ofLp i).ofLp k
        rw [PiLp.inner_apply, Finset.sum_eq_single i] <;>
          simp +contextual [EuclideanSpace.inner_single_right]
      rw [PiLp.norm_sq_eq_of_L2]
      --> ⊢ … = (∑ i, ‖p.ofLp i‖ ^ 2) / (2 * (5 / (18 * π)) ^ 2) * ‖(𝓕 ψ) p‖ ^ 2
      simp only [this, Fin.sum_univ_four, Fin.sum_univ_three, nsq]; field_simp; ring) rfl
  --> K : HasInt (fun p => ‖p‖ ^ 2 / (2 * (5 / (18 * π)) ^ 2) * ‖(𝓕 ψ) p‖ ^ 2) (81 / 50 * ∑ i, ∑ i_1, c i i_1) volume
  have a1 := an _ _ h1
  --> a1 : ∀ (p : E4), (𝓕 ψ) ((sw 0 2) p) = -(𝓕 ψ) p
  have a2 := an _ _ h2
  --> a2 : ∀ (p : E4), (𝓕 ψ) ((sw 1 3) p) = -(𝓕 ψ) p
  generalize 𝓕 ψ = F at K a1 a2 ⊢
  --> F : 𝓢(E4, ℂ)
  --> K : HasInt (fun p => ‖p‖ ^ 2 / (2 * (5 / (18 * π)) ^ 2) * ‖F p‖ ^ 2) (81 / 50 * ∑ i, ∑ i_1, c i i_1) volume
  --> a1 : ∀ (p : E4), F ((sw 0 2) p) = -F p;  a2 : ∀ (p : E4), F ((sw 1 3) p) = -F p
  --> ⊢ 4 * w * ((UU … fun p => ((F p).re + (F ((sw 1 0) p)).re) / 2) + UU … fun p => ((F p).im + (F ((sw 1 0) p)).im) / 2) ≤ 81 / 50 * ∑ i, ∑ i_1, c i i_1
  have cF := F.continuous
  --> cF : Continuous ⇑F
  have part : ∀ l : ℂ →L[ℝ] ℝ, (∀ z, |l z| ≤ ‖z‖) → ∃ K,
      HasInt (fun p => ‖p‖ ^ 2 / (2 * (5 / (18 * π)) ^ 2) * l (F p) ^ 2) K ∧
      4 * w * UU (fun s => (5 / (18 * π)) • mom (0, 0, s))
        (fun p => (l (F p) + l (F (sw 1 0 p))) / 2) ≤ K := fun l hl => by
    --> l : ℂ →L[ℝ] ℝ;  hl : ∀ (z : ℂ), |l z| ≤ ‖z‖
    --> ⊢ ∃ K, HasInt (fun p => ‖p‖ ^ 2 / (2 * (5 / (18 * π)) ^ 2) * l (F p) ^ 2) K volume ∧ (4 * w * UU … fun p => (l (F p) + l (F ((sw 1 0) p))) / 2) ≤ K
    have j := (K.le.mono (g := fun p => ‖p‖ ^ 2 / (2 * (5 / (18 * π)) ^ 2) * l (F p) ^ 2)
      (Continuous.measurable (by fun_prop)) (fun _ => by positivity)
      (fun p => by grw [← sq_abs (l _), hl]) le_rfl).1
    --> j : Integrable (fun p => ‖p‖ ^ 2 / (2 * (5 / (18 * π)) ^ 2) * l (F p) ^ 2) volume
    exact ⟨_, hasInt j, four_mom bud sc w1 w2 tb (c := 5 / (18 * π)) (by positivity)
      (f := fun p => l (F p)) (by fun_prop) (fun _ => (hl _).trans (F.norm_le_seminorm ℝ _))
      (l.integrable_comp F.integrable) j (by simp [a1]) (by simp [a2])⟩
  obtain ⟨a, a1, a2⟩ := part Complex.reCLM Complex.abs_re_le_norm
  --> a : ℝ;  a1 : HasInt (fun p => ‖p‖ ^ 2 / (2 * (5 / (18 * π)) ^ 2) * Complex.reCLM (F p) ^ 2) a volume
  --> a2 : (4 * w * UU (fun s => (5 / (18 * π)) • mom (0, 0, s)) fun p => (Complex.reCLM (F p) + Complex.reCLM (F ((sw 1 0) p))) / 2) ≤ a
  obtain ⟨b, b1, b2⟩ := part Complex.imCLM Complex.abs_im_le_norm
  --> b : ℝ;  b1 : HasInt (fun p => ‖p‖ ^ 2 / (2 * (5 / (18 * π)) ^ 2) * Complex.imCLM (F p) ^ 2) b volume
  --> b2 : (4 * w * UU (fun s => (5 / (18 * π)) • mom (0, 0, s)) fun p => (Complex.imCLM (F p) + Complex.imCLM (F ((sw 1 0) p))) / 2) ≤ b
  simp only [Complex.reCLM_apply, Complex.imCLM_apply] at a1 b1 a2 b2
  --> a1 : HasInt (fun p => ‖p‖ ^ 2 / (2 * (5 / (18 * π)) ^ 2) * (F p).re ^ 2) a volume
  --> a2 : (4 * w * UU (fun s => (5 / (18 * π)) • mom (0, 0, s)) fun p => ((F p).re + (F ((sw 1 0) p)).re) / 2) ≤ a
  --> b1 : HasInt (fun p => ‖p‖ ^ 2 / (2 * (5 / (18 * π)) ^ 2) * (F p).im ^ 2) b volume
  --> b2 : (4 * w * UU (fun s => (5 / (18 * π)) • mom (0, 0, s)) fun p => ((F p).im + (F ((sw 1 0) p)).im) / 2) ≤ b
  linarith [(a1.add b1).le_of K.le fun p => by rw [cnsq, mul_add]]

end Tetra
end

/-! ## The energy in position space, and sending one neutron far away -/
noncomputable section
namespace Tetra
open Real Set Filter Topology
open scoped RealInnerProductSpace

abbrev Cfg (N : ℕ) := Fin N → Space
variable {N : ℕ} {M : ℝ}

structure Test {E : Type*} [NormedAddCommGroup E] [NormedSpace ℝ E] (ψ : E → ℝ) : Prop where
  smooth : ContDiff ℝ (⊤ : ℕ∞) ψ
  supp : HasCompactSupport ψ

section
variable {E : Type*} [NormedAddCommGroup E] [NormedSpace ℝ E] {ψ : E → ℝ}
lemma Test.cont (h : Test ψ) : Continuous ψ := h.1.continuous
lemma Test.cont' (h : Test ψ) : Continuous (fderiv ℝ ψ) := h.1.continuous_fderiv (by simp)
lemma Test.diff (h : Test ψ) : Differentiable ℝ ψ := h.1.differentiable (by simp)
lemma Test.int [MeasurableSpace E] [BorelSpace E] {μ : Measure E} [IsFiniteMeasureOnCompacts μ]
    (h : Test ψ) {F : E → ℝ} (c : Continuous F) (z : ∀ x, ψ x = 0 → fderiv ℝ ψ x = 0 → F x = 0) :
    HasInt F (∫ x, F x ∂μ) μ :=
  hasInt (c.integrable_of_hasCompactSupport (.intro h.2 fun x hx =>
    z x (image_eq_zero_of_notMem_tsupport hx) (fderiv_of_notMem_tsupport ℝ hx)))
lemma line (h : Differentiable ℝ ψ) (x v : E) :
    HasDerivAt (fun t : ℝ => ψ (x + t • v)) (fderiv ℝ ψ x v) 0 := (h x).hasFDerivAt.hasLineDerivAt v
lemma line_eq (h : Differentiable ℝ ψ) {x v : E} {f : ℝ → ℝ} {c : ℝ} (d : HasDerivAt f c 0)
    (e : ∀ t, ψ (x + t • v) = f t) : fderiv ℝ ψ x v = c :=
  (line h x v).unique (by simpa only [e] using d)
end

lemma Test.grad {f : Space → ℝ} (h : Test f) : HasInt (grad2 f) (∫ x, grad2 f x) :=
  h.int (by have := h.cont'; unfold grad2; fun_prop) fun x _ b => by simp [grad2, b]
lemma Test.sq {f : Space → ℝ} (h : Test f) : HasInt (fun x => f x ^ 2) (∫ x, f x ^ 2) :=
  h.int (h.cont.pow 2) fun x a _ => by simp [a]

def Anti (ψ : Cfg N → ℝ) : Prop :=
  ∀ i j : Fin N, i ≠ j → SameSpin i j → ∀ x, ψ (x ∘ Equiv.swap i j) = -ψ x
def kin (ψ : Cfg N → ℝ) (i : Fin N) (x : Cfg N) : ℝ :=
  ∑ k, fderiv ℝ ψ x (Pi.single i (EuclideanSpace.single k 1)) ^ 2
def term (M : ℝ) (v : ℝ → ℝ) (ψ : Cfg N → ℝ) (x : Cfg N) (i j : Fin N) : ℝ :=
  v ‖x i - x j‖ * ψ x * ((1 - M) * ψ x + M * ψ (x ∘ Equiv.swap i j))
def dens (M : ℝ) (v : ℝ → ℝ) (ψ : Cfg N → ℝ) (x : Cfg N) : ℝ :=
  20.72 * ∑ i, kin ψ i x + ∑ i, ∑ j, if j < i then term M v ψ x i j else 0

def Stable (M : ℝ) (N : ℕ) (v : ℝ → ℝ) : Prop :=
  ∀ ψ : Cfg N → ℝ, Test ψ → Anti ψ → 0 ≤ ∫ x, dens M v ψ x

lemma energy_iff (v : ℝ → ℝ) : EnergyAtLeast N v 0 ↔ Stable majorana N v := by
  have : ∀ (ψ : Cfg N → ℝ) x, dens majorana v ψ x =
      kinetic (fun _ => 1 / 41.44) ψ x + ∑ i, ∑ j ∈ Finset.Iio i, term majorana v ψ x i j := fun ψ x => by
    --> ψ : Cfg N → ℝ;  x : Cfg N
    --> ⊢ dens majorana v ψ x = kinetic (fun x => 1 / 41.44) ψ x + ∑ i, ∑ j < i, term majorana v ψ x i j
    simp only [dens, ← Finset.sum_filter, Finset.filter_gt_eq_Iio, kinetic, ← Finset.sum_div, kin]
    --> ⊢ 20.72 * ∑ i, ∑ k, (fderiv ℝ ψ x) (Pi.single i (EuclideanSpace.single k 1)) ^ 2 + ∑ x_1, ∑ x_2 < x_1, term majorana v ψ x x_1 x_2 = (∑ i, ∑ i_1, (fderiv ℝ ψ x) (Pi.single i (EuclideanSpace.single i_1 1)) ^ 2) / (2 * (1 / 41.44)) + ∑ x_1, ∑ x_2 < x_1, term majorana v ψ x x_1 x_2
    congr 1; norm_num; /-> ⊢ 518 / 25 * … = … / (25 / 518) -/ ring
  --> this : ∀ (ψ : Cfg N → ℝ) (x : Cfg N), dens majorana v ψ x = kinetic (fun x => 1 / 41.44) ψ x + ∑ i, ∑ j < i, term majorana v ψ x i j
  simp only [this, Stable, EnergyAtLeast, zero_mul]
  exact ⟨fun h ψ t => h ψ t.1 t.2, fun h ψ a b => h ψ ⟨a, b⟩⟩

lemma dens_zero (v : ℝ → ℝ) {ψ : Cfg N → ℝ} (x : Cfg N) (a : ψ x = 0) (b : fderiv ℝ ψ x = 0) :
    dens M v ψ x = 0 := by simp [dens, kin, term, a, b]

lemma kin_int {ψ : Cfg N → ℝ} (t : Test ψ) (i : Fin N) : HasInt (kin ψ i) (∫ x, kin ψ i x) :=
  t.int (by have := t.cont'; unfold kin; fun_prop) fun x _ b => by simp [kin, b]

lemma dens_int (M : ℝ) {v : ℝ → ℝ} (c : Continuous v) {ψ : Cfg N → ℝ} (t : Test ψ) :
    HasInt (dens M v ψ) (20.72 * ∑ i, (∫ x, kin ψ i x) +
      ∑ i, ∑ j, if j < i then ∫ x, term M v ψ x i j else 0) := by
  refine ((HasInt.sum _ fun i _ => kin_int t i).mul _).add (HasInt.sum _ fun i _ => HasInt.sum _ fun j _ => ?_)
  --> i : Fin N;  x✝¹ : i ∈ Finset.univ;  j : Fin N;  x✝ : j ∈ Finset.univ
  --> ⊢ HasInt (fun x => if j < i then term M v ψ x i j else 0) (if j < i then ∫ (x : Cfg N), term M v ψ x i j else 0) volume
  split_ifs
  --> h✝ : j < i  ⊢ HasInt (fun x => term M v ψ x i j) (∫ (x : Cfg N), term M v ψ x i j) volume
  · exact t.int (by have := t.cont; simp only [term, Function.comp_def]; /-> this : Continuous ψ  ⊢ Continuous fun x => v ‖x i - x j‖ * ψ x * ((1 - M) * ψ x + M * ψ fun x_1 => x ((Equiv.swap i j) x_1)) -/ fun_prop)
      fun x a _ => by simp [term, a]
  --> h✝ : ¬j < i  ⊢ HasInt (fun x => 0) 0 volume
  · exact ⟨by simp, by simp⟩

def perm (σ : Equiv.Perm (Fin N)) : Cfg N ≃L[ℝ] Cfg N :=
  (LinearEquiv.funCongrLeft ℝ Space σ).toContinuousLinearEquiv
@[simp] lemma swap_swap (x : Cfg N) (i j : Fin N) : (x ∘ Equiv.swap i j) ∘ Equiv.swap i j = x := by
  funext a; /-> a : Fin N  ⊢ ((x ∘ ⇑(Equiv.swap i j)) ∘ ⇑(Equiv.swap i j)) a = x a -/ simp
lemma swap_mp (i j : Fin N) : MeasurePreserving fun x : Cfg N => x ∘ Equiv.swap i j :=
  invol_mp _ ⟨fun _ _ => rfl, fun _ _ => rfl⟩ fun x => swap_swap x i j
lemma Test.perm {ψ : Cfg N → ℝ} (t : Test ψ) (σ : Equiv.Perm (Fin N)) :
    Test fun x : Cfg N => ψ (x ∘ σ) :=
  ⟨t.1.comp (Tetra.perm σ).contDiff, t.2.comp_homeomorph (Tetra.perm σ).toHomeomorph⟩

lemma kin_perm {ψ : Cfg N → ℝ} (t : Test ψ) {σ : Equiv.Perm (Fin N)} (h : ∀ x, ψ (x ∘ σ) = -ψ x)
    (i : Fin N) (x : Cfg N) : kin ψ i (x ∘ σ) = kin ψ (σ i) x := by
  refine Finset.sum_congr rfl fun k _ => ?_
  --> k : Fin 3;  x✝ : k ∈ Finset.univ
  --> ⊢ (fderiv ℝ ψ (x ∘ ⇑σ)) (Pi.single i (EuclideanSpace.single k 1)) ^ 2 = (fderiv ℝ ψ x) (Pi.single (σ i) (EuclideanSpace.single k 1)) ^ 2
  rw [line_eq t.diff (line t.diff x (Pi.single (σ i) (EuclideanSpace.single k 1))).fun_neg, neg_sq]
  --> ⊢ ∀ (t : ℝ), ψ (x ∘ ⇑σ + t • Pi.single i (EuclideanSpace.single k 1)) = -ψ (x + t • Pi.single (σ i) (EuclideanSpace.single k 1))
  intro s
  --> s : ℝ  ⊢ ψ (x ∘ ⇑σ + s • …) = -ψ (x + s • …)
  rw [← h]; congr 1; funext a; /-> a : Fin N  ⊢ … a = (… ∘ ⇑σ) a -/ simp [Pi.single_apply]

lemma swap_perm (σ : Equiv.Perm (Fin N)) (x : Cfg N) (i j : Fin N) :
    (x ∘ σ) ∘ Equiv.swap i j = (x ∘ Equiv.swap (σ i) (σ j)) ∘ σ := by
  funext a; /-> a : Fin N  ⊢ ((x ∘ ⇑σ) ∘ ⇑(Equiv.swap i j)) a = ((x ∘ ⇑(Equiv.swap (σ i) (σ j))) ∘ ⇑σ) a -/ simp only [Function.comp, σ.injective.swap_apply]

lemma half_sum {t : Fin N → Fin N → ℝ} (h : ∀ i j, t i j = t j i) :
    (∑ i, ∑ j, if j < i then t i j else 0) = (∑ i, ∑ j, if j = i then 0 else t i j) / 2 := by
  rw [eq_div_iff two_ne_zero, mul_two]
  --> ⊢ (… + ∑ i, ∑ j, if j < i then t i j else 0) = ∑ i, ∑ j, if j = i then 0 else t i j
  nth_rw 2 [Finset.sum_comm]
  --> ⊢ (… + ∑ y, ∑ x, if y < x then t x y else 0) = …
  simp only [← Finset.sum_add_distrib]
  --> ⊢ ∑ x, ∑ x_1, ((if x_1 < x then t x x_1 else 0) + if x < x_1 then t x_1 x else 0) = …
  refine Finset.sum_congr rfl fun i _ => Finset.sum_congr rfl fun j _ => ?_
  --> i : Fin N;  x✝¹ : i ∈ Finset.univ;  j : Fin N;  x✝ : j ∈ Finset.univ
  --> ⊢ ((if j < i then t i j else 0) + if i < j then t j i else 0) = if j = i then 0 else t i j
  split_ifs <;> first | omega | simp [h i j]

lemma dens_perm (v : ℝ → ℝ) {ψ : Cfg N → ℝ} (t : Test ψ) {σ : Equiv.Perm (Fin N)}
    (h : ∀ x, ψ (x ∘ σ) = -ψ x) (x : Cfg N) : dens M v ψ (x ∘ σ) = dens M v ψ x := by
  have s : ∀ x i j, term M v ψ x i j = term M v ψ x j i := fun x i j => by
    --> i j : Fin N  ⊢ term M v ψ x i j = term M v ψ x j i
    rw [term, norm_sub_rev, Equiv.swap_comm, term]
  simp only [dens, half_sum (s _), kin_perm t h]
  --> ⊢ 20.72 * ∑ x_1, kin ψ (σ x_1) x + (∑ i, ∑ j, if j = i then 0 else term M v ψ (x ∘ ⇑σ) i j) / 2 = 20.72 * ∑ i, kin ψ i x + (∑ i, ∑ j, if j = i then 0 else term M v ψ x i j) / 2
  congr 2
  --> ⊢ ∑ x_1, kin ψ (σ x_1) x = ∑ i, kin ψ i x
  · exact σ.sum_comp _ (kin ψ · x) (by simp)
  --> ⊢ (∑ i, ∑ j, if j = i then 0 else term M v ψ (x ∘ ⇑σ) i j) = ∑ i, ∑ j, if j = i then 0 else term M v ψ x i j
  refine Fintype.sum_equiv σ _ _ fun i => Fintype.sum_equiv σ _ _ fun j => ?_
  --> i j : Fin N
  --> ⊢ (if j = i then 0 else term M v ψ (x ∘ ⇑σ) i j) = if σ j = σ i then 0 else term M v ψ x (σ i) (σ j)
  simp only [term, swap_perm σ x i j, h, σ.injective.eq_iff, Function.comp_apply]
  --> ⊢ (if j = i then 0 else v ‖x (σ i) - x (σ j)‖ * -ψ x * ((1 - M) * -ψ x + M * -ψ (x ∘ ⇑(Equiv.swap (σ i) (σ j))))) = if j = i then 0 else v ‖x (σ i) - x (σ j)‖ * ψ x * ((1 - M) * ψ x + M * ψ (x ∘ ⇑(Equiv.swap (σ i) (σ j))))
  congr 1; /-> ⊢ v ‖x (σ i) - x (σ j)‖ * -ψ x * ((1 - M) * -ψ x + M * -ψ (x ∘ ⇑(Equiv.swap (σ i) (σ j)))) = v ‖x (σ i) - x (σ j)‖ * ψ x * ((1 - M) * ψ x + M * ψ (x ∘ ⇑(Equiv.swap (σ i) (σ j)))) -/ ring

lemma bump {ε : ℝ} (e0 : 0 < ε) (D : ℝ) : ∃ b : Space → ℝ, Test b ∧ (∀ y ∈ tsupport b, D < ‖y‖) ∧
    0 < ∫ y, b y ^ 2 ∧ ∫ y, grad2 b y ≤ ε * ∫ y, b y ^ 2 := by
  obtain ⟨b, t, b0⟩ : ∃ b : Space → ℝ, Test b ∧ b 0 = 1 := by
    let b : ContDiffBump (0 : Space) := default
    exact ⟨b, ⟨b.contDiff, b.hasCompactSupport⟩, b.one_of_mem_closedBall (by simp [b.rIn_pos.le])⟩
  have p : 0 < ∫ y, b y ^ 2 := integral_pos_of_integrable_nonneg_nonzero (x := 0) (t.cont.pow 2)
    t.sq.1 (fun _ => sq_nonneg _) (by simp [b0])
  obtain ⟨s, hs, s0⟩ : ∃ s : ℝ, s ^ 2 * ∫ y, grad2 b y < ε * ∫ y, b y ^ 2 ∧ 0 < s :=
    (((Continuous.tendsto' (by fun_prop) 0 0 (by simp)).mono_left
      (nhdsWithin_le_nhds (s := Ioi 0)) |>.eventually_lt_const (mul_pos e0 p)).and
      self_mem_nhdsWithin).exists
  obtain ⟨R, hR⟩ := (t.2.comp_smul s0.ne').isBounded.exists_norm_le
  --> R : ℝ;  hR : ∀ x ∈ tsupport fun x => b (s • x), ‖x‖ ≤ R
  obtain ⟨c, hc⟩ := NormedSpace.exists_lt_norm ℝ Space (D + R)
  --> c : Space;  hc : D + R < ‖c‖
  have t' : Test fun y => b (s • (y + c)) :=
    ⟨t.1.comp (by fun_prop), (t.2.comp_smul s0.ne').comp_homeomorph (Homeomorph.addRight c)⟩
  have e : ∀ f : Space → ℝ, ∫ y, f (s • (y + c)) = |(s ^ 3)⁻¹| * ∫ y, f y := fun f => by
    --> f : Space → ℝ  ⊢ ∫ (y : Space), f (s • (y + c)) = |(s ^ 3)⁻¹| * ∫ (y : Space), f y
    rw [integral_add_right_eq_self (fun y => f (s • y)), Measure.integral_comp_smul]; /-> ⊢ |(s ^ Module.finrank ℝ Space)⁻¹| • ∫ (x : Space), f x ∂volume = |(s ^ 3)⁻¹| * ∫ (y : Space), f y -/ simp
  have g : ∀ y, grad2 (fun y => b (s • (y + c))) y = s ^ 2 * grad2 b (s • (y + c)) := fun y => by
    --> y : Space  ⊢ grad2 (fun y => b (s • (y + c))) y = s ^ 2 * grad2 b (s • (y + c))
    simp only [grad2, Finset.mul_sum]; refine Finset.sum_congr rfl fun k _ => ?_
    --> k : Fin 3;  x✝ : k ∈ Finset.univ
    --> ⊢ (fderiv ℝ (fun y => b (s • (y + c))) y) (EuclideanSpace.single k 1) ^ 2 = s ^ 2 * (fderiv ℝ b (s • (y + c))) (EuclideanSpace.single k 1) ^ 2
    rw [line_eq t'.diff (line t.diff (s • (y + c)) (s • EuclideanSpace.single k 1))
      fun t => by congr 1; /-> t : ℝ  ⊢ s • (y + t • EuclideanSpace.single k 1 + c) = s • (y + c) + t • s • EuclideanSpace.single k 1 -/ module]
    --> ⊢ (fderiv ℝ b (s • (y + c))) (s • EuclideanSpace.single k 1) ^ 2 = …
    simp only [map_smul, smul_eq_mul, mul_pow]
  refine ⟨_, t', fun y hy => ?_, by rw [e (b · ^ 2)]; positivity, ?_⟩
  --> y : Space;  hy : y ∈ tsupport fun y => b (s • (y + c))  ⊢ D < ‖y‖
  · have := hR (y + c) (tsupport_comp_subset_preimage (fun y => b (s • y)) (f := (· + c)) (by fun_prop) hy)
    --> this : ‖y + c‖ ≤ R
    linarith [norm_le_add_norm_add' y c]
  --> ⊢ ∫ (y : Space), grad2 (fun y => b (s • (y + c))) y ≤ ε * ∫ (y : Space), b (s • (y + c)) ^ 2
  · simp only [g]
    --> ⊢ ∫ (y : Space), s ^ 2 * grad2 b (s • (y + c)) ≤ ε * ∫ (y : Space), b (s • (y + c)) ^ 2
    rw [integral_const_mul, e, e (b · ^ 2), mul_left_comm, mul_left_comm ε]; /-> ⊢ |(s ^ 3)⁻¹| * (s ^ 2 * ∫ (y : Space), grad2 b y) ≤ |(s ^ 3)⁻¹| * (ε * ∫ (y : Space), b y ^ 2) -/ gcongr _ * ?_

lemma nonneg_of_small {a b : ℝ} (h : ∀ ε, 0 < ε → 0 ≤ a + ε * b) : 0 ≤ a :=
  ge_of_tendsto (x := 𝓝[>] 0) ((Continuous.tendsto' (by fun_prop) 0 a (by simp)).mono_left
    nhdsWithin_le_nhds) (eventually_nhdsWithin_of_forall h)

lemma drop {v : ℝ → ℝ} (cv : Continuous v) (lim : Tendsto v atTop (𝓝 0)) (N2 : 2 ≤ N) (N3 : N ≤ 3)
    (h : Stable M (N + 1) v) : Stable M N v := by
  intro ψ t an
  --> ψ : Cfg N → ℝ;  t : Test ψ;  an : Anti ψ  ⊢ 0 ≤ ∫ (x : Cfg N), dens M v ψ x
  obtain ⟨R, hR⟩ := t.2.isBounded.exists_norm_le
  --> R : ℝ;  hR : ∀ x ∈ tsupport ψ, ‖x‖ ≤ R
  obtain ⟨C, hC⟩ := t.2.exists_bound_of_continuous t.cont
  --> C : ℝ;  hC : ∀ (x : Cfg N), ‖ψ x‖ ≤ C
  have C0 : 0 ≤ C := (norm_nonneg _).trans (hC 0)
  obtain ⟨A, hA⟩ : ∃ A, A = (|1 - M| + |M|) * (2 * C) := ⟨_, rfl⟩
  refine nonneg_of_small (b := N * A * (∫ x, |ψ x|) + 20.72 * ∫ x, ψ x ^ 2) fun ε e0 => ?_
  --> ε : ℝ;  e0 : 0 < ε
  --> ⊢ 0 ≤ (∫ (x : Cfg N), dens M v ψ x) + ε * ((↑N * A * ∫ (x : Cfg N), |ψ x|) + 20.72 * ∫ (x : Cfg N), ψ x ^ 2)
  obtain ⟨D, hD⟩ := Metric.tendsto_atTop.1 lim ε e0
  --> D : ℝ;  hD : ∀ n ≥ D, dist (v n) 0 < ε
  obtain ⟨b, tb, far, bp, bg⟩ := bump e0 (R + |D|)
  --> b : Space → ℝ;  tb : Test b;  far : ∀ y ∈ tsupport b, R + |D| < ‖y‖;  bp : 0 < ∫ (y : Space), b y ^ 2
  --> bg : ∫ (y : Space), grad2 b y ≤ ε * ∫ (y : Space), b y ^ 2
  have near : ∀ x : Cfg (N + 1), Fin.init x ∈ tsupport ψ → ∀ i, i ≠ Fin.last N → ‖x i‖ ≤ R := by
    intro x hx i hi
    --> x : Cfg (N + 1);  hx : Fin.init x ∈ tsupport ψ;  i : Fin (N + 1);  hi : i ≠ Fin.last N
    obtain ⟨i, rfl⟩ := Fin.exists_castSucc_eq.2 hi
    --> i : Fin N;  hi : i.castSucc ≠ Fin.last N  ⊢ ‖x i.castSucc‖ ≤ R
    exact (norm_le_pi_norm (Fin.init x) i).trans (hR _ hx)
  let K : Set (Cfg (N + 1)) := {x | Fin.init x ∈ tsupport ψ ∧ x (Fin.last N) ∈ tsupport b}
  have cK : IsCompact K := by
    convert (t.2.prod tb.2).image (f := fun z => (Fin.snoc z.1 z.2 : Cfg (N + 1)))
      (continuous_fst.finSnoc (A := fun _ => Space) continuous_snd)
    --> ⊢ K = (fun z => Fin.snoc z.1 z.2) '' tsupport ψ ×ˢ tsupport b
    ext x
    --> x : Cfg (N + 1)  ⊢ x ∈ K ↔ x ∈ (fun z => Fin.snoc z.1 z.2) '' tsupport ψ ×ˢ tsupport b
    exact ⟨fun hx => ⟨(Fin.init x, x (Fin.last N)), hx, by simp⟩, by
      --> ⊢ x ∈ (fun z => Fin.snoc z.1 z.2) '' tsupport ψ ×ˢ tsupport b → x ∈ K
      rintro ⟨z, hz, rfl⟩; /-> z : Cfg N × Space;  hz : z ∈ tsupport ψ ×ˢ tsupport b  ⊢ (fun z => Fin.snoc z.1 z.2) z ∈ K -/ simpa [K] using hz⟩
  let Φ : Cfg (N + 1) → ℝ := fun x => ψ (Fin.init x) * b (x (Fin.last N))
  have zΦ : ∀ x ∉ K, Φ x = 0 := fun x hx => by_contra fun c =>
    hx ⟨subset_tsupport _ (left_ne_zero_of_mul c), subset_tsupport _ (right_ne_zero_of_mul c)⟩
  have tΦ : Test Φ := ⟨(t.1.comp (by unfold Fin.init; fun_prop)).mul (tb.1.comp (by fun_prop)),
    .intro cK zΦ⟩
  obtain ⟨j, hj⟩ : ∃ j : Fin (N + 1), j.1 + 2 = N := ⟨⟨N - 2, by omega⟩, by simp; /-> ⊢ N - 2 + 2 = N -/ omega⟩
  have jl : j ≠ Fin.last N := by simp [Fin.ext_iff]; /-> ⊢ ¬↑j = N -/ omega
  let s := Equiv.swap j (Fin.last N)
  let Ψ : Cfg (N + 1) → ℝ := fun x => Φ x - Φ (x ∘ s)
  have tΨ : Test Ψ := ⟨tΦ.1.sub (tΦ.perm s).1, tΦ.2.sub (tΦ.perm s).2⟩
  have sΨ : ∀ x, Ψ (x ∘ s) = -Ψ x := fun x => by simp [Ψ, s]
  have aΨ : Anti Ψ := by
    intro p q pq sp x
    --> p q : Fin (N + 1);  pq : p ≠ q;  sp : SameSpin ↑p ↑q;  x : Fin (N + 1) → Space
    --> ⊢ Ψ (x ∘ ⇑(Equiv.swap p q)) = -Ψ x
    have := p.2; have := q.2
    --> this✝ : ↑p < N + 1;  this : ↑q < N + 1
    obtain ⟨rfl, rfl⟩ | ⟨rfl, rfl⟩ | ⟨a1, a2, a3, a4⟩ : (p = j ∧ q = Fin.last N) ∨
        (p = Fin.last N ∧ q = j) ∨ (p ≠ j ∧ p ≠ Fin.last N ∧ q ≠ j ∧ q ≠ Fin.last N) := by
      simp only [ne_eq, Fin.ext_iff, Fin.val_last, SameSpin] at pq sp ⊢; /-> sp : ↑p % 2 = ↑q % 2;  pq : ¬↑p = ↑q  ⊢ ↑p = ↑j ∧ ↑q = N ∨ ↑p = N ∧ ↑q = ↑j ∨ ¬↑p = ↑j ∧ ¬↑p = N ∧ ¬↑q = ↑j ∧ ¬↑q = N -/ omega
    --> ⊢ Ψ (x ∘ ⇑(Equiv.swap p (Fin.last N))) = -Ψ x
    · exact sΨ x
    --> ⊢ Ψ (x ∘ ⇑(Equiv.swap (Fin.last N) q)) = -Ψ x
    · rw [Equiv.swap_comm]; /-> ⊢ Ψ (x ∘ ⇑(Equiv.swap q (Fin.last N))) = -Ψ x -/ exact sΨ x
    have : ∀ x, Φ (x ∘ Equiv.swap p q) = -Φ x := fun x => by
      --> ⊢ Φ (x ∘ ⇑(Equiv.swap p q)) = -Φ x
      simp only [Φ, Function.comp_apply, Equiv.swap_apply_of_ne_of_ne a2.symm a4.symm]
      --> ⊢ ψ (Fin.init (x ∘ ⇑(Equiv.swap p q))) * b (x (Fin.last N)) = -(ψ (Fin.init x) * b (x (Fin.last N)))
      obtain ⟨p, rfl⟩ := Fin.exists_castSucc_eq.2 a2
      --> p : Fin N;  pq : p.castSucc ≠ q;  sp : SameSpin ↑p.castSucc ↑q;  this : ↑p.castSucc < N + 1
      --> a1 : p.castSucc ≠ j;  a2 : p.castSucc ≠ Fin.last N
      --> ⊢ ψ (Fin.init (x ∘ ⇑(Equiv.swap p.castSucc q))) * b (x (Fin.last N)) = -(ψ (Fin.init x) * b (x (Fin.last N)))
      obtain ⟨q, rfl⟩ := Fin.exists_castSucc_eq.2 a4
      --> q : Fin N;  this : ↑q.castSucc < N + 1;  a3 : q.castSucc ≠ j;  a4 : q.castSucc ≠ Fin.last N
      --> pq : p.castSucc ≠ q.castSucc;  sp : SameSpin ↑p.castSucc ↑q.castSucc
      --> ⊢ ψ (Fin.init (x ∘ ⇑(Equiv.swap p.castSucc q.castSucc))) * b (x (Fin.last N)) = …
      rw [← neg_mul, ← an p q (by simpa using pq) sp]
      --> ⊢ … = ψ (Fin.init x ∘ ⇑(Equiv.swap p q)) * b (x (Fin.last N))
      congr 2; funext a
      --> a : Fin N
      --> ⊢ Fin.init (x ∘ ⇑(Equiv.swap p.castSucc q.castSucc)) a = (Fin.init x ∘ ⇑(Equiv.swap p q)) a
      simp only [Fin.init, Function.comp, (Fin.castSucc_injective N).swap_apply]
    have e := swap_perm s x p q
    --> e : (x ∘ ⇑s) ∘ ⇑(Equiv.swap p q) = (x ∘ ⇑(Equiv.swap (s p) (s q))) ∘ ⇑s
    rw [Equiv.swap_apply_of_ne_of_ne a1 a2, Equiv.swap_apply_of_ne_of_ne a3 a4] at e
    --> e : (x ∘ ⇑s) ∘ ⇑(Equiv.swap p q) = (x ∘ ⇑(Equiv.swap p q)) ∘ ⇑s
    simp only [Ψ, ← e, this]; /-> ⊢ -Φ x - -Φ (x ∘ ⇑s) = -(Φ x - Φ (x ∘ ⇑s)) -/ ring
  have dj : ∀ x ∈ K, x ∘ s ∉ K := fun x a c => by
    --> x : Cfg (N + 1);  a : x ∈ K;  c : x ∘ ⇑s ∈ K  ⊢ False
    have := far _ c.2
    --> this : R + |D| < ‖(x ∘ ⇑s) (Fin.last N)‖
    simp only [s, Function.comp_apply, Equiv.swap_apply_right] at this
    --> this : R + |D| < ‖x j‖
    linarith [near x a.1 j jl, abs_nonneg D]
  have ev : ∀ x ∉ K, ∀ᶠ y in 𝓝 x, Φ y = 0 := fun x hx =>
    (cK.isClosed.isOpen_compl.eventually_mem hx).mono zΦ
  have ev' : ∀ x, x ∘ s ∉ K → ∀ᶠ y in 𝓝 x, Φ (y ∘ s) = 0 := fun x hx =>
    ((perm s).continuous.tendsto x).eventually (ev _ hx)
  have I := hasInt ((dens_int M cv tΨ).1.indicator cK.measurableSet)
  --> I : HasInt (K.indicator (dens M v Ψ)) (∫ (x : Cfg (N + 1)), K.indicator (dens M v Ψ) x ∂volume) volume
  have l1 := (h Ψ tΨ aΨ).trans_eq ((I.add (I.comp (swap_mp j (Fin.last N)))).congr (fun x => by
    --> x : Cfg (N + 1)
    --> ⊢ K.indicator (dens M v Ψ) x + K.indicator (dens M v Ψ) (x ∘ ⇑(Equiv.swap j (Fin.last N))) = dens M v Ψ x
    by_cases a : x ∈ K
    --> a : x ∈ K
    · rw [indicator_of_mem a, indicator_of_notMem (dj x a), add_zero]
    --> a : x ∉ K
    by_cases c : x ∘ s ∈ K
    --> c : x ∘ ⇑s ∈ K
    · rw [indicator_of_notMem a, indicator_of_mem c, zero_add, dens_perm v tΨ sΨ]
    --> c : x ∘ ⇑s ∉ K
    have : Ψ =ᶠ[𝓝 x] fun _ => 0 := by
      filter_upwards [ev x a, ev' x c] with y p q; /-> y : Cfg (N + 1);  p : Φ y = 0;  q : Φ (y ∘ ⇑s) = 0  ⊢ Ψ y = 0 -/ simp only [Ψ, p, q, sub_self]
    --> this : Ψ =ᶠ[𝓝 x] fun x => 0
    rw [indicator_of_notMem a, indicator_of_notMem c, dens_zero v x this.eq_of_nhds
      (by simp [this.fderiv_eq]), add_zero]) rfl).2
  --> l1 : 0 ≤ ∫ (x : Cfg (N + 1)), K.indicator (dens M v Ψ) x ∂volume + ∫ (x : Cfg (N + 1)), K.indicator (dens M v Ψ) x ∂volume
  have mp : MeasurePreserving (fun x : Cfg (N + 1) => (x (Fin.last N), Fin.init x)) volume
      (volume.prod volume) := by
    convert! volume_preserving_piFinSuccAbove (fun _ => Space) (Fin.last N)
    --> x✝ : Cfg (N + 1)
    --> ⊢ Fin.init x✝ = ((MeasurableEquiv.piFinSuccAbove (fun x => Space) (Fin.last N)) x✝).2
    simp
  have i1 : HasInt (fun x => |ψ x|) _ := t.int t.cont.abs fun x a _ => by simp [a]
  --> i1 : HasInt (fun x => |ψ x|) (∫ (x : Cfg N), |ψ x| ∂volume) volume
  have i2 : HasInt (fun x => ψ x ^ 2) _ := t.int (t.cont.pow 2) fun x a _ => by simp [a]
  --> i2 : HasInt (fun x => ψ x ^ 2) (∫ (x : Cfg N), ψ x ^ 2 ∂volume) volume
  have l2 := I.le_of (((tb.sq.prod ((hasInt (dens_int M cv t).1).add (i1.mul (ε * N * A)))).add
    ((tb.grad.prod i2).mul 20.72)).comp mp).le fun x => by
    --> x : Cfg (N + 1)
    --> ⊢ K.indicator (dens M v Ψ) x ≤ b (x (Fin.last N), Fin.init x).1 ^ 2 * (dens M v ψ (x (Fin.last N), Fin.init x).2 + ε * ↑N * A * |ψ (x (Fin.last N), Fin.init x).2|) + 20.72 * (grad2 b (x (Fin.last N), Fin.init x).1 * ψ (x (Fin.last N), Fin.init x).2 ^ 2)
    dsimp only
    --> ⊢ K.indicator (dens M v Ψ) x ≤ b (x (Fin.last N)) ^ 2 * (dens M v ψ (Fin.init x) + ε * ↑N * A * |ψ (Fin.init x)|) + 20.72 * (grad2 b (x (Fin.last N)) * ψ (Fin.init x) ^ 2)
    by_cases a : x ∈ K
    swap
    --> a : x ∉ K
    · rw [indicator_of_notMem a]
      --> ⊢ 0 ≤ b (x (Fin.last N)) ^ 2 * (dens M v ψ (Fin.init x) + ε * ↑N * A * |ψ (Fin.init x)|) + 20.72 * (grad2 b (x (Fin.last N)) * ψ (Fin.init x) ^ 2)
      rcases not_and_or.1 a with a | a <;> have p := image_eq_zero_of_notMem_tsupport a <;>
        have q := fderiv_of_notMem_tsupport ℝ a
      --> a : Fin.init x ∉ tsupport ψ;  p : ψ (Fin.init x) = 0;  q : fderiv ℝ ψ (Fin.init x) = 0
      · simp [dens_zero v _ p q, p]
      --> a : x (Fin.last N) ∉ tsupport b;  p : b (x (Fin.last N)) = 0;  q : fderiv ℝ b (x (Fin.last N)) = 0
      · simp [grad2, p, q]
    --> a : x ∈ K
    have e : Ψ =ᶠ[𝓝 x] Φ := (ev' x (dj x a)).mono fun y p => by simp only [Ψ, p, sub_zero]
    have z : ∀ σ : Equiv.Perm (Fin (N + 1)), σ (Fin.last N) ≠ Fin.last N → Φ (x ∘ σ) = 0 :=
      fun σ hσ => zΦ _ fun c => by
        --> σ : Equiv.Perm (Fin (N + 1));  hσ : σ (Fin.last N) ≠ Fin.last N;  c : x ∘ ⇑σ ∈ K  ⊢ False
        have := near _ c.1 (σ.symm (Fin.last N)) (by rwa [ne_eq, Equiv.symm_apply_eq, eq_comm])
        --> this : ‖(x ∘ ⇑σ) ((Equiv.symm σ) (Fin.last N))‖ ≤ R
        simp only [Function.comp_apply, Equiv.apply_symm_apply] at this
        --> this : ‖x (Fin.last N)‖ ≤ R
        linarith [far _ a.2, abs_nonneg D]
    have bΦ : ∀ σ : Equiv.Perm (Fin (N + 1)), |Φ (x ∘ σ)| ≤ C * |b (x (Fin.last N))| := fun σ => by
      --> σ : Equiv.Perm (Fin (N + 1))  ⊢ |Φ (x ∘ ⇑σ)| ≤ C * |b (x (Fin.last N))|
      by_cases c : σ (Fin.last N) = Fin.last N
      --> c : σ (Fin.last N) = Fin.last N
      · simp only [Φ, Function.comp_apply, c, abs_mul]; gcongr; /-> ⊢ |ψ (Fin.init (x ∘ ⇑σ))| ≤ C -/ exact hC _
      --> c : ¬σ (Fin.last N) = Fin.last N
      · rw [z σ c, abs_zero]; /-> ⊢ 0 ≤ C * |b (x (Fin.last N))| -/ positivity
    have bΨ : ∀ σ : Equiv.Perm (Fin (N + 1)), |Ψ (x ∘ σ)| ≤ 2 * C * |b (x (Fin.last N))| := fun σ =>
      (abs_sub _ _).trans ((add_le_add (bΦ σ) (bΦ (σ * s))).trans_eq (by ring))
    have dΦ : ∀ u, fderiv ℝ Ψ x u = fderiv ℝ ψ (Fin.init x) (Fin.init u) * b (x (Fin.last N)) +
        ψ (Fin.init x) * fderiv ℝ b (x (Fin.last N)) (u (Fin.last N)) := fun u => by
      --> u : Cfg (N + 1)
      --> ⊢ (fderiv ℝ Ψ x) u = (fderiv ℝ ψ (Fin.init x)) (Fin.init u) * b (x (Fin.last N)) + ψ (Fin.init x) * (fderiv ℝ b (x (Fin.last N))) (u (Fin.last N))
      rw [e.fderiv_eq, line_eq tΦ.diff ((line t.diff (Fin.init x) (Fin.init u)).fun_mul
        (line tb.diff (x (Fin.last N)) (u (Fin.last N)))) fun _ => rfl]
      --> ⊢ … * b (x (Fin.last N) + 0 • u (Fin.last N)) + ψ (Fin.init x + 0 • Fin.init u) * … = (fderiv ℝ ψ (Fin.init x)) (Fin.init u) * b (x (Fin.last N)) + ψ (Fin.init x) * (fderiv ℝ b (x (Fin.last N))) (u (Fin.last N))
      simp
    have k1 : ∀ i : Fin N, kin Ψ i.castSucc x = b (x (Fin.last N)) ^ 2 * kin ψ i (Fin.init x) := by
      intro i
      --> i : Fin N
      have : ∀ u : Space, Fin.init (Pi.single i.castSucc u : Cfg (N + 1)) = Pi.single i u := fun u => by
        --> u : Space  ⊢ Fin.init (Pi.single i.castSucc u) = Pi.single i u
        funext a; /-> a : Fin N  ⊢ Fin.init (Pi.single i.castSucc u) a = Pi.single i u a -/ simp [Fin.init, Pi.single_apply]
      simp [kin, dΦ, this, Finset.mul_sum, mul_pow, mul_comm]
    have k2 : kin Ψ (Fin.last N) x = grad2 b (x (Fin.last N)) * ψ (Fin.init x) ^ 2 := by
      have : ∀ u : Space, Fin.init (Pi.single (Fin.last N) u : Cfg (N + 1)) = 0 := fun u => by
        --> u : Space  ⊢ Fin.init (Pi.single (Fin.last N) u) = 0
        funext a; /-> a : Fin N  ⊢ Fin.init (Pi.single (Fin.last N) u) a = 0 a -/ simp [Fin.init]
      simp [kin, grad2, dΦ, this, Finset.mul_sum, mul_pow, mul_comm]
    have t1 : ∀ p q : Fin N, term M v Ψ x p.castSucc q.castSucc =
        b (x (Fin.last N)) ^ 2 * term M v ψ (Fin.init x) p q := fun p q => by
      --> p q : Fin N
      --> ⊢ term M v Ψ x p.castSucc q.castSucc = b (x (Fin.last N)) ^ 2 * term M v ψ (Fin.init x) p q
      have f : Equiv.swap p.castSucc q.castSucc (Fin.last N) = Fin.last N :=
        Equiv.swap_apply_of_ne_of_ne (Fin.castSucc_ne_last _).symm (Fin.castSucc_ne_last _).symm
      have g : Φ ((x ∘ Equiv.swap p.castSucc q.castSucc) ∘ s) = 0 := z (Equiv.swap p.castSucc q.castSucc * s) fun c =>
        jl ((Equiv.swap p.castSucc q.castSucc).injective (by simpa [s, f] using c))
      have i : Fin.init (x ∘ Equiv.swap p.castSucc q.castSucc) = Fin.init x ∘ Equiv.swap p q := by
        funext a; /-> a : Fin N  ⊢ Fin.init (x ∘ ⇑(Equiv.swap p.castSucc q.castSucc)) a = (Fin.init x ∘ ⇑(Equiv.swap p q)) a -/ simp only [Fin.init, Function.comp, (Fin.castSucc_injective N).swap_apply]
      rw [term, e.eq_of_nhds]; simp only [Ψ, g]; simp only [Φ, i, Function.comp_apply, f, term, Fin.init]
      --> ⊢ v ‖x p.castSucc - x q.castSucc‖ * (ψ (Fin.init x) * b (x (Fin.last N))) * ((1 - M) * (ψ (Fin.init x) * b (x (Fin.last N))) + M * (ψ (Fin.init x ∘ ⇑(Equiv.swap p q)) * b (x (Fin.last N)) - 0)) = b (x (Fin.last N)) ^ 2 * (v ‖x p.castSucc - x q.castSucc‖ * ψ (Fin.init x) * ((1 - M) * ψ (Fin.init x) + M * ψ (Fin.init x ∘ ⇑(Equiv.swap p q))))
      ring
    have t2 : ∑ q : Fin N, term M v Ψ x (Fin.last N) q.castSucc ≤
        ∑ q : Fin N, ε * A * |ψ (Fin.init x)| * b (x (Fin.last N)) ^ 2 := by
      refine Finset.sum_le_sum fun q _ => (le_abs_self _).trans ?_
      --> q : Fin N;  x✝ : q ∈ Finset.univ
      --> ⊢ |term M v Ψ x (Fin.last N) q.castSucc| ≤ ε * A * |ψ (Fin.init x)| * b (x (Fin.last N)) ^ 2
      have := (hD ‖x (Fin.last N) - x q.castSucc‖ (by
        --> ⊢ ‖x (Fin.last N) - x q.castSucc‖ ≥ D
        linarith [norm_sub_norm_le (x (Fin.last N)) (x q.castSucc), far _ a.2, le_abs_self D,
          near x a.1 _ (Fin.castSucc_ne_last q)])).le
      --> this : dist (v ‖x (Fin.last N) - x q.castSucc‖) 0 ≤ ε
      rw [Real.dist_0_eq_abs] at this
      --> this : |v ‖x (Fin.last N) - x q.castSucc‖| ≤ ε
      have b1 : |Ψ x| ≤ _ := bΨ 1
      --> b1 : |Ψ x| ≤ 2 * C * |b (x (Fin.last N))|
      rw [term]; nth_rw 1 [e.eq_of_nhds]
      --> ⊢ |v ‖x (Fin.last N) - x q.castSucc‖ * Φ x * ((1 - M) * Ψ x + M * Ψ (x ∘ ⇑(Equiv.swap (Fin.last N) q.castSucc)))| ≤ …
      grw [abs_mul, abs_mul, this, abs_add_le, abs_mul (1 - M), abs_mul M, bΨ, b1]
      --> ⊢ ε * |Φ x| * (|1 - M| * (2 * C * |b (x (Fin.last N))|) + |M| * (2 * C * |b (x (Fin.last N))|)) ≤ …
      rw [hA, ← sq_abs (b _)]; simp only [Φ, abs_mul]; apply le_of_eq; /-> ⊢ ε * (|ψ (Fin.init x)| * |b (x (Fin.last N))|) * … = ε * ((|1 - M| + |M|) * (2 * C)) * |ψ (Fin.init x)| * |b (x (Fin.last N))| ^ 2 -/ ring
    rw [indicator_of_mem a, dens, dens]
    --> ⊢ (20.72 * ∑ i, kin Ψ i x + ∑ i, ∑ j, if j < i then term M v Ψ x i j else 0) ≤ b (x (Fin.last N)) ^ 2 * ((20.72 * ∑ i, kin ψ i (Fin.init x) + ∑ i, ∑ j, if j < i then term M v ψ (Fin.init x) i j else 0) + ε * ↑N * A * |ψ (Fin.init x)|) + …
    simp only [Fin.sum_univ_castSucc, k1, k2, t1, Fin.castSucc_lt_castSucc_iff, Fin.castSucc_lt_last,
      (Fin.le_last _).not_gt, if_true, if_false, add_zero, ← mul_ite_zero, ← Finset.mul_sum]
    --> ⊢ 20.72 * (b (x (Fin.last N)) ^ 2 * ∑ i, kin ψ i (Fin.init x) + grad2 b (x (Fin.last N)) * ψ (Fin.init x) ^ 2) + ((b (x (Fin.last N)) ^ 2 * ∑ i, ∑ i_1, if i_1 < i then term M v ψ (Fin.init x) i i_1 else 0) + ∑ x_1, term M v Ψ x (Fin.last N) x_1.castSucc) ≤ …
    rw [Fin.sum_const, nsmul_eq_mul] at t2
    --> t2 : ∑ q, term M v Ψ x (Fin.last N) q.castSucc ≤ ↑N * (ε * A * |ψ (Fin.init x)| * b (x (Fin.last N)) ^ 2)
    linarith
  --> l2 : ∫ (x : Cfg (N + 1)), K.indicator (dens M v Ψ) x ∂volume ≤ (∫ (x : Space), b x ^ 2) * (∫ (x : Cfg N), dens M v ψ x ∂volume + ε * ↑N * A * ∫ (x : Cfg N), |ψ x| ∂volume) + 20.72 * ((∫ (x : Space), grad2 b x) * ∫ (x : Cfg N), ψ x ^ 2 ∂volume)
  have := mul_le_mul_of_nonneg_right bg (i2.le.nonneg fun _ => sq_nonneg _)
  --> this : (∫ (y : Space), grad2 b y) * ∫ (x : Cfg N), ψ x ^ 2 ∂volume ≤ (ε * ∫ (y : Space), b y ^ 2) * ∫ (x : Cfg N), ψ x ^ 2 ∂volume
  exact le_of_mul_le_mul_left (by linarith) bp

def pot (g r : ℝ) : ℝ := -31 * g * exp (-(r / 1.8) ^ 2)
@[fun_prop] lemma pot_cont (g : ℝ) : Continuous (pot g) := by unfold pot; /-> ⊢ Continuous fun r => -31 * g * rexp (-(r / 1.8) ^ 2) -/ fun_prop
lemma pot_lim (g : ℝ) : Tendsto (pot g) atTop (𝓝 0) := by
  have := (tendsto_exp_neg_atTop_nhds_zero.comp ((tendsto_pow_atTop two_ne_zero).comp
    (tendsto_id.atTop_div_const (r := (1.8 : ℝ)) (by norm_num)))).const_mul (-31 * g)
  --> this : Tendsto (fun x => -31 * g * ((fun x => rexp (-x)) ∘ (fun x => x ^ 2) ∘ fun x => id x / 1.8) x) atTop (𝓝 (-31 * g * 0))
  rwa [mul_zero] at this

lemma relative {v : ℝ → ℝ} (cv : Continuous v) (h : Stable M 2 v) {F : Space → ℝ} (t : Test F)
    (ev : ∀ x, F (-x) = F x) : 0 ≤ ∫ x, (41.44 * grad2 F x + v ‖x‖ * F x ^ 2) := by
  refine nonneg_of_small (b := 41.44 * ∫ x, F x ^ 2) fun ε e0 => ?_
  --> ε : ℝ;  e0 : 0 < ε
  --> ⊢ 0 ≤ (∫ (x : Space), 41.44 * grad2 F x + v ‖x‖ * F x ^ 2) + ε * (41.44 * ∫ (x : Space), F x ^ 2)
  obtain ⟨b, tb, -, bp, bg⟩ := bump e0 0
  --> b : Space → ℝ;  tb : Test b;  bp : 0 < ∫ (y : Space), b y ^ 2
  --> bg : ∫ (y : Space), grad2 b y ≤ ε * ∫ (y : Space), b y ^ 2
  let L : Cfg 2 ≃ₗ[ℝ] YY :=
    { toFun := fun x => (x 1 - x 0, x 1 + x 0)
      invFun := fun y => ![(1 / 2 : ℝ) • (y.2 - y.1), (1 / 2 : ℝ) • (y.2 + y.1)]
      map_add' := fun _ _ => by simp; /-> x✝¹ x✝ : Cfg 2  ⊢ x✝¹ 1 + x✝ 1 - (x✝¹ 0 + x✝ 0) = x✝¹ 1 - x✝¹ 0 + (x✝ 1 - x✝ 0) ∧ x✝¹ 1 + x✝ 1 + (x✝¹ 0 + x✝ 0) = x✝¹ 1 + x✝¹ 0 + (x✝ 1 + x✝ 0) -/ constructor <;> module
      map_smul' := fun _ _ => by simp [smul_sub]
      left_inv := fun x => by funext i; /-> x : Cfg 2;  i : Fin (Nat.succ 1)  ⊢ (fun y => ![(1 / 2) • (y.2 - y.1), (1 / 2) • (y.2 + y.1)]) ((fun x => (x 1 - x 0, x 1 + x 0)) x) i = x i -/ fin_cases i <;> simp <;> module
      right_inv := fun y => by simp [Prod.ext_iff]; constructor <;> module }
  let ψ : Cfg 2 → ℝ := fun x => F (x 1 - x 0) * b (x 1 + x 0)
  have tψ : Test ψ := ⟨(t.1.comp (by fun_prop)).mul (tb.1.comp (by fun_prop)),
    (HasCompactSupport.intro (f := fun y : YY => F y.1 * b y.2) (t.2.prod tb.2) fun x hx =>
      by_contra fun c => hx ⟨subset_tsupport _ (left_ne_zero_of_mul c),
        subset_tsupport _ (right_ne_zero_of_mul c)⟩).comp_homeomorph
      L.toContinuousLinearEquiv.toHomeomorph⟩
  have l := h ψ tψ fun i j a b => by unfold SameSpin at b; /-> tb : Test b✝;  bp : 0 < ∫ (y : Space), b✝ y ^ 2;  bg : ∫ (y : Space), grad2 b✝ y ≤ ε * ∫ (y : Space), b✝ y ^ 2;  i j : Fin 2;  a : i ≠ j;  b : ↑i % 2 = ↑j % 2  ⊢ ∀ (x : Fin 2 → Space), ψ (x ∘ ⇑(Equiv.swap i j)) = -ψ x -/ omega
  --> l : 0 ≤ ∫ (x : Cfg 2), dens M v ψ x
  have d : ∀ x u, fderiv ℝ ψ x u = fderiv ℝ F (x 1 - x 0) (u 1 - u 0) * b (x 1 + x 0) +
      F (x 1 - x 0) * fderiv ℝ b (x 1 + x 0) (u 1 + u 0) := fun x u => by
    --> x u : Cfg 2
    --> ⊢ (fderiv ℝ ψ x) u = (fderiv ℝ F (x 1 - x 0)) (u 1 - u 0) * b (x 1 + x 0) + F (x 1 - x 0) * (fderiv ℝ b (x 1 + x 0)) (u 1 + u 0)
    rw [line_eq tψ.diff ((line t.diff (x 1 - x 0) (u 1 - u 0)).fun_mul
      (line tb.diff (x 1 + x 0) (u 1 + u 0))) fun _ => by
        --> ⊢ ψ (x + x✝ • u) = F (x 1 - x 0 + x✝ • (u 1 - u 0)) * b (x 1 + x 0 + x✝ • (u 1 + u 0))
        simp only [ψ, Pi.add_apply, Pi.smul_apply]; /-> ⊢ F (x 1 + x✝ • u 1 - (x 0 + x✝ • u 0)) * b (x 1 + x✝ • u 1 + (x 0 + x✝ • u 0)) = … -/ congr 2 <;> module]
    --> ⊢ … * b (x 1 + x 0 + 0 • (u 1 + u 0)) + F (x 1 - x 0 + 0 • (u 1 - u 0)) * … = (fderiv ℝ F (x 1 - x 0)) (u 1 - u 0) * b (x 1 + x 0) + F (x 1 - x 0) * (fderiv ℝ b (x 1 + x 0)) (u 1 + u 0)
    simp
  have i : HasInt (fun x => 41.44 * grad2 F x + v ‖x‖ * F x ^ 2) _ :=
    t.int (by have := t.cont; have := t.cont'; unfold grad2; fun_prop) fun x a b => by simp [grad2, a, b]
  --> i : HasInt (fun x => 41.44 * grad2 F x + v ‖x‖ * F x ^ 2) (∫ (x : Space), 41.44 * grad2 F x + v ‖x‖ * F x ^ 2 ∂volume) volume
  obtain ⟨J, J0, hJ⟩ := haar_change volume (volume.prod volume) L
  --> J : ℝ;  J0 : 0 < J
  --> hJ : ∀ (f : Space × Space → ℝ), ∫ (x : Cfg 2), f (L x) = J * ∫ (y : Space × Space), f y ∂volume.prod volume ∧ (Integrable (fun x => f (L x)) volume ↔ Integrable f (volume.prod volume))
  have e := congrArg (J * ·) ((i.prod tb.sq).add ((t.sq.prod tb.grad).mul 41.44)).2
  --> e : J * ∫ (x : Space × Space), (41.44 * grad2 F x.1 + v ‖x.1‖ * F x.1 ^ 2) * b x.2 ^ 2 + 41.44 * (F x.1 ^ 2 * grad2 b x.2) ∂volume.prod volume = J * (((∫ (x : Space), 41.44 * grad2 F x + v ‖x‖ * F x ^ 2 ∂volume) * ∫ (x : Space), b x ^ 2) + 41.44 * ((∫ (x : Space), F x ^ 2) * ∫ (x : Space), grad2 b x))
  rw [← (hJ _).1] at e
  --> e : ∫ (x : Cfg 2), (41.44 * grad2 F (L x).1 + v ‖(L x).1‖ * F (L x).1 ^ 2) * b (L x).2 ^ 2 + 41.44 * (F (L x).1 ^ 2 * grad2 b (L x).2) = …
  have l := nonneg_of_mul_nonneg_right (l.trans_eq (Eq.trans (by
    --> ⊢ ∫ (x : Cfg 2), dens M v ψ x = ∫ (x : Cfg 2), (41.44 * grad2 F (L x).1 + v ‖(L x).1‖ * F (L x).1 ^ 2) * b (L x).2 ^ 2 + 41.44 * (F (L x).1 ^ 2 * grad2 b (L x).2)
    congr 1; ext x
    --> x : Cfg 2  ⊢ dens M v ψ x = …
    have : ψ (x ∘ Equiv.swap 1 0) = ψ x := by simp [ψ, ← ev (x 0 - x 1), add_comm]
    simp [dens, Fin.sum_univ_two, Fin.sum_univ_three, kin, term, this, d, L, grad2]
    simp only [ψ]; ring) e)) J0
  --> l : 0 ≤ ((∫ (x : Space), 41.44 * grad2 F x + v ‖x‖ * F x ^ 2 ∂volume) * ∫ (x : Space), b x ^ 2) + 41.44 * ((∫ (x : Space), F x ^ 2) * ∫ (x : Space), grad2 b x)
  have := mul_le_mul_of_nonneg_right bg (t.sq.le.nonneg fun _ => sq_nonneg _)
  --> this : (∫ (y : Space), grad2 b y) * ∫ (x : Space), F x ^ 2 ≤ (ε * ∫ (y : Space), b y ^ 2) * ∫ (x : Space), F x ^ 2
  exact le_of_mul_le_mul_left (by linarith) bp

/-- The radial inequality, on smooth functions that are constant near both ends. -/
def Rad (lam : ℝ) : Prop := ∀ (F : ℝ → ℝ) (a B : ℝ), 0 < a → ContDiff ℝ (⊤ : ℕ∞) F →
  (∀ r, 0 ≤ r → r ≤ a → F r = F 0) → (∀ r, B ≤ r → F r = 0) →
  0 ≤ ∫ r in Ioi 0, r ^ 2 * (deriv F r ^ 2 - lam * (exp (-r ^ 2) * F r ^ 2))

lemma rad_of {g : ℝ} (h : Stable M 2 (pot g)) : Rad (2511 / 1036 * g) := by
  intro F a B a0 sm c0 c1
  --> F : ℝ → ℝ;  a B : ℝ;  a0 : 0 < a;  sm : ContDiff ℝ (↑⊤) F;  c0 : ∀ (r : ℝ), 0 ≤ r → r ≤ a → F r = F 0
  --> c1 : ∀ (r : ℝ), B ≤ r → F r = 0
  --> ⊢ 0 ≤ ∫ (r : ℝ) in Ioi 0, r ^ 2 * (deriv F r ^ 2 - 2511 / 1036 * g * (rexp (-r ^ 2) * F r ^ 2))
  let G : Space → ℝ := fun x => F (5 / 9 * ‖x‖)
  have t : Test G := by
    refine ⟨contDiff_iff_contDiffAt.2 fun x => ?_, .intro (isCompact_closedBall 0 (9 / 5 * B))
      fun x hx => c1 _ (by rw [mem_closedBall_zero_iff] at hx; /-> x : Space;  hx : ¬‖x‖ ≤ 9 / 5 * B  ⊢ B ≤ 5 / 9 * ‖x‖ -/ linarith)⟩
    --> x : Space  ⊢ ContDiffAt ℝ (↑⊤) G x
    by_cases hx : x = 0
    --> hx : x = 0
    · refine (contDiffAt_const (c := F 0)).congr_of_eventuallyEq ?_
      --> ⊢ G =ᶠ[𝓝 x] fun x => F 0
      filter_upwards [Metric.ball_mem_nhds x a0] with y hy
      --> y : Space;  hy : y ∈ Metric.ball x a  ⊢ G y = F 0
      rw [hx, mem_ball_zero_iff] at hy
      --> hy : ‖y‖ < a
      exact c0 _ (by positivity) (by linarith)
    --> hx : ¬x = 0
    · exact sm.contDiffAt.comp _ (contDiffAt_const.mul (contDiffAt_norm ℝ hx))
  have l := relative (pot_cont g) h t fun x => by simp [G]
  --> l : 0 ≤ ∫ (x : Space), 41.44 * grad2 G x + pot g ‖x‖ * G x ^ 2
  let f : ℝ → ℝ := fun r => deriv F r ^ 2 - 2511 / 1036 * g * (exp (-r ^ 2) * F r ^ 2)
  rw [integral_congr_ae (g := fun x : Space => 1036 / 81 * f ‖(5 / 9 : ℝ) • x‖), integral_const_mul,
    Measure.integral_comp_smul volume (fun x : Space => f ‖x‖), integral_fun_norm_addHaar] at l
  --> l : 0 ≤ 1036 / 81 * |((5 / 9) ^ Module.finrank ℝ Space)⁻¹| • Module.finrank ℝ Space • volume.real (Metric.ball 0 1) • ∫ (y : ℝ) in Ioi 0, y ^ (Module.finrank ℝ Space - 1) • f y
  · have p : 0 < π * 4 / 3 := by positivity
    simpa [Measure.real, EuclideanSpace.volume_ball_fin_three, p.le, p] using l
  --> ⊢ (fun x => 41.44 * grad2 G x + pot g ‖x‖ * G x ^ 2) =ᵐ[volume] fun x => 1036 / 81 * f ‖(5 / 9) • x‖
  filter_upwards [ae_ne0] with x hx
  --> x : Space;  hx : 0 < ‖x‖  ⊢ 41.44 * grad2 G x + pot g ‖x‖ * G x ^ 2 = 1036 / 81 * f ‖(5 / 9) • x‖
  have d : ∀ u, fderiv ℝ G x u = deriv F (5 / 9 * ‖x‖) * (5 / 9) / ‖x‖ * ⟪x, u⟫ := fun u => by
    --> u : Space  ⊢ (fderiv ℝ G x) u = deriv F (5 / 9 * ‖x‖) * (5 / 9) / ‖x‖ * ⟪x, u⟫
    rw [line_eq t.diff ((sm.differentiable (by simp) _).hasDerivAt.comp 0
      (((((hasDerivAt_id' (0 : ℝ)).smul_const u).const_add x).norm_sq.sqrt
        (by simpa using hx)).const_mul (5 / 9))) fun t => by simp [G]]
    --> ⊢ deriv F (5 / 9 * √(‖x + 0 • u‖ ^ 2)) * (5 / 9 * (2 * ⟪x + 0 • u, 1 • u⟫ / (2 * √(‖x + 0 • u‖ ^ 2)))) = …
    simp; /-> ⊢ deriv F (5 / 9 * ‖x‖) * (5 / 9 * (2 * ⟪x, u⟫ / (2 * ‖x‖))) = deriv F (5 / 9 * ‖x‖) * (5 / 9) / ‖x‖ * ⟪x, u⟫ -/ field_simp
  have e : grad2 G x = (deriv F (5 / 9 * ‖x‖) * (5 / 9) / ‖x‖) ^ 2 * ‖x‖ ^ 2 := by
    rw [nsq]; simp [grad2, d, Fin.sum_univ_three, EuclideanSpace.inner_single_right]; /-> ⊢ (deriv F (5 / 9 * ‖x‖) * (5 / 9) / ‖x‖ * x.ofLp 0) ^ 2 + (deriv F (5 / 9 * ‖x‖) * (5 / 9) / ‖x‖ * x.ofLp 1) ^ 2 + (deriv F (5 / 9 * ‖x‖) * (5 / 9) / ‖x‖ * x.ofLp 2) ^ 2 = … * (x.ofLp 0 ^ 2 + x.ofLp 1 ^ 2 + x.ofLp 2 ^ 2) -/ ring
  rw [e, norm_smul, Real.norm_of_nonneg (by norm_num), pot,
    show ‖x‖ / 1.8 = 5 / 9 * ‖x‖ by norm_num; /-> ⊢ ‖x‖ / (9 / 5) = 5 / 9 * ‖x‖ -/ ring]
  --> ⊢ 41.44 * ((deriv F (5 / 9 * ‖x‖) * (5 / 9) / ‖x‖) ^ 2 * ‖x‖ ^ 2) + -31 * g * rexp (-(5 / 9 * ‖x‖) ^ 2) * G x ^ 2 = 1036 / 81 * f (5 / 9 * ‖x‖)
  simp only [f, G]; generalize 5 / 9 * ‖x‖ = r; field_simp; /-> r : ℝ  ⊢ (41.44 * deriv F r ^ 2 * 5 ^ 2 + -(9 ^ 2 * 31 * g * rexp (-r ^ 2) * F r ^ 2)) * 81 = 9 ^ 2 * (deriv F r ^ 2 * 1036 - g * rexp (-r ^ 2) * F r ^ 2 * 2511) -/ ring

/-- The even (`s = 1`) or odd (`s = -1`) part of a pair's potential energy. -/
def VV (s : ℝ) (ψ : Cfg N → ℝ) (i j : Fin N) (x : Cfg N) : ℝ :=
  ga 1 ((5 / 9 : ℝ) • (x i - x j)) * ((ψ x + s * ψ (x ∘ Equiv.swap i j)) / 2) ^ 2

lemma four_pos (bud : Budget) (sc : SchurOK) {lam : ℝ} (l1 : 2.684 ≤ lam) (l2 : lam ≤ 2.6841)
    (h : OneD lam) {ψ : Cfg 4 → ℝ} (t : Test ψ) (h1 : ∀ x, ψ (x ∘ Equiv.swap 0 2) = -ψ x)
    (h2 : ∀ x, ψ (x ∘ Equiv.swap 1 3) = -ψ x) :
    4 * lam * ∫ x, VV 1 ψ 1 0 x ≤ 81 / 50 * ∫ x, ∑ i, kin ψ i x := by
  have g0 := gv_pos (b := 1 / 4) (by norm_num)
  --> g0 : 0 < gv (1 / 4)
  have g1 : 3.5449 ^ 3 ≤ gv (1 / 4) := by
    unfold gv; gcongr; /-> ⊢ 3.5449 ≤ √(π / (1 / 4)) -/ exact le_sqrt_of_sq_le (by linarith [pi_gt_d6])
  have g2 : gv (1 / 4) ≤ 3.54491 ^ 3 := by
    unfold gv; gcongr; /-> ⊢ √(π / (1 / 4)) ≤ 3.54491 -/ exact sqrt_le_iff.2 ⟨by norm_num, by linarith [pi_lt_d6]⟩
  let L : E4 ≃L[ℝ] Cfg 4 := PiLp.continuousLinearEquiv 2 ℝ _
  have hL : ∀ x, L x = x.ofLp := fun _ => rfl
  obtain ⟨Ψ, hΨ⟩ : ∃ Ψ : SchwartzMap E4 ℂ, ⇑Ψ = Complex.ofRealCLM ∘ ψ ∘ L :=
    ⟨((t.2.comp_homeomorph L.toHomeomorph).comp_left Complex.ofReal_zero).toSchwartzMap
      (Complex.ofRealCLM.contDiff.comp (t.1.comp L.contDiff)), rfl⟩
  have := four_schwartz bud sc (w := lam / gv (1 / 4)) ((le_div_iff₀ g0).2 (by linarith))
    ((div_le_iff₀ g0).2 (by linarith)) (tb_of h) Ψ (fun p => by simp [hΨ, hL, sw_apply, h1])
    (fun p => by simp [hΨ, hL, sw_apply, h2])
  --> this : 4 * (lam / gv (1 / 4)) * (gv (1 / 4) * ∫ (x : E4), ga 1 ((5 / 9) • (x.ofLp 1 - x.ofLp 0)) * ‖(Ψ x + Ψ ((sw 1 0) x)) / 2‖ ^ 2) ≤ 81 / 50 * ∫ (x : E4), ∑ i, ∑ k, ‖(fderiv ℝ (⇑Ψ) x) (WithLp.toLp 2 (Pi.single i (EuclideanSpace.single k 1)))‖ ^ 2
  rw [mul_assoc, ← mul_assoc (lam / _), div_mul_cancel₀ _ g0.ne', ← mul_assoc] at this
  --> this : 4 * lam * … ≤ …
  obtain ⟨J, J0, hJ⟩ := haar_change volume volume L.toLinearEquiv
  --> J : ℝ;  J0 : 0 < J
  --> hJ : ∀ (f : Cfg 4 → ℝ), ∫ (x : E4), f (↑L x) = J * ∫ (y : Cfg 4), f y ∧ (Integrable (fun x => f (↑L x)) volume ↔ Integrable f volume)
  refine le_of_mul_le_mul_left ?_ J0
  --> ⊢ J * (4 * lam * ∫ (x : Cfg 4), VV 1 ψ 1 0 x) ≤ J * (81 / 50 * ∫ (x : Cfg 4), ∑ i, kin ψ i x)
  rw [mul_left_comm, mul_left_comm J, ← (hJ _).1, ← (hJ _).1]
  --> ⊢ 4 * lam * ∫ (x : E4), VV 1 ψ 1 0 (↑L x) ≤ 81 / 50 * ∫ (x : E4), ∑ i, kin ψ i (↑L x)
  refine le_trans (le_of_eq ?_) (this.trans_eq ?_) <;> congr 2 <;> ext x
  --> x : E4
  --> ⊢ VV 1 ψ 1 0 (↑L x) = ga 1 ((5 / 9) • (x.ofLp 1 - x.ofLp 0)) * ‖(Ψ x + Ψ ((sw 1 0) x)) / 2‖ ^ 2
  · rw [cnsq]; /-> ⊢ VV 1 ψ 1 0 (↑L x) = … * (((Ψ x + Ψ ((sw 1 0) x)) / 2).re ^ 2 + ((Ψ x + Ψ ((sw 1 0) x)) / 2).im ^ 2) -/ simp [VV, hΨ, hL, sw_apply]
  --> x : E4
  --> ⊢ ∑ i, ∑ k, ‖(fderiv ℝ (⇑Ψ) x) (WithLp.toLp 2 (Pi.single i (EuclideanSpace.single k 1)))‖ ^ 2 = ∑ i, kin ψ i (↑L x)
  · rw [hΨ, (Complex.ofRealCLM.hasFDerivAt.comp x ((t.diff _).hasFDerivAt.comp x L.hasFDerivAt)).fderiv]
    --> ⊢ ∑ i, ∑ k, ‖(Complex.ofRealCLM ∘SL fderiv ℝ ψ (L x) ∘SL ↑L) …‖ ^ 2 = ∑ i, kin ψ i (↑L x)
    simp [kin, hL]

end Tetra
end

/-! ## The two-body threshold, from a solution of the radial equation that ends almost flat -/
noncomputable section
namespace Tetra
open Real Set Filter Topology

lemma mono_of {f : ℝ → ℝ} {a b : ℝ} (l : a ≤ b)
    (h : ∀ x, a ≤ x → x ≤ b → ∃ d, HasDerivAt f d x ∧ 0 ≤ d) : f a ≤ f b := by
  choose! d h1 h2 using h
  --> d : ℝ → ℝ;  h1 : ∀ (x : ℝ), a ≤ x → x ≤ b → HasDerivAt f (d x) x
  --> h2 : ∀ (x : ℝ), a ≤ x → x ≤ b → 0 ≤ d x
  exact monotoneOn_of_hasDerivWithinAt_nonneg (convex_Icc a b) (f' := d)
    (fun x hx => (h1 x hx.1 hx.2).continuousAt.continuousWithinAt)
    (fun x hx => (h1 x (interior_subset hx).1 (interior_subset hx).2).hasDerivWithinAt)
    (fun x hx => h2 x (interior_subset hx).1 (interior_subset hx).2) ⟨le_rfl, l⟩ ⟨l, le_rfl⟩ l

lemma abs_of {f g : ℝ → ℝ} {a b : ℝ} (l : a ≤ b)
    (h : ∀ x, a ≤ x → x ≤ b → ∃ d e, HasDerivAt f d x ∧ HasDerivAt g e x ∧ |d| ≤ e) :
    |f b - f a| ≤ g b - g a := by
  have p := mono_of (f := fun x => g x + f x) l fun x s t => by
    --> x : ℝ;  s : a ≤ x;  t : x ≤ b  ⊢ ∃ d, HasDerivAt (fun x => g x + f x) d x ∧ 0 ≤ d
    obtain ⟨d, e, a, b, c⟩ := h x s t; /-> l : a✝ ≤ b✝;  h : ∀ (x : ℝ), a✝ ≤ x → x ≤ b✝ → ∃ d e, HasDerivAt f d x ∧ HasDerivAt g e x ∧ |d| ≤ e;  s : a✝ ≤ x;  t : x ≤ b✝;  d e : ℝ;  a : HasDerivAt f d x;  b : HasDerivAt g e x;  c : |d| ≤ e -/ exact ⟨_, b.add a, by linarith [(abs_le.1 c).1]⟩
  --> p : g a + f a ≤ g b + f b
  have q := mono_of (f := fun x => g x - f x) l fun x s t => by
    --> x : ℝ;  s : a ≤ x;  t : x ≤ b  ⊢ ∃ d, HasDerivAt (fun x => g x - f x) d x ∧ 0 ≤ d
    obtain ⟨d, e, a, b, c⟩ := h x s t; /-> l : a✝ ≤ b✝;  h : ∀ (x : ℝ), a✝ ≤ x → x ≤ b✝ → ∃ d e, HasDerivAt f d x ∧ HasDerivAt g e x ∧ |d| ≤ e;  p : g a✝ + f a✝ ≤ g b✝ + f b✝;  s : a✝ ≤ x;  t : x ≤ b✝;  d e : ℝ;  a : HasDerivAt f d x;  b : HasDerivAt g e x;  c : |d| ≤ e -/ exact ⟨_, b.sub a, by linarith [(abs_le.1 c).2]⟩
  --> q : g a - f a ≤ g b - f b
  exact abs_le.2 ⟨by linarith, by linarith⟩

lemma prim {f : ℝ → ℝ} (c : Continuous f) (a x : ℝ) :
    HasDerivAt (fun x => ∫ t in a..x, f t) (f x) x := (c.integral_hasStrictDerivAt a x).hasDerivAt
lemma dsq (x : ℝ) : HasDerivAt (fun x : ℝ => x ^ 2) (2 * x) x := by simpa using hasDerivAt_pow 2 x

structure Sol (lam R : ℝ) (u v : ℝ → ℝ) : Prop where
  cu : Continuous u
  cv : Continuous v
  u0 : u 0 = 0
  v0 : v 0 = 1
  du : ∀ r, 0 ≤ r → r ≤ R → HasDerivAt u (v r) r
  dv : ∀ r, 0 ≤ r → r ≤ R → HasDerivAt v (-(lam * exp (-r ^ 2) * u r)) r

lemma growth {f : ℝ → ℝ} (c : Continuous f) :
    ∃ ρ : ℝ → ℝ, ρ 0 = 1 ∧ Continuous ρ ∧ ∀ r, HasDerivAt ρ (ρ r * f r) r := by
  have d := fun r => (prim c 0 r).exp
  --> d : ∀ (r : ℝ), HasDerivAt (fun x => rexp (∫ (t : ℝ) in 0..x, f t)) (rexp (∫ (t : ℝ) in 0..r, f t) * f r) r
  exact ⟨fun x => exp (∫ t in (0 : ℝ)..x, f t), by simp,
    continuous_iff_continuousAt.2 fun r => (d r).continuousAt, d⟩

lemma sol_exists {lam R : ℝ} (l0 : 0 ≤ lam) (l1 : lam ≤ 3) (R0 : 0 ≤ R) : ∃ u v, Sol lam R u v := by
  have b : ∀ r : ℝ, |lam * exp (-r ^ 2) - 1| ≤ 2 := fun r => by
    --> r : ℝ  ⊢ |lam * rexp (-r ^ 2) - 1| ≤ 2
    have := exp_le_one_iff.2 (neg_nonpos.2 (sq_nonneg r))
    --> this : rexp (-r ^ 2) ≤ 1
    rw [abs_le]; /-> ⊢ -2 ≤ lam * rexp (-r ^ 2) - 1 ∧ lam * rexp (-r ^ 2) - 1 ≤ 2 -/ constructor <;> nlinarith [exp_pos (-r ^ 2)]
  have pl : IsPicardLindelof (fun r θ : ℝ => 1 + (lam * exp (-r ^ 2) - 1) * sin θ ^ 2) (tmin := -1)
      (tmax := R + 1) ⟨0, by simp, by linarith⟩ 0 ⟨3 * (R + 1), by positivity⟩ 0 3 4 := by
    refine ⟨fun t _ => (LipschitzWith.of_dist_le_mul fun x y => ?_).lipschitzOnWith,
      fun _ _ => by fun_prop, fun t _ x _ => ?_, ?_⟩
    --> t : ℝ;  x✝ : t ∈ Icc (-1) (R + 1);  x y : ℝ
    --> ⊢ dist (1 + (lam * rexp (-t ^ 2) - 1) * sin x ^ 2) (1 + (lam * rexp (-t ^ 2) - 1) * sin y ^ 2) ≤ ↑4 * dist x y
    · rw [Real.dist_eq, Real.dist_eq, add_sub_add_left_eq_sub, ← mul_sub, sq_sub_sq, abs_mul, abs_mul]
      --> ⊢ |lam * rexp (-t ^ 2) - 1| * (|sin x + sin y| * |sin x - sin y|) ≤ ↑4 * |x - y|
      grw [b, abs_sin_sub_sin_le, abs_add_le, abs_sin_le_one, abs_sin_le_one]
      --> ⊢ 2 * ((1 + 1) * |x - y|) ≤ ↑4 * |x - y|
      push_cast; /-> ⊢ 2 * ((1 + 1) * |x - y|) ≤ 4 * |x - y| -/ linarith
    --> t : ℝ;  x✝¹ : t ∈ Icc (-1) (R + 1);  x : ℝ;  x✝ : x ∈ Metric.closedBall 0 ↑⟨3 * (R + 1), ⋯⟩
    --> ⊢ ‖1 + (lam * rexp (-t ^ 2) - 1) * sin x ^ 2‖ ≤ ↑3
    · grw [Real.norm_eq_abs, abs_add_le, abs_mul, b, abs_pow, abs_sin_le_one]; /-> ⊢ |1| + 2 * 1 ^ 2 ≤ ↑3 -/ norm_num
    --> ⊢ ↑3 * max (R + 1 - ↑⟨0, ⋯⟩) (↑⟨0, ⋯⟩ - -1) ≤ ↑⟨3 * (R + 1), ⋯⟩ - ↑0
    · rw [max_eq_left (by simpa)]; change (3 : ℝ) * (R + 1 - 0) ≤ 3 * (R + 1) - 0; simp
  obtain ⟨α, a0, da⟩ := pl.exists_eq_forall_mem_Icc_hasDerivWithinAt₀
  --> α : ℝ → ℝ;  a0 : α ↑⟨0, ⋯⟩ = 0
  --> da : ∀ t ∈ Icc (-1) (R + 1), HasDerivWithinAt α (1 + (lam * rexp (-t ^ 2) - 1) * sin (α t) ^ 2) (Icc (-1) (R + 1)) t
  obtain ⟨θ, cθ, θ0, dθ⟩ : ∃ θ : ℝ → ℝ, Continuous θ ∧ θ 0 = 0 ∧ ∀ r, 0 ≤ r → r ≤ R →
      HasDerivAt θ (1 + (lam * exp (-r ^ 2) - 1) * sin (θ r) ^ 2) r := by
    have l : -1 ≤ R + 1 := by linarith
    have ca : ContinuousOn α (Icc (-1) (R + 1)) := fun x hx => (da x hx).continuousWithinAt
    refine ⟨fun r => α (projIcc _ _ l r), ca.comp_continuous (f := fun r => (projIcc _ _ l r).1)
      (by fun_prop) fun r => (projIcc _ _ l r).2, ?_, fun r a b => ?_⟩
    --> ⊢ (fun r => α ↑(projIcc (-1) (R + 1) l r)) 0 = 0
    · dsimp only; rw [projIcc_of_mem l ⟨by simp, by linarith⟩]; /-> ⊢ α ↑⟨0, ⋯⟩ = 0 -/ exact a0
    --> r : ℝ;  a : 0 ≤ r;  b : r ≤ R
    --> ⊢ HasDerivAt (fun r => α ↑(projIcc (-1) (R + 1) l r)) (1 + (lam * rexp (-r ^ 2) - 1) * sin ((fun r => α ↑(projIcc (-1) (R + 1) l r)) r) ^ 2) r
    have n : Icc (-1) (R + 1) ∈ 𝓝 r := Icc_mem_nhds (by linarith) (by linarith)
    dsimp only; rw [projIcc_of_mem l (mem_of_mem_nhds n)]
    --> ⊢ HasDerivAt (fun r => α ↑(projIcc (-1) (R + 1) l r)) (1 + (lam * rexp (-r ^ 2) - 1) * sin (α ↑⟨r, ⋯⟩) ^ 2) r
    exact ((da r (mem_of_mem_nhds n)).hasDerivAt n).congr_of_eventuallyEq
      (by filter_upwards [n] with x hx; /-> x : ℝ;  hx : x ∈ Icc (-1) (R + 1)  ⊢ α ↑(projIcc (-1) (R + 1) l x) = α x -/ rw [projIcc_of_mem l hx])
  clear da a0 α pl
  obtain ⟨ρ, ρ0, cρ, dρ⟩ := growth (f := fun r => (1 - lam * exp (-r ^ 2)) * sin (θ r) * cos (θ r))
    (by fun_prop)
  --> ρ : ℝ → ℝ;  ρ0 : ρ 0 = 1;  cρ : Continuous ρ
  --> dρ : ∀ (r : ℝ), HasDerivAt ρ (ρ r * ((1 - lam * rexp (-r ^ 2)) * sin (θ r) * cos (θ r))) r
  refine ⟨fun r => ρ r * sin (θ r), fun r => ρ r * cos (θ r), by fun_prop, by fun_prop, by simp [θ0],
    by simp [θ0, ρ0], fun r a b => ((dρ r).fun_mul (dθ r a b).sin).congr_deriv (by ring),
    fun r a b => ((dρ r).fun_mul (dθ r a b).cos).congr_deriv ?_⟩
  --> r : ℝ;  a : 0 ≤ r;  b : r ≤ R
  --> ⊢ ρ r * ((1 - lam * rexp (-r ^ 2)) * sin (θ r) * cos (θ r)) * cos (θ r) + ρ r * (-sin (θ r) * (1 + (lam * rexp (-r ^ 2) - 1) * sin (θ r) ^ 2)) = -(lam * rexp (-r ^ 2) * (ρ r * sin (θ r)))
  linear_combination ρ r * (1 - lam * exp (-r ^ 2)) * sin (θ r) * sin_sq_add_cos_sq (θ r)

section
variable {lam R δ : ℝ} {u v : ℝ → ℝ}

lemma Sol.zero (S : Sol lam R u v) (l0 : 0 ≤ lam) (l1 : lam ≤ 2.7) {a r : ℝ} (a0 : 0 ≤ a) (z : u a = 0)
    (r0 : a ≤ r) (r1 : r ≤ R) : |v r| ≤ |v a| ∧ |u r| ≤ |v a| * r ∧
      |v r - v a| ≤ |v a| * 1.35 * (exp (-a ^ 2) - exp (-r ^ 2)) := by
  have A : ∀ r, a ≤ r → r ≤ R → |v r| ≤ |v a| := fun r r0 r1 => by
    --> r0✝ : a ≤ r✝;  r1✝ : r✝ ≤ R  ⊢ |v r| ≤ |v a|
    have := mono_of (f := fun r => -(v r ^ 2 + lam * exp (-r ^ 2) * u r ^ 2)) r0 fun x p q =>
      ⟨_, (((S.dv x (a0.trans p) (q.trans r1)).fun_pow 2).fun_add (((dsq x).fun_neg.exp.const_mul lam).fun_mul
        ((S.du x (a0.trans p) (q.trans r1)).fun_pow 2))).fun_neg, by
        --> x : ℝ;  p : a ≤ x;  q : x ≤ r
        --> ⊢ 0 ≤ -(↑2 * v x ^ (2 - 1) * -(lam * rexp (-x ^ 2) * u x) + (lam * (rexp (-x ^ 2) * -(2 * x)) * u x ^ 2 + lam * rexp (-x ^ 2) * (↑2 * u x ^ (2 - 1) * v x)))
        have := a0.trans p
        --> this : 0 ≤ x
        have : 0 ≤ lam * exp (-x ^ 2) * x * u x ^ 2 := by positivity
        norm_num; /-> ⊢ 0 ≤ -(lam * rexp (-x ^ 2) * (2 * u x * v x)) + lam * (rexp (-x ^ 2) * (2 * x)) * u x ^ 2 + 2 * v x * (lam * rexp (-x ^ 2) * u x) -/ linarith⟩
    --> this : -(v a ^ 2 + lam * rexp (-a ^ 2) * u a ^ 2) ≤ -(v r ^ 2 + lam * rexp (-r ^ 2) * u r ^ 2)
    have p : 0 ≤ lam * exp (-r ^ 2) * u r ^ 2 := by positivity
    simp only [z] at this
    --> this : -(v a ^ 2 + lam * rexp (-a ^ 2) * 0 ^ 2) ≤ -(v r ^ 2 + lam * rexp (-r ^ 2) * u r ^ 2)
    exact sq_le_sq.1 (by linarith)
  have B : ∀ r, a ≤ r → r ≤ R → |u r| ≤ |v a| * r := fun r r0 r1 => by
    --> r0✝ : a ≤ r✝;  r1✝ : r✝ ≤ R  ⊢ |u r| ≤ |v a| * r
    have := abs_of (f := u) (g := fun r => |v a| * r) r0 fun x p q => ⟨_, _, S.du x (a0.trans p) (q.trans r1),
      (hasDerivAt_id' x).const_mul _, by simpa using A x p (q.trans r1)⟩
    --> this : |u r - u a| ≤ |v a| * r - |v a| * a
    rw [z, sub_zero] at this; /-> this : |u r| ≤ |v a| * r - |v a| * a -/ nlinarith [abs_nonneg (v a)]
  refine ⟨A r r0 r1, B r r0 r1, (abs_of (g := fun r => -(|v a| * 1.35) * exp (-r ^ 2)) r0 fun x p q =>
    ⟨_, _, S.dv x (a0.trans p) (q.trans r1), (dsq x).fun_neg.exp.const_mul _, ?_⟩).trans_eq (by ring)⟩
  --> x : ℝ;  p : a ≤ x;  q : x ≤ r
  --> ⊢ |(-(lam * rexp (-x ^ 2) * u x))| ≤ -(|v a| * 1.35) * (rexp (-x ^ 2) * -(2 * x))
  rw [abs_neg, abs_mul, abs_of_nonneg (by positivity)]
  --> ⊢ lam * rexp (-x ^ 2) * |u x| ≤ -(|v a| * 1.35) * (rexp (-x ^ 2) * -(2 * x))
  grw [l1, B x p (q.trans r1)]; /-> ⊢ 2.7 * rexp (-x ^ 2) * (|v a| * x) ≤ -(|v a| * 1.35) * (rexp (-x ^ 2) * -(2 * x)) -/ linarith

def Shoot (lam δ : ℝ) : Prop := ∃ R u v, Sol lam R u v ∧ 2 ≤ R ∧ exp (-R ^ 2) ≤ δ ∧
  R ^ 2 * |v R| < δ * |u R|

lemma Sol.start (S : Sol lam R u v) (l0 : 0 ≤ lam) (l1 : lam ≤ 2.7) (R2 : 2 ≤ R) {r : ℝ} (r0 : 0 ≤ r)
    (r1 : r ≤ 1) : r / 2 ≤ u r := by
  have := mono_of (f := fun r => u r - r + 0.45 * r ^ 3) r0 fun x p q =>
    ⟨_, ((S.du x p (by linarith)).fun_sub (hasDerivAt_id' x)).fun_add ((hasDerivAt_pow 3 x).const_mul _), by
      --> x : ℝ;  p : 0 ≤ x;  q : x ≤ r  ⊢ 0 ≤ v x - 1 + 0.45 * (↑3 * x ^ (3 - 1))
      have := (abs_le.1 (S.zero l0 l1 le_rfl S.u0 p (by linarith)).2.2).1
      --> this : -(|v 0| * 1.35 * (rexp (-0 ^ 2) - rexp (-x ^ 2))) ≤ v x - v 0
      norm_num [S.v0] at this ⊢; /-> this : 1 ≤ v x + 27 / 20 * (1 - rexp (-x ^ 2))  ⊢ 0 ≤ v x - 1 + 9 / 20 * (3 * x ^ 2) -/ linarith [add_one_le_exp (-x ^ 2)]⟩
  --> this : u 0 - 0 + 0.45 * 0 ^ 3 ≤ u r - r + 0.45 * r ^ 3
  simp only [S.u0] at this; /-> this : 0 - 0 + 0.45 * 0 ^ 3 ≤ u r - r + 0.45 * r ^ 3 -/ nlinarith [mul_nonneg r0 r0]

lemma Sol.pos (S : Sol lam R u v) (l0 : 0 ≤ lam) (l1 : lam ≤ 2.7) (R2 : 2 ≤ R) (d1 : δ ≤ 1)
    (h : R ^ 2 * |v R| < δ * |u R|) {r : ℝ} (r0 : 0 < r) (r1 : r ≤ R) : 0 < u r := by
  rcases le_total r 1 with c | c
  --> c : r ≤ 1
  · linarith [S.start l0 l1 R2 r0.le c]
  --> c : 1 ≤ r
  by_contra! n
  --> n : u r ≤ 0  ⊢ False
  obtain ⟨a, ⟨a1, a2⟩, z⟩ := intermediate_value_Icc' c S.cu.continuousOn
    ⟨n, by linarith [S.start l0 l1 R2 zero_le_one le_rfl]⟩
  --> a : ℝ;  z : u a = 0;  a1 : 1 ≤ a;  a2 : a ≤ r
  obtain ⟨-, p, q⟩ := S.zero l0 l1 (by linarith) z (a2.trans r1) le_rfl
  --> p : |u R| ≤ |v a| * R;  q : |v R - v a| ≤ |v a| * 1.35 * (rexp (-a ^ 2) - rexp (-R ^ 2))
  have e : exp (-a ^ 2) ≤ 0.37 :=
    (exp_le_exp.2 (by nlinarith)).trans (exp_neg_one_lt_d9.le.trans (by norm_num))
  have : |v a| ≤ R * |v R| := by
    have := abs_sub_abs_le_abs_sub (v a) (v R)
    --> this : |v a| - |v R| ≤ |v a - v R|
    rw [abs_sub_comm] at q
    --> q : |v a - v R| ≤ |v a| * 1.35 * (rexp (-a ^ 2) - rexp (-R ^ 2))
    nlinarith only [this, q, e, exp_pos (-R ^ 2), abs_nonneg (v a), abs_nonneg (v R), R2]
  nlinarith only [this, p, h, d1, R2, abs_nonneg (u R)]

lemma Sol.dm (S : Sol lam R u v) {r : ℝ} (a : 0 ≤ r) (b : r ≤ R) :
    HasDerivAt (fun r => u r - r * v r) (lam * exp (-r ^ 2) * r * u r) r :=
  ((S.du r a b).fun_sub ((hasDerivAt_id' r).fun_mul (S.dv r a b))).congr_deriv (by ring)

lemma part_le {f : ℝ → ℝ} {K a b : ℝ} (h : IntLe f K (volume.restrict (Ioi 0))) (p : ∀ r, 0 ≤ f r)
    (a0 : 0 ≤ a) (l : a ≤ b) : ∫ r in a..b, f r ≤ K := by
  rw [intervalIntegral.integral_of_le l]
  --> ⊢ ∫ (x : ℝ) in Ioc a b, f x ∂volume ≤ K
  exact (setIntegral_mono_set h.1 (.of_forall p) (.of_forall fun x hx => a0.trans_lt hx.1)).trans h.2

lemma lower (h : Shoot lam δ) (l0 : 0 < lam) (l1 : lam ≤ 2.7) (d1 : δ ≤ 1) {mu : ℝ} (m0 : 0 ≤ mu)
    (m1 : mu ≤ lam - 7 * δ) : OneD mu := by
  obtain ⟨R, u, v, S, R2, eR, h⟩ := h
  --> R : ℝ;  u v : ℝ → ℝ;  S : Sol lam R u v;  R2 : 2 ≤ R;  eR : rexp (-R ^ 2) ≤ δ
  --> h : R ^ 2 * |v R| < δ * |u R|
  have d0 := (exp_pos _).trans_le eR
  --> d0 : 0 < δ
  have R0 : 0 < R := by linarith
  have pos := @S.pos _ _ _ _ _ l0.le l1 R2 d1 h
  --> pos : ∀ {r : ℝ}, 0 < r → r ≤ R → 0 < u r
  intro f f' K df c' i hK
  --> f f' : ℝ → ℝ;  K : ℝ;  df : ∀ (r : ℝ), HasDerivAt f (f' r) r;  c' : Continuous f'
  --> i : IntegrableOn (fun r => r ^ 2 * f r ^ 2) (Ioi 0) volume
  --> hK : IntLe (fun r => r ^ 2 * f' r ^ 2) K (volume.restrict (Ioi 0))
  --> ⊢ IntLe (fun r => r ^ 2 * (mu * (rexp (-r ^ 2) * f r ^ 2))) K (volume.restrict (Ioi 0))
  have cf : Continuous f := continuous_iff_continuousAt.2 fun r => (df r).continuousAt
  have K0 := hK.nonneg fun _ => by positivity
  --> K0 : 0 ≤ K
  have ck : Continuous fun r => r ^ 2 * f' r ^ 2 := by fun_prop
  have cp : Continuous fun r => r ^ 2 * (exp (-r ^ 2) * f r ^ 2) := by fun_prop
  have sup' : ∀ r, 0 ≤ r → r * f r ^ 2 + ∫ x in (0 : ℝ)..r, x ^ 2 * f' x ^ 2 ≤ K := fun r r0 => by
    --> r : ℝ;  r0 : 0 ≤ r  ⊢ r * f r ^ 2 + ∫ (x : ℝ) in 0..r, x ^ 2 * f' x ^ 2 ≤ K
    by_contra! n
    --> n : K < r * f r ^ 2 + ∫ (x : ℝ) in 0..r, x ^ 2 * f' x ^ 2  ⊢ False
    have : IntegrableOn (fun _ : ℝ => r * f r ^ 2 + (∫ x in (0 : ℝ)..r, x ^ 2 * f' x ^ 2) - K)
        (Ioi (r + 1)) := by
      refine (i.mono_set (Ioi_subset_Ioi (by linarith))).mono' (by fun_prop) ?_
      --> ⊢ ∀ᵐ (a : ℝ) ∂volume.restrict (Ioi (r + 1)), ‖…‖ ≤ a ^ 2 * f a ^ 2
      filter_upwards [ae_restrict_mem measurableSet_Ioi] with t (ht : r + 1 < t)
      --> t : ℝ;  ht : r + 1 < t  ⊢ ‖(r * f r ^ 2 + ∫ (x : ℝ) in 0..r, x ^ 2 * f' x ^ 2) - K‖ ≤ t ^ 2 * f t ^ 2
      have := mono_of (f := fun t => t * f t ^ 2 + ∫ x in (0 : ℝ)..t, x ^ 2 * f' x ^ 2) (a := r) (b := t)
        (by linarith) fun x _ _ => ⟨_, ((hasDerivAt_id' x).fun_mul ((df x).fun_pow 2)).fun_add
          (prim ck 0 x), by norm_num; /-> x : ℝ;  x✝¹ : r ≤ x;  x✝ : x ≤ t  ⊢ 0 ≤ f x ^ 2 + x * (2 * f x * f' x) + x ^ 2 * f' x ^ 2 -/ linarith [sq_nonneg (f x + x * f' x)]⟩
      --> this : r * f r ^ 2 + ∫ (x : ℝ) in 0..r, x ^ 2 * f' x ^ 2 ≤ t * f t ^ 2 + ∫ (x : ℝ) in 0..t, x ^ 2 * f' x ^ 2
      rw [Real.norm_of_nonneg (by linarith)]
      --> ⊢ (r * f r ^ 2 + ∫ (x : ℝ) in 0..r, x ^ 2 * f' x ^ 2) - K ≤ t ^ 2 * f t ^ 2
      have q : t * f t ^ 2 ≤ t ^ 2 * f t ^ 2 := by gcongr; /-> ⊢ t ≤ t ^ 2 -/ nlinarith only [ht, r0]
      linarith [part_le hK (fun _ => by positivity) le_rfl (b := t) (by linarith)]
    --> this : IntegrableOn (fun x => (r * f r ^ 2 + ∫ (x : ℝ) in 0..r, x ^ 2 * f' x ^ 2) - K) (Ioi (r + 1)) volume
    simp [sub_eq_zero, n.ne'] at this
  have sup : ∀ r, 0 ≤ r → r * f r ^ 2 ≤ K := fun r r0 =>
    (le_add_of_nonneg_right (intervalIntegral.integral_nonneg r0 fun _ _ => by positivity)).trans (sup' r r0)
  let P := fun t => ∫ r in (0 : ℝ)..t, r ^ 2 * (exp (-r ^ 2) * f r ^ 2)
  let Q := fun t => (∫ r in (0 : ℝ)..t, r ^ 2 * f' r ^ 2) - lam * P t
  have dQ : ∀ x, HasDerivAt Q _ x := fun x => (prim ck 0 x).fun_sub ((prim cp 0 x).const_mul lam)
  --> dQ : ∀ (x : ℝ), HasDerivAt Q (x ^ 2 * f' x ^ 2 - lam * (x ^ 2 * (rexp (-x ^ 2) * f x ^ 2))) x
  have barta : Q 0 ≤ Q R + R * (u R - R * v R) / u R * f R ^ 2 := by
    refine le_of_tendsto ((dQ 0).continuousAt.tendsto.mono_left (nhdsWithin_le_nhds (s := Ioi 0))) ?_
    --> ⊢ ∀ᶠ (c : ℝ) in 𝓝[>] 0, Q c ≤ Q R + R * (u R - R * v R) / u R * f R ^ 2
    filter_upwards [Ioc_mem_nhdsGT R0] with a ⟨a0, a1⟩
    --> a : ℝ;  a0 : 0 < a;  a1 : a ≤ R  ⊢ Q a ≤ Q R + R * (u R - R * v R) / u R * f R ^ 2
    refine le_trans (le_add_of_nonneg_right ?_)
      (mono_of (f := fun r => Q r + r * (u r - r * v r) / u r * f r ^ 2) a1 fun x p q => ?_)
    --> ⊢ 0 ≤ a * (u a - a * v a) / u a * f a ^ 2
    · have m := mono_of (f := fun r => u r - r * v r) a0.le fun x p q => ⟨_, S.dm p (q.trans a1), by
        --> x : ℝ;  p : 0 ≤ x;  q : x ≤ a  ⊢ 0 ≤ lam * rexp (-x ^ 2) * x * u x
        obtain rfl | p := p.eq_or_lt
        --> p : 0 ≤ 0;  q : 0 ≤ a  ⊢ 0 ≤ lam * rexp (-0 ^ 2) * 0 * u 0
        · simp
        --> p : 0 < x
        · have := pos p (q.trans a1); /-> this : 0 < u x -/ positivity⟩
      --> m : u 0 - 0 * v 0 ≤ u a - a * v a
      simp only [S.u0, zero_mul, sub_self] at m
      --> m : 0 ≤ u a - a * v a
      have := pos a0 a1; /-> this : 0 < u a -/ positivity
    --> x : ℝ;  p : a ≤ x;  q : x ≤ R
    --> ⊢ ∃ d, HasDerivAt (fun r => Q r + r * (u r - r * v r) / u r * f r ^ 2) d x ∧ 0 ≤ d
    have x0 := a0.trans_le p
    --> x0 : 0 < x
    have := pos x0 q
    --> this : 0 < u x
    refine ⟨(x * f' x + (u x - x * v x) / u x * f x) ^ 2, ((dQ x).fun_add ((((hasDerivAt_id' x).fun_mul
      (S.dm x0.le q)).fun_div (S.du x x0.le q) this.ne').fun_mul ((df x).fun_pow 2))).congr_deriv ?_,
      sq_nonneg _⟩
    --> ⊢ x ^ 2 * f' x ^ 2 - lam * (x ^ 2 * (rexp (-x ^ 2) * f x ^ 2)) + (((1 * (u x - x * v x) + x * (lam * rexp (-x ^ 2) * x * u x)) * u x - x * (u x - x * v x) * v x) / u x ^ 2 * f x ^ 2 + x * (u x - x * v x) / u x * (↑2 * f x ^ (2 - 1) * f' x)) = (x * f' x + (u x - x * v x) / u x * f x) ^ 2
    norm_num; field_simp; /-> ⊢ x ^ 2 * (f' x ^ 2 - lam * rexp (-x ^ 2) * f x ^ 2) * u x ^ 2 + f x * (f x * (u x * (u x - x * v x + x ^ 2 * lam * rexp (-x ^ 2) * u x) - x * v x * (u x - x * v x)) + x * f' x * u x * (u x - x * v x) * 2) = (x * f' x * u x + f x * (u x - x * v x)) ^ 2 -/ ring
  have uR := pos R0 le_rfl
  --> uR : 0 < u R
  have b1 : R * (u R - R * v R) / u R * f R ^ 2 ≤ (1 + δ) * (R * f R ^ 2) := calc
    _ = (u R - R * v R) / u R * (R * f R ^ 2) := by ring
    _ ≤ _ := mul_le_mul ((div_le_iff₀ uR).2 (by
        --> ⊢ u R - R * v R ≤ (1 + δ) * u R
        rw [abs_of_pos uR] at h
        --> h : R ^ 2 * |v R| < δ * u R
        nlinarith only [h, R2, neg_abs_le (v R), mul_nonneg R0.le (abs_nonneg (v R))])) le_rfl
      (by positivity) (by positivity)
  have b2 : ∀ᶠ t in atTop, P t ≤ (1 + 2.35 * δ) * K / lam := by
    filter_upwards [eventually_ge_atTop R] with t ht
    --> t : ℝ;  ht : R ≤ t
    have := mono_of (f := fun t => -(K / 2) * exp (-t ^ 2) - P t) ht fun x p _ =>
      ⟨_, ((dsq x).fun_neg.exp.const_mul _).fun_sub (prim cp 0 x), by
        --> x : ℝ;  p : R ≤ x;  x✝ : x ≤ t
        --> ⊢ 0 ≤ -(K / 2) * (rexp (-x ^ 2) * -(2 * x)) - x ^ 2 * (rexp (-x ^ 2) * f x ^ 2)
        linarith [mul_le_mul_of_nonneg_left (sup x (R0.le.trans p))
          (mul_nonneg (R0.le.trans p) (exp_pos (-x ^ 2)).le)]⟩
    --> this : -(K / 2) * rexp (-R ^ 2) - P R ≤ -(K / 2) * rexp (-t ^ 2) - P t
    have q : P t ≤ P R + K / 2 * δ := by nlinarith only [this, K0, eR, exp_pos (-t ^ 2)]
    have z : Q 0 = 0 := by simp [Q, P]
    rw [z] at barta; simp only [Q] at barta
    --> barta : 0 ≤ (∫ (r : ℝ) in 0..R, r ^ 2 * f' r ^ 2) - lam * P R + R * (u R - R * v R) / u R * f R ^ 2
    rw [le_div_iff₀ l0]
    --> ⊢ P t * lam ≤ (1 + 2.35 * δ) * K
    linarith [mul_le_mul_of_nonneg_left q l0.le, sup' R R0.le,
      mul_le_mul_of_nonneg_left l1 (mul_nonneg K0 d0.le), mul_le_mul_of_nonneg_left (sup R R0.le) d0.le]
  have iP := integrableOn_Ioi_of_intervalIntegral_norm_bounded (μ := volume) ((1 + 2.35 * δ) * K / lam) 0
    (fun _ => cp.integrableOn_Ioc) tendsto_id (by simpa using b2)
  --> iP : IntegrableOn (fun r => r ^ 2 * (rexp (-r ^ 2) * f r ^ 2)) (Ioi 0) volume
  refine (IntLe.mul ⟨iP, le_of_tendsto (intervalIntegral_tendsto_integral_Ioi 0 iP tendsto_id) b2⟩
    m0).congr (fun r => by ring) ?_
  --> ⊢ mu * ((1 + 2.35 * δ) * K / lam) ≤ K
  rw [← mul_div_assoc, div_le_iff₀ l0, ← mul_assoc, mul_comm K]
  --> ⊢ mu * (1 + 2.35 * δ) * K ≤ lam * K
  gcongr; /-> ⊢ mu * (1 + 2.35 * δ) ≤ lam -/ nlinarith only [m1, l1, d0]

lemma upper (h : Shoot lam δ) (l0 : 2.6 ≤ lam) (l1 : lam ≤ 2.7) (d1 : δ ≤ 0.0001) {mu : ℝ}
    (m0 : lam + 400 * δ ≤ mu) (m1 : mu ≤ 2.8) : ¬Rad mu := by
  obtain ⟨R, u, v, S, R2, eR, h⟩ := h
  --> R : ℝ;  u v : ℝ → ℝ;  S : Sol lam R u v;  R2 : 2 ≤ R;  eR : rexp (-R ^ 2) ≤ δ
  --> h : R ^ 2 * |v R| < δ * |u R|
  have d0 := (exp_pos _).trans_le eR
  --> d0 : 0 < δ
  have R0 : 0 < R := by linarith
  have lp : 0 < lam := by linarith
  obtain ⟨c, rfl⟩ : ∃ c, mu = c * lam := ⟨mu / lam, by field_simp⟩
  --> ⊢ ¬Rad (c * lam)
  have c1 : 1 ≤ c := by nlinarith
  have cu := S.cu
  --> cu : Continuous u
  have cv := S.cv
  --> cv : Continuous v
  intro rad
  --> rad : Rad (c * lam)  ⊢ False
  let m := fun r => u r - r * v r
  let ω := fun r => expNegInvGlue (r - δ)
  have sω : ContDiff ℝ (⊤ : ℕ∞) ω := expNegInvGlue.contDiff.comp (by fun_prop)
  have cω := sω.continuous
  --> cω : Continuous ω
  have ω0 : ∀ r, r ≤ δ → ω r = 0 := fun r h => expNegInvGlue.zero_of_nonpos (by linarith)
  let I := fun t => ∫ r in (0 : ℝ)..t, exp (-r ^ 2) * u r ^ 2
  have dI : ∀ x, HasDerivAt I _ x := prim (f := fun r => exp (-r ^ 2) * u r ^ 2) (by fun_prop) 0
  --> dI : ∀ (x : ℝ), HasDerivAt I (rexp (-x ^ 2) * u x ^ 2) x
  have I0 : I 0 = 0 := by simp [I]
  have D := density volume (φ := fun r => c * m (min r R) * ω r) (ρ := fun r => (r * ω r) ^ 2)
    (X := c * lam * I R) (by fun_prop) (by fun_prop) (fun _ => sq_nonneg _) fun γ g1 g2 => by
    --> γ : ℝ → ℝ;  g1 : ContDiff ℝ (↑⊤) γ;  g2 : HasCompactSupport γ
    --> ⊢ ∫ (x : ℝ), γ x * (2 * (c * m (min x R) * ω x) - (x * ω x) ^ 2 * γ x) ≤ c * lam * I R
    obtain ⟨B, RB, hB⟩ : ∃ B, R ≤ B ∧ ∀ r, B ≤ r → γ r = 0 := by
      obtain ⟨B, -, hB⟩ := g2.exists_pos_le_norm
      --> B : ℝ;  hB : ∀ (x : ℝ), B ≤ ‖x‖ → γ x = 0
      exact ⟨max R B, le_max_left _ _, fun r hr => hB r ((le_max_right _ _).trans (hr.trans (le_abs_self r)))⟩
    have cγ := g1.continuous
    --> cγ : Continuous γ
    let F := fun t => ∫ r in B..t, -(ω r * γ r)
    have dF : ∀ x, HasDerivAt F _ x := prim (f := fun r => -(ω r * γ r)) (by fun_prop) B
    --> dF : ∀ (x : ℝ), HasDerivAt F (-(ω x * γ x)) x
    have eF : deriv F = fun r => -(ω r * γ r) := funext fun x => (dF x).deriv
    have cF : Continuous F := continuous_iff_continuousAt.2 fun r => (dF r).continuousAt
    have flat : ∀ a b, a ≤ b → (∀ x, a ≤ x → x ≤ b → ω x * γ x = 0) → F b = F a := fun a b l z => by
      --> a b : ℝ;  l : a ≤ b;  z : ∀ (x : ℝ), a ≤ x → x ≤ b → ω x * γ x = 0  ⊢ F b = F a
      simpa [sub_eq_zero] using abs_of (f := F) (g := fun _ => 0) l fun x p q =>
        ⟨_, _, dF x, hasDerivAt_const _ _, by simp [z x p q]⟩
    have FB : ∀ r, B ≤ r → F r = 0 := fun r hr =>
      (flat B r hr fun x p _ => by simp [hB x p]).trans (by simp [F])
    have r1 := rad F δ B d0 (contDiff_infty_iff_deriv.2 ⟨fun x => (dF x).differentiableAt,
      eF ▸ (sω.mul g1).neg⟩) (fun r a b => flat 0 r a fun x _ q => by simp [ω0 x (q.trans b)]) FB
    --> r1 : 0 ≤ ∫ (r : ℝ) in Ioi 0, r ^ 2 * (deriv F r ^ 2 - c * lam * (rexp (-r ^ 2) * F r ^ 2))
    have B0 := R0.le.trans RB
    --> B0 : 0 ≤ B
    rw [eF, setIntegral_eq_of_subset_of_forall_sdiff_eq_zero measurableSet_Ioi
      (Ioc_subset_Ioi_self (a := B)) (fun x hx => by
        --> r1 : 0 ≤ ∫ (r : ℝ) in Ioi 0, r ^ 2 * ((fun r => -(ω r * γ r)) r ^ 2 - c * lam * (rexp (-r ^ 2) * F r ^ 2))
        --> x : ℝ;  hx : x ∈ Ioi 0 \ Ioc 0 B
        --> ⊢ x ^ 2 * ((fun r => -(ω r * γ r)) x ^ 2 - c * lam * (rexp (-x ^ 2) * F x ^ 2)) = 0
        have : B ≤ x := le_of_not_ge fun h => hx.2 ⟨hx.1, h⟩
        simp [FB x this, hB x this]), ← intervalIntegral.integral_of_le B0] at r1
    --> r1 : 0 ≤ ∫ (x : ℝ) in 0..B, x ^ 2 * ((fun r => -(ω r * γ r)) x ^ 2 - c * lam * (rexp (-x ^ 2) * F x ^ 2))
    rw [← setIntegral_eq_integral_of_forall_compl_eq_zero (s := Ioc 0 B) (fun x hx => by
      --> x : ℝ;  hx : x ∉ Ioc 0 B  ⊢ γ x * (2 * (c * m (min x R) * ω x) - (x * ω x) ^ 2 * γ x) = 0
      rcases not_and_or.1 hx with p | p
      --> p : ¬0 < x
      · simp [ω0 x (by linarith)]
      --> p : ¬x ≤ B
      · simp [hB x (by linarith)]), ← intervalIntegral.integral_of_le B0]
    --> ⊢ ∫ (x : ℝ) in 0..B, γ x * (2 * (c * m (min x R) * ω x) - (x * ω x) ^ 2 * γ x) ≤ c * lam * I R
    let Q := fun t => (∫ r in (0 : ℝ)..t, r ^ 2 * ((-(ω r * γ r)) ^ 2 - c * lam * (exp (-r ^ 2) * F r ^ 2))) +
      ∫ r in (0 : ℝ)..t, γ r * (2 * (c * m (min r R) * ω r) - (r * ω r) ^ 2 * γ r)
    have dQ : ∀ x, HasDerivAt Q _ x := fun x => (prim (by fun_prop) 0 x).fun_add (prim (by fun_prop) 0 x)
    --> dQ : ∀ (x : ℝ), HasDerivAt Q (x ^ 2 * ((-(ω x * γ x)) ^ 2 - c * lam * (rexp (-x ^ 2) * F x ^ 2)) + γ x * (2 * (c * m (min x R) * ω x) - (x * ω x) ^ 2 * γ x)) x
    have p := mono_of (f := fun t => c * lam * I t - Q t - 2 * c * (m t * F t)) R0.le fun x p q =>
      ⟨c * lam * exp (-x ^ 2) * (u x - x * F x) ^ 2, ((((dI x).const_mul _).fun_sub (dQ x)).fun_sub
        (((S.dm p q).fun_mul (dF x)).const_mul _)).congr_deriv (by simp only [min_eq_left q, m]; /-> x : ℝ;  p : 0 ≤ x;  q : x ≤ R  ⊢ c * lam * (rexp (-x ^ 2) * u x ^ 2) - (x ^ 2 * ((-(ω x * γ x)) ^ 2 - c * lam * (rexp (-x ^ 2) * F x ^ 2)) + γ x * (2 * (c * (u x - x * v x) * ω x) - (x * ω x) ^ 2 * γ x)) - 2 * c * (lam * rexp (-x ^ 2) * x * u x * F x + (u x - x * v x) * -(ω x * γ x)) = c * lam * rexp (-x ^ 2) * (u x - x * F x) ^ 2 -/ ring),
        by positivity⟩
    --> p : c * lam * I 0 - Q 0 - 2 * c * (m 0 * F 0) ≤ c * lam * I R - Q R - 2 * c * (m R * F R)
    have q := mono_of (f := fun t => -Q t - 2 * c * m R * F t) RB fun x p q =>
      ⟨_, (dQ x).fun_neg.fun_sub ((dF x).const_mul _), by
        --> x : ℝ;  p : R ≤ x;  q : x ≤ B
        --> ⊢ 0 ≤ -(x ^ 2 * ((-(ω x * γ x)) ^ 2 - c * lam * (rexp (-x ^ 2) * F x ^ 2)) + …) - 2 * c * m R * -(ω x * γ x)
        have : 0 ≤ x ^ 2 * (c * lam * (exp (-x ^ 2) * F x ^ 2)) := by positivity
        simp only [min_eq_right p]; /-> ⊢ 0 ≤ -(… + γ x * (2 * (c * m R * ω x) - (x * ω x) ^ 2 * γ x)) - 2 * c * m R * -(ω x * γ x) -/ linarith⟩
    --> q : -Q R - 2 * c * m R * F R ≤ -Q B - 2 * c * m R * F B
    simp only [Q, I0, show m 0 = 0 by simp [m, S.u0], FB B le_rfl, intervalIntegral.integral_same] at p q r1 ⊢
    --> r1 : 0 ≤ ∫ (x : ℝ) in 0..B, x ^ 2 * ((-(ω x * γ x)) ^ 2 - c * lam * (rexp (-x ^ 2) * F x ^ 2))
    --> p : c * lam * 0 - (0 + 0) - 2 * c * (0 * F 0) ≤ c * lam * I R - ((∫ (r : ℝ) in 0..R, r ^ 2 * ((-(ω r * γ r)) ^ 2 - c * lam * (rexp (-r ^ 2) * F r ^ 2))) + ∫ (r : ℝ) in 0..R, γ r * (2 * (c * m (min r R) * ω r) - (r * ω r) ^ 2 * γ r)) - 2 * c * (m R * F R)
    --> q : -((∫ (r : ℝ) in 0..R, r ^ 2 * ((-(ω r * γ r)) ^ 2 - c * lam * (rexp (-r ^ 2) * F r ^ 2))) + ∫ (r : ℝ) in 0..R, γ r * (2 * (c * m (min r R) * ω r) - (r * ω r) ^ 2 * γ r)) - 2 * c * m R * F R ≤ -((∫ (r : ℝ) in 0..B, r ^ 2 * ((-(ω r * γ r)) ^ 2 - c * lam * (rexp (-r ^ 2) * F r ^ 2))) + ∫ (r : ℝ) in 0..B, γ r * (2 * (c * m (min r R) * ω r) - (r * ω r) ^ 2 * γ r)) - 2 * c * m R * 0
    linarith
  --> D : IntLe (fun x => (c * m (min x R) * ω x) ^ 2 / (x * ω x) ^ 2) (c * lam * I R) volume
  have dR : δ ≤ R := by linarith
  have ω1 : ∀ r, δ < r → 0 < ω r := fun r h => expNegInvGlue.pos_of_pos (by linarith)
  have l := (setIntegral_le_integral (s := Ioi δ) D.1 (.of_forall fun _ => by positivity)).trans D.2
  --> l : ∫ (x : ℝ) in Ioi δ, (c * m (min x R) * ω x) ^ 2 / (x * ω x) ^ 2 ≤ c * lam * I R
  rw [← intervalIntegral.integral_interval_add_Ioi (b := R) D.1.integrableOn D.1.integrableOn,
    integral_Ioi_of_hasDerivAt_of_tendsto' (f := fun r => -(c * m R) ^ 2 * r⁻¹) (m := 0)
      (fun x (hx : R ≤ x) => ((hasDerivAt_inv (by linarith)).const_mul _).congr_deriv (by
        --> l : (∫ (x : ℝ) in δ..R, …) + ∫ (x : ℝ) in Ioi R, (c * m (min x R) * ω x) ^ 2 / (x * ω x) ^ 2 ∂volume ≤ c * lam * I R
        --> x : ℝ;  hx : R ≤ x  ⊢ -(c * m R) ^ 2 * -(x ^ 2)⁻¹ = (c * m (min x R) * ω x) ^ 2 / (x * ω x) ^ 2
        have := ω1 x (by linarith); rw [min_eq_right hx]; field_simp)) D.1.integrableOn
      (by simpa only [mul_zero] using tendsto_inv_atTop_zero.const_mul (-(c * m R) ^ 2)),
    intervalIntegral.integral_eq_sub_of_hasDerivAt_of_le dR
      (f := fun r => c ^ 2 * (lam * I r - m r * u r / r))
      (fun x hx => ((((dI x).const_mul _).fun_sub (((S.dm (d0.le.trans hx.1) hx.2).fun_mul
        (S.du x (d0.le.trans hx.1) hx.2)).fun_div (hasDerivAt_id' x) (d0.trans_le hx.1).ne')).const_mul
        _).continuousAt.continuousWithinAt)
      (fun x hx => ((((dI x).const_mul _).fun_sub (((S.dm (d0.trans hx.1).le hx.2.le).fun_mul
        (S.du x (d0.trans hx.1).le hx.2.le)).fun_div (hasDerivAt_id' x) (d0.trans hx.1).ne')).const_mul
        _).congr_deriv (by
          --> l : (∫ (x : ℝ) in δ..R, (c * m (min x R) * ω x) ^ 2 / (x * ω x) ^ 2) + (0 - -(c * m R) ^ 2 * R⁻¹) ≤ c * lam * I R
          --> x : ℝ;  hx : x ∈ Ioo δ R
          --> ⊢ c ^ 2 * (lam * (rexp (-x ^ 2) * u x ^ 2) - ((lam * rexp (-x ^ 2) * x * u x * u x + (u x - x * v x) * v x) * x - (u x - x * v x) * u x * 1) / x ^ 2) = (c * m (min x R) * ω x) ^ 2 / (x * ω x) ^ 2
          have := ω1 x hx.1; have := d0.trans hx.1
          --> this✝ : 0 < ω x;  this : 0 < x
          simp only [min_eq_left hx.2.le, m]; field_simp; ring)) D.1.intervalIntegrable] at l
  --> l : c ^ 2 * (lam * I R - m R * u R / R) - c ^ 2 * (lam * I δ - m δ * u δ / δ) + (0 - -(c * m R) ^ 2 * R⁻¹) ≤ c * lam * I R
  have Z := fun r (a : 0 ≤ r) (b : r ≤ R) => S.zero lp.le l1 le_rfl S.u0 a b
  --> Z : ∀ (r : ℝ), 0 ≤ r → r ≤ R → |v r| ≤ |v 0| ∧ |u r| ≤ |v 0| * r ∧ |v r - v 0| ≤ |v 0| * 1.35 * (rexp (-0 ^ 2) - rexp (-r ^ 2))
  simp only [S.v0, abs_one, one_mul] at Z
  --> Z : ∀ (r : ℝ), 0 ≤ r → r ≤ R → |v r| ≤ 1 ∧ |u r| ≤ r ∧ |v r - 1| ≤ 1.35 * (rexp (-0 ^ 2) - rexp (-r ^ 2))
  have mb : ∀ r, 0 ≤ r → r ≤ R → |m r| ≤ 2 * r := fun r a b => by
    --> r : ℝ;  a : 0 ≤ r;  b : r ≤ R  ⊢ |m r| ≤ 2 * r
    refine (abs_sub _ _).trans ?_
    --> ⊢ |u r| + |r * v r| ≤ 2 * r
    grw [abs_mul, (Z r a b).1, (Z r a b).2.1, abs_of_nonneg a]; /-> ⊢ r + r * 1 ≤ 2 * r -/ linarith
  have b1 : |m R * v R| ≤ 2 * δ := by
    grw [abs_mul, mb R R0.le le_rfl]
    --> ⊢ 2 * R * |v R| ≤ 2 * δ
    have := (Z R R0.le le_rfl).2.1
    --> this : |u R| ≤ R
    exact le_of_mul_le_mul_left (by nlinarith only [this, h, d0]) R0
  have b2 : |m δ * u δ / δ| ≤ 2 * δ := by
    grw [abs_div, abs_mul, mb δ d0.le dR, (Z δ d0.le dR).2.1, abs_of_pos d0]; field_simp; /-> ⊢ 1 ≤ 1 -/ rfl
  have b3 := mono_of (f := fun r => r - I r) d0.le fun x p q => ⟨_, (hasDerivAt_id' x).fun_sub (dI x), by
    --> x : ℝ;  p : 0 ≤ x;  q : x ≤ δ  ⊢ 0 ≤ 1 - rexp (-x ^ 2) * u x ^ 2
    rw [sub_nonneg, ← sq_abs (u x)]
    --> ⊢ rexp (-x ^ 2) * |u x| ^ 2 ≤ 1
    grw [exp_le_one_iff.2 (neg_nonpos.2 (sq_nonneg x)), (Z x p (q.trans dR)).2.1]; /-> ⊢ 1 * x ^ 2 ≤ 1 -/ nlinarith only [p, q, d1]⟩
  --> b3 : 0 - I 0 ≤ δ - I δ
  have b4 := mono_of (f := fun r => I r - 0.03 * r ^ 3) zero_le_one fun x p q =>
    ⟨_, (dI x).fun_sub ((hasDerivAt_pow 3 x).const_mul _), by
      --> x : ℝ;  p : 0 ≤ x;  q : x ≤ 1  ⊢ 0 ≤ rexp (-x ^ 2) * u x ^ 2 - 3e-2 * (↑3 * x ^ (3 - 1))
      have e : 0.36 ≤ exp (-x ^ 2) :=
        le_trans (le_trans (by norm_num) exp_neg_one_gt_d9.le) (exp_le_exp.2 (by nlinarith only [p, q]))
      have := mul_le_mul e (pow_le_pow_left₀ (by positivity) (S.start lp.le l1 R2 p q) 2) (sq_nonneg _)
        (exp_pos _).le
      --> this : 0.36 * (x / 2) ^ 2 ≤ rexp (-x ^ 2) * u x ^ 2
      norm_num; /-> ⊢ 3 / 100 * (3 * x ^ 2) ≤ rexp (-x ^ 2) * u x ^ 2 -/ linarith⟩
  --> b4 : I 0 - 3e-2 * 0 ^ 3 ≤ I 1 - 3e-2 * 1 ^ 3
  have b5 := mono_of (f := I) (a := 1) (b := R) (by linarith) fun x _ _ => ⟨_, dI x, by positivity⟩
  --> b5 : I 1 ≤ I R
  have e : c * (lam * I R - m R * v R - lam * I δ + m δ * u δ / δ) ≤ lam * I R := by
    refine le_of_mul_le_mul_left (le_trans (le_of_eq ?_) (l.trans_eq (mul_assoc _ _ _))) (by linarith)
    --> ⊢ c * (c * …) = c ^ 2 * (lam * I R - m R * u R / R) - c ^ 2 * (lam * I δ - m δ * u δ / δ) + (0 - -(c * m R) ^ 2 * R⁻¹)
    simp only [m]; field_simp; /-> ⊢ c ^ 2 * R * ((lam * I R - v R * (u R - R * v R) - lam * I δ) * δ + u δ * (u δ - δ * v δ)) = c ^ 2 * (δ * (lam * I R * R - u R * (u R - R * v R)) - R * (lam * I δ * δ - u δ * (u δ - δ * v δ))) + δ * (R * 0 - -(c ^ 2 * (u R - R * v R) ^ 2)) -/ ring
  have b6 : lam * I δ ≤ 2.7 * δ := by nlinarith only [b3, I0, lp, l1, d0]
  have b7 : c * (lam * I R - 6.7 * δ) ≤ lam * I R :=
    le_trans (by gcongr c * ?_; linarith [(abs_le.1 b1).2, (abs_le.1 b2).1]) e
  have b8 : 0.03 ≤ I R := by linarith
  have c2 : c ≤ 1.1 := by nlinarith only [m1, l0, c1]
  nlinarith only [b7, b8, c2, m0, d0]
end

end Tetra
end

/-! ## A solution of the radial equation, as a sum of polynomials times Gaussians -/
noncomputable section
namespace Tetra
open Real Filter Topology Finset
open scoped Nat

def FinS (a : ℕ → ℝ) : Prop := ∃ N, ∀ n, N ≤ n → a n = 0
def PS (a : ℕ → ℝ) (s : ℝ) : ℝ := ∑' n, a n * (s ^ n / n !)

section
variable {a b : ℕ → ℝ}
lemma FinS.succ (h : FinS a) : FinS fun n => a (n + 1) := h.imp fun _ h _ l => h _ (by omega)
lemma PS_eq {N : ℕ} (h : ∀ n, N ≤ n → a n = 0) (s : ℝ) : PS a s = ∑ n ∈ range N, a n * (s ^ n / n !) :=
  tsum_eq_sum fun n hn => by simp [h n (by simpa using hn)]
lemma FinS.sum (h : FinS a) (s : ℝ) : HasSum (fun n => a n * (s ^ n / n !)) (PS a s) := by
  obtain ⟨N, h⟩ := h
  --> N : ℕ;  h : ∀ (n : ℕ), N ≤ n → a n = 0
  exact (summable_of_ne_finset_zero (s := range N) fun n hn => by simp [h n (by simpa using hn)]).hasSum
lemma sum_mul_s {s x : ℝ} (h : HasSum (fun n => a (n + 1) * (s ^ n / n !)) x) :
    HasSum (fun n : ℕ => n * a n * (s ^ n / n !)) (s * x) := by
  rw [← hasSum_nat_add_iff' 1]
  --> ⊢ HasSum (fun n => ↑(n + 1) * a (n + 1) * (s ^ (n + 1) / ↑(n + 1)!)) (s * x - ∑ i ∈ range 1, ↑i * a i * (s ^ i / ↑i !))
  convert! h.mul_left s using 1
  --> ⊢ (fun n => ↑(n + 1) * a (n + 1) * (s ^ (n + 1) / ↑(n + 1)!)) = fun i => s * (a (i + 1) * (s ^ i / ↑i !))
  · ext n; rw [Nat.factorial_succ]; push_cast; field_simp; /-> n : ℕ  ⊢ a (n + 1) * s ^ (n + 1) = a (n + 1) * s * s ^ n -/ ring
  --> ⊢ s * x - ∑ i ∈ range 1, ↑i * a i * (s ^ i / ↑i !) = s * x
  · simp
lemma FinS.deriv (h : FinS a) (r : ℝ) :
    HasDerivAt (fun r => PS a (r ^ 2)) (PS (fun n => a (n + 1)) (r ^ 2) * (2 * r)) r := by
  obtain ⟨N, h⟩ := h
  --> N : ℕ;  h : ∀ (n : ℕ), N ≤ n → a n = 0
  refine HasDerivAt.comp (h₂ := PS a) r ?_ (dsq r)
  --> ⊢ HasDerivAt (PS a) (PS (fun n => a (n + 1)) (r ^ 2)) (r ^ 2)
  rw [funext (PS_eq (a := a) (N := N + 1) fun n l => h n (by omega)), PS_eq (N := N) fun n l => h _ (by omega)]
  --> ⊢ HasDerivAt (fun x => ∑ n ∈ range (N + 1), a n * (x ^ n / ↑n !)) (∑ n ∈ range N, a (n + 1) * ((r ^ 2) ^ n / ↑n !)) (r ^ 2)
  refine (HasDerivAt.fun_sum fun n _ => ((hasDerivAt_pow n _).div_const _).const_mul _).congr_deriv ?_
  --> ⊢ ∑ i ∈ range (N + 1), a i * (↑i * (r ^ 2) ^ (i - 1) / ↑i !) = ∑ n ∈ range N, a (n + 1) * ((r ^ 2) ^ n / ↑n !)
  rw [sum_range_succ']; simp only [Nat.cast_zero, zero_mul, zero_div, mul_zero, add_zero]
  --> ⊢ ∑ k ∈ range N, a (k + 1) * (↑(k + 1) * (r ^ 2) ^ (k + 1 - 1) / ↑(k + 1)!) = …
  refine sum_congr rfl fun n _ => ?_
  --> n : ℕ;  x✝ : n ∈ range N
  --> ⊢ a (n + 1) * (↑(n + 1) * (r ^ 2) ^ (n + 1 - 1) / ↑(n + 1)!) = a (n + 1) * ((r ^ 2) ^ n / ↑n !)
  rw [Nat.factorial_succ, Nat.add_sub_cancel]; push_cast; /-> ⊢ a (n + 1) * ((↑n + 1) * (r ^ 2) ^ n / ((↑n + 1) * ↑n !)) = a (n + 1) * ((r ^ 2) ^ n / ↑n !) -/ field_simp
lemma FinS.decay (h : FinS a) {m : ℝ} (m0 : 0 < m) (k : ℕ) :
    Tendsto (fun r : ℝ => r ^ k * exp (-m * r ^ 2) * PS a (r ^ 2)) atTop (𝓝 0) := by
  obtain ⟨N, h⟩ := h
  --> N : ℕ;  h : ∀ (n : ℕ), N ≤ n → a n = 0
  have t : ∀ k : ℕ, Tendsto (fun r : ℝ => r ^ k * exp (-m * r ^ 2)) atTop (𝓝 0) := fun k =>
    ((tendsto_rpow_abs_mul_exp_neg_mul_sq_cocompact m0 k).mono_left atTop_le_cocompact).congr'
      ((eventually_ge_atTop 0).mono fun r hr => by simp [abs_of_nonneg hr])
  convert! tendsto_finsetSum (range N) fun n _ => (t (k + 2 * n)).const_mul (a n / n !) using 2
  --> ⊢ x✝ ^ k * rexp (-m * x✝ ^ 2) * PS a (x✝ ^ 2) = ∑ c ∈ range N, a c / ↑c ! * (x✝ ^ (k + 2 * c) * rexp (-m * x✝ ^ 2))
  · rw [PS_eq h, mul_sum]; /-> ⊢ ∑ i ∈ range N, x✝ ^ k * rexp (-m * x✝ ^ 2) * (a i * ((x✝ ^ 2) ^ i / ↑i !)) = … -/ exact sum_congr rfl fun n _ => by ring
  --> ⊢ 0 = ∑ c ∈ range N, a c / ↑c ! * 0
  · simp

lemma series_le {m r x w τ : ℝ} (r0 : 0 ≤ r) (w0 : 0 ≤ w)
    (h : HasSum (fun n => a n * ((r ^ 2) ^ n / n !)) x) (l : ∀ n, |a n| * w ≤ τ * (m - 0.01) ^ n) :
    |w * r * exp (-m * r ^ 2) * x| ≤ τ * (r * exp (-(1 / 100) * r ^ 2)) := by
  have := (h.mul_left w).norm_le_of_bounded ((exp_sum ((m - 0.01) * r ^ 2)).mul_left τ) fun n => by
    --> n : ℕ  ⊢ ‖w * (a n * ((r ^ 2) ^ n / ↑n !))‖ ≤ τ * (((m - 1e-2) * r ^ 2) ^ n / ↑n !)
    rw [norm_mul, norm_mul, Real.norm_of_nonneg w0, Real.norm_of_nonneg (r := _ / _) (by positivity),
      mul_pow, mul_div_assoc, ← mul_assoc, ← mul_assoc, mul_comm w]
    --> ⊢ ‖a n‖ * w * ((r ^ 2) ^ n / ↑n !) ≤ τ * (m - 1e-2) ^ n * ((r ^ 2) ^ n / ↑n !)
    exact mul_le_mul_of_nonneg_right (l n) (by positivity)
  --> this : ‖w * x‖ ≤ τ * rexp ((m - 1e-2) * r ^ 2)
  rw [show w * r * exp (-m * r ^ 2) * x = r * exp (-m * r ^ 2) * (w * x) by ring, abs_mul,
    abs_of_nonneg (by positivity), show -(1 / 100) * r ^ 2 = -m * r ^ 2 + (m - 0.01) * r ^ 2 by ring, exp_add]
  --> ⊢ r * rexp (-m * r ^ 2) * |w * x| ≤ τ * (r * (rexp (-m * r ^ 2) * rexp ((m - 1e-2) * r ^ 2)))
  exact (mul_le_mul_of_nonneg_left this (by positivity)).trans_eq (by ring)

/-- Some function solves the radial equation, apart from an error `E` and the term of level `m`. -/
def Inv (h : ℝ) (m : ℕ) (a : ℕ → ℝ) (c E : ℝ) : Prop := ∃ Y Y1 Y2 : ℝ → ℝ,
  (∀ r, HasDerivAt Y (Y1 r) r) ∧ (∀ r, HasDerivAt Y1 (Y2 r) r) ∧ Y 0 = 0 ∧
  Tendsto Y atTop (𝓝 (h * √π / 4)) ∧ Tendsto (fun r => r * Y1 r) atTop (𝓝 0) ∧ ∀ r, 0 ≤ r →
  |Y2 r + 2 * h * exp (-r ^ 2) * Y r - h ^ m * r * exp (-m * r ^ 2) * (PS a (r ^ 2) - c * exp (r ^ 2))| ≤
    E * (r * exp (-(1 / 100) * r ^ 2))

lemma abs_two {x y z A B w : ℝ} (a : |x| ≤ A * w) (b : |y| ≤ B * w) (e : z = x + y) : |z| ≤ (A + B) * w := by
  rw [e]; /-> ⊢ |x + y| ≤ (A + B) * w -/ linarith [abs_add_le x y]

variable {h c E τ : ℝ} {m : ℕ}
lemma Inv.near (I : Inv h m a c E) (h0 : 0 ≤ h) (fa : FinS a) (fb : FinS b)
    (l : ∀ n, |a n - b n| * h ^ m ≤ τ * (m - 0.01) ^ n) : Inv h m b c (E + τ) := by
  obtain ⟨Y, Y1, Y2, d1, d2, z, t1, t2, r⟩ := I
  --> Y Y1 Y2 : ℝ → ℝ;  d1 : ∀ (r : ℝ), HasDerivAt Y (Y1 r) r;  d2 : ∀ (r : ℝ), HasDerivAt Y1 (Y2 r) r
  --> z : Y 0 = 0;  t1 : Tendsto Y atTop (𝓝 (h * √π / 4));  t2 : Tendsto (fun r => r * Y1 r) atTop (𝓝 0)
  --> r : ∀ (r : ℝ), 0 ≤ r → |Y2 r + 2 * h * rexp (-r ^ 2) * Y r - h ^ m * r * rexp (-↑m * r ^ 2) * (PS a (r ^ 2) - c * rexp (r ^ 2))| ≤ E * (r * rexp (-(1 / 100) * r ^ 2))
  exact ⟨Y, Y1, Y2, d1, d2, z, t1, t2, fun x x0 => abs_two (r x x0) (series_le x0 (by positivity)
    (((fa.sum _).sub (fb.sum _)).congr_fun fun _ => sub_mul _ _ _) l) (by ring)⟩

def back (m : ℕ) (c e : ℝ) (N : ℕ) (a : ℕ → ℝ) (n : ℕ) : ℝ :=
  (if n < N then c else 0) - (if n = 0 then e else 0) -
    ((2 * m * m * n : ℕ) * a (n - 1) - (m * (4 * n + 3) : ℕ) * a n + (2 * n + 3 : ℕ) * a (n + 1))

lemma Inv.step {e c' : ℝ} {N : ℕ} (I : Inv h m (back m c e N a) c E) (h0 : 0 ≤ h) (m2 : 2 ≤ m)
    (fa : FinS a) (fb : FinS (back m c e N a)) (l1 : |c| * h ^ m ≤ τ * (m - 0.01) ^ N)
    (l2 : |h * c' - e| * h ^ m ≤ τ) : Inv h (m + 1) a c' (E + 2 * τ) := by
  obtain ⟨Y, Y1, Y2, d1, d2, z, t1, t2, res⟩ := I
  --> Y Y1 Y2 : ℝ → ℝ;  d1 : ∀ (r : ℝ), HasDerivAt Y (Y1 r) r;  d2 : ∀ (r : ℝ), HasDerivAt Y1 (Y2 r) r
  --> z : Y 0 = 0;  t1 : Tendsto Y atTop (𝓝 (h * √π / 4));  t2 : Tendsto (fun r => r * Y1 r) atTop (𝓝 0)
  --> res : ∀ (r : ℝ), 0 ≤ r → |Y2 r + 2 * h * rexp (-r ^ 2) * Y r - h ^ m * r * rexp (-↑m * r ^ 2) * (PS (back m c e N a) (r ^ 2) - c * rexp (r ^ 2))| ≤ E * (r * rexp (-(1 / 100) * r ^ 2))
  have m2 : (2 : ℝ) ≤ m := by exact_mod_cast m2
  have m0 : (0 : ℝ) < m := by linarith
  have τ0 : 0 ≤ τ := le_trans (by positivity) l2
  have de := fun r => ((dsq r).const_mul (-(m : ℝ))).exp
  --> de : ∀ (r : ℝ), HasDerivAt (fun x => rexp (-↑m * x ^ 2)) (rexp (-↑m * r ^ 2) * (-↑m * (2 * r))) r
  let A := fun r : ℝ => PS a (r ^ 2)
  let A1 := fun r : ℝ => PS (fun n => a (n + 1)) (r ^ 2)
  let A2 := fun r : ℝ => PS (fun n => a (n + 1 + 1)) (r ^ 2)
  refine ⟨fun r => Y r + h ^ m / 2 * (r * exp (-m * r ^ 2) * A r),
    fun r => Y1 r + h ^ m * (exp (-m * r ^ 2) * ((1 / 2 - m * r ^ 2) * A r + r ^ 2 * A1 r)),
    fun r => Y2 r + h ^ m * r * exp (-m * r ^ 2) *
      ((2 * m ^ 2 * r ^ 2 - 3 * m) * A r + (3 - 4 * m * r ^ 2) * A1 r + 2 * r ^ 2 * A2 r),
    fun r => ?_, fun r => ?_, by simp [z], ?_, ?_, fun r r0 => ?_⟩
  --> r : ℝ
  --> ⊢ HasDerivAt (fun r => Y r + h ^ m / 2 * (r * rexp (-↑m * r ^ 2) * A r)) ((fun r => Y1 r + h ^ m * (rexp (-↑m * r ^ 2) * ((1 / 2 - ↑m * r ^ 2) * A r + r ^ 2 * A1 r))) r) r
  · exact ((d1 r).fun_add ((((hasDerivAt_id' r).fun_mul (de r)).fun_mul (fa.deriv r)).const_mul
      _)).congr_deriv (by simp only [A, A1]; /-> ⊢ Y1 r + h ^ m / 2 * ((1 * rexp (-↑m * r ^ 2) + r * (rexp (-↑m * r ^ 2) * (-↑m * (2 * r)))) * PS a (r ^ 2) + r * rexp (-↑m * r ^ 2) * (PS (fun n => a (n + 1)) (r ^ 2) * (2 * r))) = Y1 r + h ^ m * (rexp (-↑m * r ^ 2) * ((1 / 2 - ↑m * r ^ 2) * PS a (r ^ 2) + r ^ 2 * PS (fun n => a (n + 1)) (r ^ 2))) -/ ring)
  --> r : ℝ
  --> ⊢ HasDerivAt (fun r => Y1 r + h ^ m * (rexp (-↑m * r ^ 2) * ((1 / 2 - ↑m * r ^ 2) * A r + r ^ 2 * A1 r))) ((fun r => Y2 r + h ^ m * r * rexp (-↑m * r ^ 2) * ((2 * ↑m ^ 2 * r ^ 2 - 3 * ↑m) * A r + (3 - 4 * ↑m * r ^ 2) * A1 r + 2 * r ^ 2 * A2 r)) r) r
  · exact ((d2 r).fun_add (((de r).fun_mul (((((dsq r).const_mul _).const_sub _).fun_mul
      (fa.deriv r)).fun_add ((dsq r).fun_mul (fa.succ.deriv r)))).const_mul _)).congr_deriv
      (by simp only [A, A1, A2]; ring)
  --> ⊢ Tendsto (fun r => Y r + h ^ m / 2 * (r * rexp (-↑m * r ^ 2) * A r)) atTop (𝓝 (h * √π / 4))
  · simpa only [pow_one, mul_zero, add_zero] using t1.add ((fa.decay m0 1).const_mul (h ^ m / 2))
  --> ⊢ Tendsto (fun r => r * (fun r => Y1 r + h ^ m * (rexp (-↑m * r ^ 2) * ((1 / 2 - ↑m * r ^ 2) * A r + r ^ 2 * A1 r))) r) atTop (𝓝 0)
  · convert! t2.add (((((fa.decay m0 1).div_const 2).sub ((fa.decay m0 3).const_mul (m : ℝ))).add
      (fa.succ.decay m0 3)).const_mul (h ^ m)) using 2
    --> ⊢ x✝ * … x✝ = x✝ * Y1 x✝ + h ^ m * (x✝ ^ 1 * rexp (-↑m * x✝ ^ 2) * PS a (x✝ ^ 2) / 2 - ↑m * (x✝ ^ 3 * rexp (-↑m * x✝ ^ 2) * PS a (x✝ ^ 2)) + x✝ ^ 3 * rexp (-↑m * x✝ ^ 2) * PS (fun n => a (n + 1)) (x✝ ^ 2))
    · simp only [A, A1]; /-> ⊢ x✝ * (Y1 x✝ + h ^ m * (rexp (-↑m * x✝ ^ 2) * ((1 / 2 - ↑m * x✝ ^ 2) * PS a (x✝ ^ 2) + x✝ ^ 2 * PS (fun n => a (n + 1)) (x✝ ^ 2)))) = … -/ ring
    --> ⊢ 0 = 0 + h ^ m * (0 / 2 - ↑m * 0 + 0)
    · simp
  --> r : ℝ;  r0 : 0 ≤ r
  --> ⊢ |(fun r => Y2 r + h ^ m * r * rexp (-↑m * r ^ 2) * ((2 * ↑m ^ 2 * r ^ 2 - 3 * ↑m) * A r + (3 - 4 * ↑m * r ^ 2) * A1 r + 2 * r ^ 2 * A2 r)) r + 2 * h * rexp (-r ^ 2) * (fun r => Y r + h ^ m / 2 * (r * rexp (-↑m * r ^ 2) * A r)) r - h ^ (m + 1) * r * rexp (-↑(m + 1) * r ^ 2) * (PS a (r ^ 2) - c' * rexp (r ^ 2))| ≤ (E + 2 * τ) * (r * rexp (-(1 / 100) * r ^ 2))
  have S := (((((((fb.sum (r ^ 2)).add ((sum_mul_s (a := fun n => a (n - 1)) (fa.sum (r ^ 2))).mul_left
    (2 * (m : ℝ) ^ 2))).sub ((fa.sum (r ^ 2)).mul_left (3 * (m : ℝ)))).add ((fa.succ.sum (r ^ 2)).mul_left 3)).sub
    ((sum_mul_s (fa.succ.sum (r ^ 2))).mul_left (4 * (m : ℝ)))).add
    ((sum_mul_s (a := fun n => a (n + 1)) (fa.succ.succ.sum (r ^ 2))).mul_left 2)).sub
    ((exp_sum (r ^ 2)).mul_left c)).add (hasSum_ite_eq 0 (h * c'))
  refine abs_two (res r r0) (series_le (m := m) (w := h ^ m)
    (a := fun n => (if n = 0 then h * c' - e else 0) - if n < N then 0 else c) r0 (by positivity)
    (S.congr_fun fun n => ?_) fun n => ?_) ?_
  --> n : ℕ
  --> ⊢ ((if n = 0 then h * c' - e else 0) - if n < N then 0 else c) * ((r ^ 2) ^ n / ↑n !) = back m c e N a n * ((r ^ 2) ^ n / ↑n !) + 2 * ↑m ^ 2 * (↑n * a (n - 1) * ((r ^ 2) ^ n / ↑n !)) - 3 * ↑m * (a n * ((r ^ 2) ^ n / ↑n !)) + 3 * (a (n + 1) * ((r ^ 2) ^ n / ↑n !)) - 4 * ↑m * (↑n * a n * ((r ^ 2) ^ n / ↑n !)) + 2 * (↑n * a (n + 1) * ((r ^ 2) ^ n / ↑n !)) - c * ((r ^ 2) ^ n / ↑n !) + if n = 0 then h * c' else 0
  · rw [back]; push_cast
    --> ⊢ … = (((if n < N then c else 0) - if n = 0 then e else 0) - (2 * ↑m * ↑m * ↑n * a (n - 1) - ↑m * (4 * ↑n + 3) * a n + (2 * ↑n + 3) * a (n + 1))) * ((r ^ 2) ^ n / ↑n !) + … - … + … - … + … - c * ((r ^ 2) ^ n / ↑n !) + if n = 0 then h * c' else 0
    by_cases n0 : n = 0
    --> n0 : n = 0
    · subst n0; split_ifs <;> first | contradiction | (simp; ring)
    --> n0 : ¬n = 0
    · simp only [n0, if_false]; /-> ⊢ (0 - if n < N then 0 else c) * ((r ^ 2) ^ n / ↑n !) = ((if n < N then c else 0) - 0 - …) * ((r ^ 2) ^ n / ↑n !) + … - … + … - … + … - c * ((r ^ 2) ^ n / ↑n !) + 0 -/ split_ifs <;> ring
  --> n : ℕ
  --> ⊢ |(if n = 0 then h * c' - e else 0) - if n < N then 0 else c| * h ^ m ≤ 2 * τ * (↑m - 1e-2) ^ n
  · have g1 : (1 : ℝ) ≤ m - 0.01 := by linarith
    have p := le_mul_of_one_le_right τ0 (one_le_pow₀ (n := n) g1)
    --> p : τ ≤ τ * (↑m - 1e-2) ^ n
    grw [abs_sub, add_mul, two_mul, add_mul]
    --> ⊢ |if n = 0 then h * c' - e else 0| * h ^ m + |if n < N then 0 else c| * h ^ m ≤ τ * (↑m - 1e-2) ^ n + τ * (↑m - 1e-2) ^ n
    refine add_le_add ?_ ?_ <;> split_ifs with q
    --> q : n = 0  ⊢ |h * c' - e| * h ^ m ≤ τ * (↑m - 1e-2) ^ n
    · exact l2.trans p
    --> q : ¬n = 0  ⊢ |0| * h ^ m ≤ τ * (↑m - 1e-2) ^ n
    · simpa using τ0.trans p
    --> q : n < N  ⊢ |0| * h ^ m ≤ τ * (↑m - 1e-2) ^ n
    · simpa using τ0.trans p
    --> q : ¬n < N  ⊢ |c| * h ^ m ≤ τ * (↑m - 1e-2) ^ n
    · exact l1.trans (mul_le_mul_of_nonneg_left (pow_le_pow_right₀ g1 (by omega)) τ0)
  --> ⊢ … = Y2 r + 2 * h * rexp (-r ^ 2) * Y r - h ^ m * r * rexp (-↑m * r ^ 2) * (PS (back m c e N a) (r ^ 2) - c * rexp (r ^ 2)) + h ^ m * r * rexp (-↑m * r ^ 2) * (PS (back m c e N a) (r ^ 2) + 2 * ↑m ^ 2 * (r ^ 2 * PS a (r ^ 2)) - 3 * ↑m * PS a (r ^ 2) + 3 * PS (fun n => a (n + 1)) (r ^ 2) - 4 * ↑m * (r ^ 2 * PS (fun n => a (n + 1)) (r ^ 2)) + 2 * (r ^ 2 * PS (fun n => a (n + 1 + 1)) (r ^ 2)) - c * rexp (r ^ 2) + h * c')
  · rw [show -((m + 1 : ℕ) : ℝ) * r ^ 2 = -m * r ^ 2 + -r ^ 2 by push_cast; ring, exp_add]
    --> ⊢ … - h ^ (m + 1) * r * (rexp (-↑m * r ^ 2) * rexp (-r ^ 2)) * (PS a (r ^ 2) - c' * rexp (r ^ 2)) = …
    simp only [A, A1, A2, exp_neg (r ^ 2)]; generalize exp (-m * r ^ 2) = X; field_simp; /-> X : ℝ  ⊢ (long) -/ ring

lemma Inv.start (h0 : 0 ≤ h) (h1 : h ≤ 1.343) (fa : FinS a) (l1 : |h * c - 1| ≤ 2 * τ)
    (l2 : ∀ n : ℕ, |(2 * n + 1) * a n - 2 * n * a (n - 1) - if n = 0 then 1 else 0| ≤ τ * (2 - 0.01) ^ n) :
    Inv h 2 a c (2 * τ + 3 * τ) := by
  have τ0 : 0 ≤ τ := by linarith [abs_nonneg (h * c - 1)]
  have de := fun r => (dsq r).fun_neg.exp
  --> de : ∀ (r : ℝ), HasDerivAt (fun x => rexp (-x ^ 2)) (rexp (-r ^ 2) * -(2 * r)) r
  refine ⟨fun r => h * √π / 4 * Numerics.erf r, fun r => h / 2 * exp (-r ^ 2), fun r => -h * r * exp (-r ^ 2),
    fun r => ((erf_deriv r).const_mul _).congr_deriv (by field_simp; /-> r : ℝ  ⊢ h * 2 ^ 2 = h * 4 -/ ring),
    fun r => ((de r).const_mul _).congr_deriv (by ring), by simp [Numerics.erf],
    by simpa using erf_top.const_mul (h * √π / 4), ?_, fun r r0 => ?_⟩
  --> ⊢ Tendsto (fun r => r * (fun r => h / 2 * rexp (-r ^ 2)) r) atTop (𝓝 0)
  · have := (((tendsto_rpow_abs_mul_exp_neg_mul_sq_cocompact one_pos 1).mono_left
      atTop_le_cocompact).const_mul (h / 2))
    --> this : Tendsto (fun x => h / 2 * (|x| ^ 1 * rexp (-1 * x ^ 2))) atTop (𝓝 (h / 2 * 0))
    rw [mul_zero] at this
    --> this : Tendsto (fun x => h / 2 * (|x| ^ 1 * rexp (-1 * x ^ 2))) atTop (𝓝 0)
    exact this.congr' ((eventually_ge_atTop 0).mono fun r hr => by simp [abs_of_nonneg hr]; /-> r : ℝ;  hr : 0 ≤ r  ⊢ h / 2 * (r * rexp (-r ^ 2)) = r * (h / 2 * rexp (-r ^ 2)) -/ ring)
  --> r : ℝ;  r0 : 0 ≤ r
  --> ⊢ |(fun r => -h * r * rexp (-r ^ 2)) r + 2 * h * rexp (-r ^ 2) * (fun r => h * √π / 4 * Numerics.erf r) r - h ^ 2 * r * rexp (-↑2 * r ^ 2) * (PS a (r ^ 2) - c * rexp (r ^ 2))| ≤ (2 * τ + 3 * τ) * (r * rexp (-(1 / 100) * r ^ 2))
  have key := abs_of (f := fun x => x * exp (-x ^ 2) * PS a (x ^ 2) - √π / 2 * Numerics.erf x)
    (g := fun x => τ * exp (0.99 * r ^ 2) * x) r0 fun x p q => ⟨_, _,
      (((hasDerivAt_id' x).fun_mul (de x)).fun_mul (fa.deriv x)).fun_sub ((erf_deriv x).const_mul _),
      (hasDerivAt_id' x).const_mul _, by
      --> x : ℝ;  p : 0 ≤ x;  q : x ≤ r
      --> ⊢ |(1 * rexp (-x ^ 2) + x * (rexp (-x ^ 2) * -(2 * x))) * PS a (x ^ 2) + x * rexp (-x ^ 2) * (PS (fun n => a (n + 1)) (x ^ 2) * (2 * x)) - √π / 2 * (2 / √π * rexp (-x ^ 2))| ≤ τ * rexp (0.99 * r ^ 2) * 1
      have := ((((((sum_mul_s (fa.succ.sum (x ^ 2))).sub (sum_mul_s (a := fun n => a (n - 1))
        (fa.sum (x ^ 2)))).mul_left 2).add (fa.sum (x ^ 2))).sub (hasSum_ite_eq 0 (1 : ℝ))).norm_le_of_bounded
        ((exp_sum ((2 - 0.01) * x ^ 2)).mul_left τ)) fun n => by
          --> n : ℕ
          --> ⊢ ‖2 * (↑n * a n * ((x ^ 2) ^ n / ↑n !) - ↑n * a (n - 1) * ((x ^ 2) ^ n / ↑n !)) + a n * ((x ^ 2) ^ n / ↑n !) - if n = 0 then 1 else 0‖ ≤ τ * (((2 - 1e-2) * x ^ 2) ^ n / ↑n !)
          have w : 0 ≤ (x ^ 2) ^ n / n ! := by positivity
          rw [mul_pow, mul_div_assoc, ← mul_assoc τ]
          --> ⊢ … ≤ τ * (2 - 1e-2) ^ n * ((x ^ 2) ^ n / ↑n !)
          refine le_trans (le_of_eq ?_) (mul_le_mul_of_nonneg_right (l2 n) w)
          --> ⊢ … = |(2 * ↑n + 1) * a n - 2 * ↑n * a (n - 1) - if n = 0 then 1 else 0| * ((x ^ 2) ^ n / ↑n !)
          conv_rhs => rw [← abs_of_nonneg w, ← abs_mul]
          --> ⊢ … = |(… - if n = 0 then 1 else 0) * ((x ^ 2) ^ n / ↑n !)|
          rw [Real.norm_eq_abs]; congr 1; split_ifs with z
          --> z : n = 0  ⊢ … - 1 = (… - 1) * ((x ^ 2) ^ n / ↑n !)
          · simp [z]
          --> z : ¬n = 0  ⊢ … - 0 = (… - 0) * ((x ^ 2) ^ n / ↑n !)
          · ring
      --> this : ‖2 * (x ^ 2 * PS (fun n => a (n + 1)) (x ^ 2) - x ^ 2 * PS a (x ^ 2)) + PS a (x ^ 2) - 1‖ ≤ τ * rexp ((2 - 1e-2) * x ^ 2)
      refine le_trans (le_of_eq ?_) ((mul_le_mul_of_nonneg_right this (exp_pos (-x ^ 2)).le).trans ?_)
      --> ⊢ … = ‖2 * (x ^ 2 * PS (fun n => a (n + 1)) (x ^ 2) - x ^ 2 * PS a (x ^ 2)) + PS a (x ^ 2) - 1‖ * rexp (-x ^ 2)
      · conv_rhs => rw [← abs_exp, Real.norm_eq_abs, ← abs_mul]
        --> ⊢ … = |(… - 1) * rexp (-x ^ 2)|
        congr 1; field_simp; /-> ⊢ (1 + -(x ^ 2 * 2)) * PS a (x ^ 2) + x ^ 2 * 2 * PS (fun n => a (n + 1)) (x ^ 2) - 1 = x ^ 2 * 2 * (PS (fun n => a (n + 1)) (x ^ 2) - PS a (x ^ 2)) + PS a (x ^ 2) - 1 -/ ring
      --> ⊢ τ * rexp ((2 - 1e-2) * x ^ 2) * rexp (-x ^ 2) ≤ τ * rexp (0.99 * r ^ 2) * 1
      · rw [mul_one, mul_assoc, ← exp_add]; gcongr; /-> ⊢ (2 - 1e-2) * x ^ 2 + -x ^ 2 ≤ 0.99 * r ^ 2 -/ nlinarith only [p, q]⟩
  --> key : |r * rexp (-r ^ 2) * PS a (r ^ 2) - √π / 2 * Numerics.erf r - (0 * rexp (-0 ^ 2) * PS a (0 ^ 2) - √π / 2 * Numerics.erf 0)| ≤ τ * rexp (0.99 * r ^ 2) * r - τ * rexp (0.99 * r ^ 2) * 0
  rw [show Numerics.erf 0 = 0 by simp [Numerics.erf]] at key
  --> key : |… - (0 * rexp (-0 ^ 2) * PS a (0 ^ 2) - √π / 2 * 0)| ≤ …
  simp only [zero_mul, mul_zero, sub_zero] at key
  --> key : |r * rexp (-r ^ 2) * PS a (r ^ 2) - √π / 2 * Numerics.erf r| ≤ τ * rexp (0.99 * r ^ 2) * r
  refine abs_two (x := h ^ 2 * exp (-r ^ 2) * (√π / 2 * Numerics.erf r - r * exp (-r ^ 2) * PS a (r ^ 2)))
    (y := h * r * exp (-r ^ 2) * (h * c - 1)) ?_ ?_ ?_
  --> ⊢ |h ^ 2 * rexp (-r ^ 2) * (√π / 2 * Numerics.erf r - r * rexp (-r ^ 2) * PS a (r ^ 2))| ≤ 2 * τ * (r * rexp (-(1 / 100) * r ^ 2))
  · rw [abs_mul, abs_of_nonneg (by positivity), show -(1 / 100) * r ^ 2 = -r ^ 2 + 0.99 * r ^ 2 by ring, exp_add]
    --> ⊢ h ^ 2 * rexp (-r ^ 2) * |√π / 2 * Numerics.erf r - r * rexp (-r ^ 2) * PS a (r ^ 2)| ≤ 2 * τ * (r * (rexp (-r ^ 2) * rexp (0.99 * r ^ 2)))
    grw [abs_sub_comm, key, show h ^ 2 ≤ 2 by nlinarith only [h0, h1]]; /-> ⊢ 2 * rexp (-r ^ 2) * (τ * rexp (0.99 * r ^ 2) * r) ≤ 2 * τ * (r * (rexp (-r ^ 2) * rexp (0.99 * r ^ 2))) -/ linarith
  --> ⊢ |h * r * rexp (-r ^ 2) * (h * c - 1)| ≤ 3 * τ * (r * rexp (-(1 / 100) * r ^ 2))
  · rw [abs_mul, abs_of_nonneg (by positivity)]
    --> ⊢ h * r * rexp (-r ^ 2) * |h * c - 1| ≤ 3 * τ * (r * rexp (-(1 / 100) * r ^ 2))
    have : exp (-r ^ 2) ≤ exp (-(1 / 100) * r ^ 2) := exp_le_exp.2 (by linarith [sq_nonneg r])
    grw [l1, this, show h ≤ 1.5 by linarith]; /-> ⊢ 1.5 * r * rexp (-(1 / 100) * r ^ 2) * (2 * τ) ≤ 3 * τ * (r * rexp (-(1 / 100) * r ^ 2)) -/ linarith
  --> ⊢ … = h ^ 2 * rexp (-r ^ 2) * (√π / 2 * Numerics.erf r - r * rexp (-r ^ 2) * PS a (r ^ 2)) + h * r * rexp (-r ^ 2) * (h * c - 1)
  · rw [show -((2 : ℕ) : ℝ) * r ^ 2 = -r ^ 2 + -r ^ 2 by push_cast; ring, exp_add]
    --> ⊢ … - h ^ 2 * r * (rexp (-r ^ 2) * rexp (-r ^ 2)) * (PS a (r ^ 2) - c * rexp (r ^ 2)) = …
    simp only [exp_neg]; field_simp; /-> ⊢ h * 2 * (rexp (r ^ 2) * (-(r * 4) + h * 2 * √π * Numerics.erf r) - h * r * 4 * (PS a (r ^ 2) - rexp (r ^ 2) * c)) = h * 4 * (h * (rexp (r ^ 2) * √π * Numerics.erf r - r * 2 * PS a (r ^ 2)) + r * rexp (r ^ 2) * 2 * (h * c - 1)) -/ ring

lemma Inv.shoot (I : Inv h m 0 0 E) (h0 : 1.3 ≤ h) (h1 : h ≤ 1.343) (E0 : exp (-1000 ^ 2) ≤ E)
    (E1 : E ≤ 1 / 10 ^ 9) : Shoot (2 * h) (30000000000 * E) := by
  obtain ⟨Y, Y1, Y2, d1, d2, z, t1, t2, res⟩ := I
  --> Y Y1 Y2 : ℝ → ℝ;  d1 : ∀ (r : ℝ), HasDerivAt Y (Y1 r) r;  d2 : ∀ (r : ℝ), HasDerivAt Y1 (Y2 r) r
  --> z : Y 0 = 0;  t1 : Tendsto Y atTop (𝓝 (h * √π / 4));  t2 : Tendsto (fun r => r * Y1 r) atTop (𝓝 0)
  --> res : ∀ (r : ℝ), 0 ≤ r → |Y2 r + 2 * h * rexp (-r ^ 2) * Y r - h ^ m * r * rexp (-↑m * r ^ 2) * (PS 0 (r ^ 2) - 0 * rexp (r ^ 2))| ≤ E * (r * rexp (-(1 / 100) * r ^ 2))
  have Ep := (exp_pos _).trans_le E0
  --> Ep : 0 < E
  have sp : 1.7 ≤ √π := le_sqrt_of_sq_le (by linarith [pi_gt_three])
  obtain ⟨R, R0, y0, y1⟩ := ((eventually_ge_atTop (1000 : ℝ)).and ((t1.eventually_const_lt (u := 1 / 2)
    (by nlinarith only [sp, h0])).and (t2.abs.eventually_lt_const (u := E) (by simpa)))).exists
  --> R : ℝ;  R0 : 1000 ≤ R;  y0 : 1 / 2 < Y R;  y1 : |R * Y1 R| < E
  have l0 : 0 ≤ 2 * h := by linarith
  have l1 : 2 * h ≤ 2.7 := by linarith
  have Rp : 0 ≤ R := by linarith
  obtain ⟨u, v, S⟩ := sol_exists l0 (by linarith) Rp
  --> u v : ℝ → ℝ;  S : Sol (2 * h) R u v
  have U : ∀ r, 0 ≤ r → r ≤ R → |u r| ≤ r := fun r a b => by
    --> r : ℝ;  a : 0 ≤ r;  b : r ≤ R  ⊢ |u r| ≤ r
    simpa [S.v0] using (S.zero l0 l1 le_rfl S.u0 a b).2.1
  have w := abs_of (f := fun r => Y1 r * u r - Y r * v r)
    (g := fun r => -25 * E * ((101 + r ^ 2) * exp (-(1 / 100) * r ^ 2))) Rp fun x p q =>
    ⟨(Y2 x + 2 * h * exp (-x ^ 2) * Y x) * u x, _,
      (((d2 x).fun_mul (S.du x p q)).fun_sub ((d1 x).fun_mul (S.dv x p q))).congr_deriv (by ring),
      (((dsq x).const_add _).fun_mul ((dsq x).const_mul _).exp).const_mul _, by
      --> x : ℝ;  p : 0 ≤ x;  q : x ≤ R
      --> ⊢ |(Y2 x + 2 * h * rexp (-x ^ 2) * Y x) * u x| ≤ -25 * E * (2 * x * rexp (-(1 / 100) * x ^ 2) + (101 + x ^ 2) * (rexp (-(1 / 100) * x ^ 2) * (-(1 / 100) * (2 * x))))
      have := res x p
      --> this : |Y2 x + 2 * h * rexp (-x ^ 2) * Y x - h ^ m * x * rexp (-↑m * x ^ 2) * (PS 0 (x ^ 2) - 0 * rexp (x ^ 2))| ≤ E * (x * rexp (-(1 / 100) * x ^ 2))
      simp only [PS, Pi.zero_apply, zero_mul, tsum_zero, mul_zero, sub_zero] at this
      --> this : |Y2 x + 2 * h * rexp (-x ^ 2) * Y x| ≤ E * (x * rexp (-(1 / 100) * x ^ 2))
      grw [abs_mul, this, U x p q]
      --> ⊢ E * (x * rexp (-(1 / 100) * x ^ 2)) * x ≤ …
      have : 0 ≤ E * x * exp (-(1 / 100) * x ^ 2) * (x - 1) ^ 2 := by positivity
      linarith⟩
  --> w : |Y1 R * u R - Y R * v R - (Y1 0 * u 0 - Y 0 * v 0)| ≤ -25 * E * ((101 + R ^ 2) * rexp (-(1 / 100) * R ^ 2)) - -25 * E * ((101 + 0 ^ 2) * rexp (-(1 / 100) * 0 ^ 2))
  have vR : |v R| ≤ 5052 * E := by
    have a : |Y1 R * u R| ≤ E := by
      rw [abs_mul, abs_of_nonneg Rp] at y1; grw [abs_mul, U R Rp le_rfl]; /-> y1 : R * |Y1 R| < E  ⊢ |Y1 R| * R ≤ E -/ linarith
    have b : 0 ≤ E * ((101 + R ^ 2) * exp (-(1 / 100) * R ^ 2)) := by positivity
    simp only [z, S.u0, mul_zero, zero_mul, sub_zero, zero_pow two_ne_zero, exp_zero] at w
    --> w : |Y1 R * u R - Y R * v R| ≤ -25 * E * ((101 + R ^ 2) * rexp (-(1 / 100) * R ^ 2)) - -25 * E * ((101 + 0) * 1)
    have c := abs_sub_abs_le_abs_sub (Y R * v R) (Y1 R * u R)
    --> c : |Y R * v R| - |Y1 R * u R| ≤ |Y R * v R - Y1 R * u R|
    rw [abs_sub_comm, abs_mul (Y R), abs_of_pos (by linarith)] at c
    --> c : Y R * |v R| - |Y1 R * u R| ≤ |Y1 R * u R - Y R * v R|
    nlinarith only [a, b, c, w, y0, abs_nonneg (v R)]
  have V : ∀ r, 0 ≤ r → r ≤ R → |v r| ≤ 5052 * E + 1.35 * exp (-r ^ 2) := fun r a b => by
    --> r : ℝ;  a : 0 ≤ r;  b : r ≤ R  ⊢ |v r| ≤ 5052 * E + 1.35 * rexp (-r ^ 2)
    have := abs_of (f := v) (g := fun r => -1.35 * exp (-r ^ 2)) b fun x p q =>
      ⟨_, _, S.dv x (a.trans p) q, (dsq x).fun_neg.exp.const_mul _, by
        --> x : ℝ;  p : r ≤ x;  q : x ≤ R
        --> ⊢ |(-(2 * h * rexp (-x ^ 2) * u x))| ≤ -1.35 * (rexp (-x ^ 2) * -(2 * x))
        rw [abs_neg, abs_mul, abs_of_nonneg (by positivity)]; grw [l1, U x (a.trans p) q]; /-> ⊢ 2.7 * rexp (-x ^ 2) * x ≤ -1.35 * (rexp (-x ^ 2) * -(2 * x)) -/ linarith⟩
    --> this : |v R - v r| ≤ -1.35 * rexp (-R ^ 2) - -1.35 * rexp (-r ^ 2)
    rw [abs_sub_comm] at this
    --> this : |v r - v R| ≤ -1.35 * rexp (-R ^ 2) - -1.35 * rexp (-r ^ 2)
    linarith [abs_sub_abs_le_abs_sub (v r) (v R), exp_pos (-R ^ 2)]
  have l := mono_of (f := fun r => u r + 5052 * E * r - 0.675 * exp (-r ^ 2)) (a := 1) (b := 1000)
    (by norm_num) fun x p q => ⟨_, ((S.du x (by linarith) (by linarith)).fun_add
      ((hasDerivAt_id' x).const_mul _)).fun_sub ((dsq x).fun_neg.exp.const_mul _), by
      --> x : ℝ;  p : 1 ≤ x;  q : x ≤ 1000  ⊢ 0 ≤ v x + 5052 * E * 1 - 0.675 * (rexp (-x ^ 2) * -(2 * x))
      nlinarith only [(abs_le.1 (V x (by linarith) (by linarith))).1, p, exp_pos (-x ^ 2)]⟩
  --> l : u 1 + 5052 * E * 1 - 0.675 * rexp (-1 ^ 2) ≤ u 1000 + 5052 * E * 1000 - 0.675 * rexp (-1000 ^ 2)
  refine ⟨1000, u, v, ⟨S.cu, S.cv, S.u0, S.v0, fun r a b => S.du r a (b.trans R0),
    fun r a b => S.dv r a (b.trans R0)⟩, by norm_num, E0.trans (by linarith), ?_⟩
  --> ⊢ 1000 ^ 2 * |v 1000| < 30000000000 * E * |u 1000|
  have p := exp_pos (-1000 ^ 2)
  --> p : 0 < rexp (-1000 ^ 2)
  have q := V 1000 (by norm_num) R0
  --> q : |v 1000| ≤ 5052 * E + 1.35 * rexp (-1000 ^ 2)
  have e := exp_neg_one_lt_d9
  --> e : rexp (-1) < 0.3678794412
  rw [one_pow] at l
  --> l : u 1 + 5052 * E * 1 - 0.675 * rexp (-1) ≤ u 1000 + 5052 * E * 1000 - 0.675 * rexp (-1000 ^ 2)
  generalize exp (-1000 ^ 2) = x at p q l E0
  --> x : ℝ;  p : 0 < x;  q : |v 1000| ≤ 5052 * E + 1.35 * x
  --> l : u 1 + 5052 * E * 1 - 0.675 * rexp (-1) ≤ u 1000 + 5052 * E * 1000 - 0.675 * x;  E0 : x ≤ E
  generalize exp (-1) = y at l e
  --> y : ℝ;  l : u 1 + 5052 * E * 1 - 0.675 * y ≤ u 1000 + 5052 * E * 1000 - 0.675 * x
  --> e : y < 0.3678794412
  have a : 0.2 ≤ |u 1000| := by
    linarith [le_abs_self (u 1000), S.start l0 l1 (by linarith) zero_le_one le_rfl]
  nlinarith only [a, q, E0, Ep]

def iter (c e : ℕ → ℝ) (N : ℕ) (a : ℕ → ℝ) : ℕ → ℕ → ℕ → ℝ
  | 0, _ => a
  | k + 1, m => back m (c m) (e (m + 1)) N (iter c e N a k (m + 1))

lemma iter_zero (c e : ℕ → ℝ) {N : ℕ} (z : ∀ n, N ≤ n → a n = 0) (k m n : ℕ) (l : N + k ≤ n) :
    iter c e N a k m n = 0 := by
  induction k generalizing m n with
  --> l : N + 0 ≤ n  ⊢ iter c e N a 0 m n = 0
  | zero => exact z n l
  | succ k ih =>
    --> ih : ∀ (m n : ℕ), N + k ≤ n → iter c e N a k m n = 0;  l : N + (k + 1) ≤ n
    --> ⊢ iter c e N a (k + 1) m n = 0
    rw [iter, back, ih _ _ (by omega), ih _ _ (by omega), ih _ _ (by omega), if_neg (by omega),
      if_neg (by omega)]; /-> ⊢ 0 - 0 - (↑(2 * m * m * n) * 0 - ↑(m * (4 * n + 3)) * 0 + ↑(2 * n + 3) * 0) = 0 -/ simp

lemma iter_sum (s : Finset ℕ) (c e a : ℕ → ℕ → ℝ) (N k m n : ℕ) :
    iter (fun m => ∑ j ∈ s, c m j) (fun m => ∑ j ∈ s, e m j) N (fun n => ∑ j ∈ s, a j n) k m n =
      ∑ j ∈ s, iter (c · j) (e · j) N (a j) k m n := by
  induction k generalizing m n with
  --> ⊢ iter (fun m => ∑ j ∈ s, c m j) (fun m => ∑ j ∈ s, e m j) N (fun n => ∑ j ∈ s, a j n) 0 m n = ∑ j ∈ s, iter (fun x => c x j) (fun x => e x j) N (a j) 0 m n
  | zero => rfl
  | succ k ih =>
    --> ih : ∀ (m n : ℕ), iter (fun m => ∑ j ∈ s, c m j) (fun m => ∑ j ∈ s, e m j) N (fun n => ∑ j ∈ s, a j n) k m n = ∑ j ∈ s, iter (fun x => c x j) (fun x => e x j) N (a j) k m n
    --> ⊢ iter (fun m => ∑ j ∈ s, c m j) (fun m => ∑ j ∈ s, e m j) N (fun n => ∑ j ∈ s, a j n) (k + 1) m n = ∑ j ∈ s, iter (fun x => c x j) (fun x => e x j) N (a j) (k + 1) m n
    simp only [iter, back, ih, sum_sub_distrib, sum_add_distrib, mul_sum, sum_ite_irrel, sum_const_zero]

lemma Inv.steps {c e : ℕ → ℝ} {N : ℕ} (h0 : 0 ≤ h) (z : ∀ n, N ≤ n → a n = 0) (k : ℕ) (m2 : 2 ≤ m)
    (I : Inv h m (iter c e N a k m) (c m) E) (l : ∀ i, m ≤ i → i < m + k →
      |c i| * h ^ i ≤ τ * (i - 0.01) ^ N ∧ |h * c (i + 1) - e (i + 1)| * h ^ i ≤ τ) :
    Inv h (m + k) a (c (m + k)) (E + 2 * k * τ) := by
  induction k generalizing m E with
  --> I : Inv h m (iter c e N a 0 m) (c m) E
  --> l : ∀ (i : ℕ), m ≤ i → i < m + 0 → |c i| * h ^ i ≤ τ * (↑i - 1e-2) ^ N ∧ |h * c (i + 1) - e (i + 1)| * h ^ i ≤ τ
  --> ⊢ Inv h (m + 0) a (c (m + 0)) (E + 2 * ↑0 * τ)
  | zero => simpa [iter] using I
  | succ k ih =>
    --> ih : ∀ {E : ℝ} {m : ℕ}, 2 ≤ m → Inv h m (iter c e N a k m) (c m) E → (∀ (i : ℕ), m ≤ i → i < m + k → |c i| * h ^ i ≤ τ * (↑i - 1e-2) ^ N ∧ |h * c (i + 1) - e (i + 1)| * h ^ i ≤ τ) → Inv h (m + k) a (c (m + k)) (E + 2 * ↑k * τ)
    --> I : Inv h m (iter c e N a (k + 1) m) (c m) E;  l : ∀ (i : ℕ), m ≤ i → i < m + (k + 1) → …
    --> ⊢ Inv h (m + (k + 1)) a (c (m + (k + 1))) (E + 2 * ↑(k + 1) * τ)
    have p := l m le_rfl (by omega)
    --> p : |c m| * h ^ m ≤ τ * (↑m - 1e-2) ^ N ∧ |h * c (m + 1) - e (m + 1)| * h ^ m ≤ τ
    have := ih (by omega) (Inv.step I h0 m2 ⟨_, iter_zero c e z k _⟩ ⟨_, iter_zero c e z (k + 1) m⟩ p.1 p.2)
      fun i a b => l i (by omega) (by omega)
    --> this : Inv h (m + 1 + k) a (c (m + 1 + k)) (E + 2 * τ + 2 * ↑k * τ)
    rw [show m + 1 + k = m + (k + 1) by omega] at this
    --> this : Inv h (m + (k + 1)) a (c (m + (k + 1))) (E + 2 * τ + 2 * ↑k * τ)
    convert this using 1; push_cast; /-> ⊢ E + 2 * (↑k + 1) * τ = E + 2 * τ + 2 * ↑k * τ -/ ring
end

lemma blocks (f : ℕ → ℝ) (J L : ℕ) : ∑ j ∈ range J, ∑ k ∈ range L, f (j * L + k) = ∑ k ∈ range (J * L), f k := by
  induction J with
  | zero => simp
  | succ J ih => rw [sum_range_succ, ih, add_one_mul, sum_range_add]

lemma product (x y : ℕ → ℕ) (K : ℕ) (l : ∀ k < K, y k ≤ 65536 ∧ x k ≤ 65536) :
    |(∑ k ∈ range K, y k * Numerics.unit k) * ∑ k ∈ range K, x k * Numerics.unit k -
      ∑ k ∈ range K, (∑ i ∈ range (k + 1), x i * y (k - i) : ℕ) * Numerics.unit k| ≤
    ((K * 65536 : ℕ) : ℝ) ^ 2 * Numerics.unit K := by
  have e : ∑ k ∈ range K, (∑ i ∈ range (k + 1), x i * y (k - i) : ℕ) * Numerics.unit k =
      ∑ i ∈ range K, ∑ j ∈ range K, if i + j < K then x i * y j * Numerics.unit (i + j) else 0 := by
    have : ∀ i, (range K).filter (i + · < K) = range (K - i) := fun i => by ext; simp; /-> i : ℕ  ⊢ a✝ < K ∧ i + a✝ < K ↔ a✝ < K - i -/ omega
    simp only [← sum_filter, this]
    --> ⊢ … = ∑ x_1 ∈ range K, ∑ x_2 ∈ range (K - x_1), ↑(x x_1) * ↑(y x_2) * Numerics.unit (x_1 + x_2)
    rw [← sum_range_diag_flip]; push_cast; simp only [sum_mul]
    --> ⊢ ∑ x_1 ∈ range K, ∑ i ∈ range (x_1 + 1), ↑(x i) * ↑(y (x_1 - i)) * Numerics.unit x_1 = ∑ m ∈ range K, ∑ k ∈ range (m + 1), ↑(x k) * ↑(y (m - k)) * Numerics.unit (k + (m - k))
    exact sum_congr rfl fun k _ => sum_congr rfl fun i hi => by
      --> k : ℕ;  x✝ : k ∈ range K;  i : ℕ;  hi : i ∈ range (k + 1)
      --> ⊢ ↑(x i) * ↑(y (k - i)) * Numerics.unit k = ↑(x i) * ↑(y (k - i)) * Numerics.unit (i + (k - i))
      rw [Nat.add_sub_cancel' (mem_range_succ_iff.1 hi)]
  rw [e, mul_comm, sum_mul_sum]; simp only [← sum_sub_distrib]
  --> ⊢ |∑ x_1 ∈ range K, ∑ x_2 ∈ range K, (↑(x x_1) * Numerics.unit x_1 * (↑(y x_2) * Numerics.unit x_2) - if x_1 + x_2 < K then ↑(x x_1) * ↑(y x_2) * Numerics.unit (x_1 + x_2) else 0)| ≤ ↑(K * 65536) ^ 2 * Numerics.unit K
  rw [← sum_product']
  --> ⊢ |∑ x_1 ∈ range K ×ˢ range K, (↑(x x_1.1) * Numerics.unit x_1.1 * (↑(y x_1.2) * Numerics.unit x_1.2) - if x_1.1 + x_1.2 < K then ↑(x x_1.1) * ↑(y x_1.2) * Numerics.unit (x_1.1 + x_1.2) else 0)| ≤ ↑(K * 65536) ^ 2 * Numerics.unit K
  refine (abs_sum_le_sum_abs _ _).trans ((sum_le_card_nsmul _ _ (65536 * 65536 * Numerics.unit K)
    fun ⟨i, j⟩ hx => ?_).trans_eq (by simp; /-> ⊢ ↑K * ↑K * (65536 * 65536 * Numerics.unit K) = (↑K * 65536) ^ 2 * Numerics.unit K -/ ring))
  --> x✝ : ℕ × ℕ;  i j : ℕ;  hx : (i, j) ∈ range K ×ˢ range K
  --> ⊢ |↑(x (i, j).1) * Numerics.unit (i, j).1 * (↑(y (i, j).2) * Numerics.unit (i, j).2) - if (i, j).1 + (i, j).2 < K then ↑(x (i, j).1) * ↑(y (i, j).2) * Numerics.unit ((i, j).1 + (i, j).2) else 0| ≤ 65536 * 65536 * Numerics.unit K
  simp only [mem_product, mem_range] at hx
  --> hx : i < K ∧ j < K
  simp only [Numerics.unit]
  --> ⊢ |↑(x i) * (1 / 65536) ^ i * (↑(y j) * (1 / 65536) ^ j) - if i + j < K then ↑(x i) * ↑(y j) * (1 / 65536) ^ (i + j) else 0| ≤ 65536 * 65536 * (1 / 65536) ^ K
  rw [mul_mul_mul_comm, ← pow_add]
  --> ⊢ |… - if i + j < K then ↑(x i) * ↑(y j) * (1 / 65536) ^ (i + j) else 0| ≤ 65536 * 65536 * (1 / 65536) ^ K
  split_ifs with c
  --> c : i + j < K  ⊢ |… - …| ≤ 65536 * 65536 * (1 / 65536) ^ K
  · simp
  --> c : ¬i + j < K  ⊢ |↑(x i) * ↑(y j) * (1 / 65536) ^ (i + j) - 0| ≤ 65536 * 65536 * (1 / 65536) ^ K
  rw [sub_zero, abs_of_nonneg (by positivity)]
  --> ⊢ ↑(x i) * ↑(y j) * (1 / 65536) ^ (i + j) ≤ 65536 * 65536 * (1 / 65536) ^ K
  exact mul_le_mul (by exact_mod_cast Nat.mul_le_mul (l i hx.1).2 (l j hx.2).1)
    (pow_le_pow_of_le_one (by norm_num) (by norm_num) (by omega)) (by positivity) (by positivity)

open Numerics (nw nl nt tol lit hd cd sz lg cw ew row carry miss)

lemma miss_eq (t j : ℕ) : miss t j = ∑ n ∈ range (max (sz t) (sz (t + 1) + 24)),
    |iter (cw · j) (ew · j) (sz (t + 1)) (row (t + 1) j) 24 (2 + 24 * t) n - row t j n -
      (carry t (j + 1) n - carry t j n)| * (1 / 2) ^ (n * lg t / 1024) := by
  have s : ∀ (k i k' i' : ℕ) (a b : ℕ → ℝ), k' = k + 1 → i' = i + 1 →
      a = iter (cw · j) (ew · j) (sz (t + 1)) (row (t + 1) j) k (2 + 24 * t + i') →
      b = (fun n => Numerics.cell (2 + 24 * t + i) j (sz (t + 1)) n (a (n - 1)) (a n) (a (n + 1))) →
      b = iter (cw · j) (ew · j) (sz (t + 1)) (row (t + 1) j) k' (2 + 24 * t + i) := by
    rintro k i _ _ _ _ rfl rfl rfl rfl; rfl
  unfold miss
  extract_lets a23 a22 a21 a20 a19 a18 a17 a16 a15 a14 a13 a12 a11 a10 a9 a8 a7 a6 a5 a4 a3 a2 a1 a0
  have h24 : row (t + 1) j = iter (cw · j) (ew · j) (sz (t + 1)) (row (t + 1) j) 0 (2 + 24 * t + 24) := rfl
  have h23 := s 0 23 1 24 _ a23 rfl rfl h24 rfl
  have h22 := s 1 22 2 23 _ a22 rfl rfl h23 rfl
  have h21 := s 2 21 3 22 _ a21 rfl rfl h22 rfl
  have h20 := s 3 20 4 21 _ a20 rfl rfl h21 rfl
  have h19 := s 4 19 5 20 _ a19 rfl rfl h20 rfl
  have h18 := s 5 18 6 19 _ a18 rfl rfl h19 rfl
  … (17 more lines like those above)
  have h0 := s 23 0 24 1 _ a0 rfl rfl h1 rfl
  rw [h0, add_zero]

lemma shoot {h : ℝ} (F : (∀ j < nw, ∑ k ∈ range nl, hd (j * nl + k) * Numerics.unit (j * nl + k) =
      lit j * Numerics.unit (j * nl + nl)) ∧
    (∀ m < 24 * nt + 3, ∀ k < nw * nl, hd k ≤ 65536 ∧ cd m k ≤ 65536) ∧
    ((nw * nl * 65536 : ℕ) : ℝ) ^ 2 * Numerics.unit (nw * nl) * 1.343 ^ (24 * nt + 2) ≤ tol ∧
    |∑ j ∈ range nw, (ew 2 j - ((if j = 0 then 1 else 0 : ℕ) : ℝ))| ≤ tol ∧ sz nt = 0 ∧
    (∀ t < nt + 1, 2 ^ lg t ≤ (((2 + 24 * t : ℕ) : ℝ) - 0.01) ^ 1024) ∧
    (∀ i < 24 * nt + 1, |∑ j ∈ range nw, cw (2 + i) j| * 1.343 ^ (2 + i) ≤
      tol * (((2 + i : ℕ) : ℝ) - 0.01) ^ sz (min nt (i / 24 + 1))) ∧
    (∀ n < sz 0 + 1, |∑ j ∈ range nw, ((2 * n + 1 : ℕ) * row 0 j n - (2 * n : ℕ) * row 0 j (n - 1) -
      ((if j = 0 ∧ n = 0 then 1 else 0 : ℕ) : ℝ))| * (1 / 2) ^ (n * lg 0 / 1024) ≤ tol) ∧
    ∀ t < nt, (∑ j ∈ range nw, miss t j) * 1.343 ^ (2 + 24 * t) ≤ tol)
    (hh : h = ∑ j ∈ range nw, lit j * Numerics.unit (j * nl + nl)) (h1 : 1.3 ≤ h) (h2 : h ≤ 1.343)
    (t1 : exp (-1000 ^ 2) ≤ tol) (t2 : tol ≤ 1e-20) (n1 : nt ≤ 200) :
    ∃ δ, δ ≤ 300000000000000 * tol ∧ Shoot (2 * h) δ := by
  obtain ⟨F1, F2, F3, F4, F5, F6, F7, F8, F9⟩ := F
  --> F1 : ∀ j < nw, ∑ k ∈ range nl, ↑(hd (j * nl + k)) * Numerics.unit (j * nl + k) = lit j * Numerics.unit (j * nl + nl)
  --> F2 : ∀ m < 24 * nt + 3, ∀ k < nw * nl, hd k ≤ 65536 ∧ cd m k ≤ 65536
  --> F3 : ↑(nw * nl * 65536) ^ 2 * Numerics.unit (nw * nl) * 1.343 ^ (24 * nt + 2) ≤ tol
  --> F4 : |∑ j ∈ range nw, (ew 2 j - ↑(if j = 0 then 1 else 0))| ≤ tol;  F5 : sz nt = 0
  --> F6 : ∀ t < nt + 1, 2 ^ lg t ≤ (↑(2 + 24 * t) - 1e-2) ^ 1024
  --> F7 : ∀ i < 24 * nt + 1, |∑ j ∈ range nw, cw (2 + i) j| * 1.343 ^ (2 + i) ≤ tol * (↑(2 + i) - 1e-2) ^ sz (min nt (i / 24 + 1))
  --> F8 : ∀ n < sz 0 + 1, |∑ j ∈ range nw, (↑(2 * n + 1) * row 0 j n - ↑(2 * n) * row 0 j (n - 1) - ↑(if j = 0 ∧ n = 0 then 1 else 0))| * (1 / 2) ^ (n * lg 0 / 1024) ≤ tol
  --> F9 : ∀ t < nt, (∑ j ∈ range nw, miss t j) * 1.343 ^ (2 + 24 * t) ≤ tol
  have h0 : 0 ≤ h := by linarith
  have t0 := ((exp_pos _).trans_le t1).le
  --> t0 : 0 ≤ tol
  have w0 : 0 < nw := Nat.pos_of_ne_zero fun z => by rw [z, sum_range_zero] at hh; /-> hh : h = 0;  z : nw = 0  ⊢ False -/ linarith
  let c := fun m => ∑ j ∈ range nw, cw m j
  let e := fun m => ∑ j ∈ range nw, ew m j
  let A := fun t n => ∑ j ∈ range nw, row t j n
  have z : ∀ t n, sz t ≤ n → A t n = 0 := fun t n l => sum_eq_zero fun j _ => if_neg (by omega)
  have P : ∀ m < 24 * nt + 3, ∀ i < 24 * nt + 3, |h * c m - e m| * h ^ i ≤ tol := fun m hm i hi => by
    --> m : ℕ;  hm : m < 24 * nt + 3;  i : ℕ;  hi : i < 24 * nt + 3  ⊢ |h * c m - e m| * h ^ i ≤ tol
    have := product (cd m) hd _ (F2 m hm)
    --> this : |(∑ k ∈ range (nw * nl), ↑(hd k) * Numerics.unit k) * ∑ k ∈ range (nw * nl), ↑(cd m k) * Numerics.unit k - ∑ k ∈ range (nw * nl), ↑(∑ i ∈ range (k + 1), cd m i * hd (k - i)) * Numerics.unit k| ≤ ↑(nw * nl * 65536) ^ 2 * Numerics.unit (nw * nl)
    rw [← blocks, ← blocks, ← blocks, sum_congr rfl fun j hj => F1 j (mem_range.1 hj), ← hh] at this
    --> this : |h * ∑ j ∈ range nw, ∑ k ∈ range nl, ↑(cd m (j * nl + k)) * Numerics.unit (j * nl + k) - ∑ j ∈ range nw, ∑ k ∈ range nl, ↑(∑ i ∈ range (j * nl + k + 1), cd m i * hd (j * nl + k - i)) * Numerics.unit (j * nl + k)| ≤ …
    exact (mul_le_mul this ((pow_le_pow_left₀ h0 h2 _).trans (pow_le_pow_right₀ (by norm_num) (by omega)))
      (by positivity) ((abs_nonneg _).trans this)).trans F3
  have W : ∀ t < nt + 1, ∀ (n : ℕ) (x : ℝ), x * (1 / 2) ^ (n * lg t / 1024) ≤ tol →
      x ≤ tol * (((2 + 24 * t : ℕ) : ℝ) - 0.01) ^ n := fun t ht n x l => by
    --> t : ℕ;  ht : t < nt + 1;  n : ℕ;  x : ℝ;  l : x * (1 / 2) ^ (n * lg t / 1024) ≤ tol
    --> ⊢ x ≤ tol * (↑(2 + 24 * t) - 1e-2) ^ n
    rw [one_div_pow, mul_one_div, div_le_iff₀ (by positivity)] at l
    --> l : x ≤ tol * 2 ^ (n * lg t / 1024)
    refine l.trans (mul_le_mul_of_nonneg_left (le_of_pow_le_pow_left₀ (n := 1024) (by norm_num)
      (pow_nonneg (by push_cast; linarith [t.cast_nonneg (α := ℝ)]) _) ?_) t0)
    --> ⊢ (2 ^ (n * lg t / 1024)) ^ 1024 ≤ ((↑(2 + 24 * t) - 1e-2) ^ n) ^ 1024
    rw [← pow_mul, pow_right_comm]
    --> ⊢ 2 ^ (n * lg t / 1024 * 1024) ≤ ((↑(2 + 24 * t) - 1e-2) ^ 1024) ^ n
    refine (pow_le_pow_right₀ one_le_two (Nat.div_mul_le_self _ _)).trans ?_
    --> ⊢ 2 ^ (n * lg t) ≤ ((↑(2 + 24 * t) - 1e-2) ^ 1024) ^ n
    rw [pow_mul']; /-> ⊢ (2 ^ lg t) ^ n ≤ ((↑(2 + 24 * t) - 1e-2) ^ 1024) ^ n -/ exact pow_le_pow_left₀ (by positivity) (F6 t ht) _
  have C : ∀ i < 24 * nt + 1, |c (2 + i)| * h ^ (2 + i) ≤ _ := fun i hi =>
    (mul_le_mul_of_nonneg_left (pow_le_pow_left₀ h0 h2 _) (abs_nonneg _)).trans (F7 i hi)
  --> C : ∀ i < 24 * nt + 1, |c (2 + i)| * h ^ (2 + i) ≤ tol * (↑(2 + i) - 1e-2) ^ sz (min nt (i / 24 + 1))
  clear F6 F3
  have I : ∀ t ≤ nt, Inv h (2 + 24 * t) (A t) (c (2 + 24 * t)) ((5 + 49 * t) * tol) := by
    intro t ht
    --> t : ℕ;  ht : t ≤ nt
    induction t with
    | zero =>
      --> ht : 0 ≤ nt  ⊢ Inv h (2 + 24 * 0) (A 0) (c (2 + 24 * 0)) ((5 + 49 * ↑0) * tol)
      convert! Inv.start (τ := tol) (c := c 2) h0 h2 ⟨_, z 0⟩ ?_ (fun n => ?_) using 1
      --> ⊢ (5 + 49 * ↑0) * tol = 2 * tol + 3 * tol
      · push_cast; /-> ⊢ (5 + 49 * 0) * tol = 2 * tol + 3 * tol -/ ring
      --> ⊢ |h * c 2 - 1| ≤ 2 * tol
      · have := P 2 (by omega) 0 (by omega)
        --> this : |h * c 2 - e 2| * h ^ 0 ≤ tol
        have F4 : |e 2 - 1| ≤ tol := by simpa [w0] using F4
        linarith [abs_sub_le (h * c 2) (e 2) 1]
      --> n : ℕ
      --> ⊢ |(2 * ↑n + 1) * A 0 n - 2 * ↑n * A 0 (n - 1) - if n = 0 then 1 else 0| ≤ tol * (2 - 1e-2) ^ n
      by_cases l : n < sz 0 + 1
      --> l : n < sz 0 + 1
      · have := W 0 (by omega) n _ (F8 n l)
        --> this : |∑ j ∈ range nw, (↑(2 * n + 1) * row 0 j n - ↑(2 * n) * row 0 j (n - 1) - ↑(if j = 0 ∧ n = 0 then 1 else 0))| ≤ tol * (↑(2 + 24 * 0) - 1e-2) ^ n
        simpa [← mul_sum, ite_and, w0] using this
      --> l : ¬n < sz 0 + 1
      · rw [z 0 _ (by omega), z 0 _ (by omega), if_neg (by omega)]; norm_num; /-> ⊢ 0 ≤ tol -/ exact t0
    | succ t ih =>
      --> ih : t ≤ nt → Inv h (2 + 24 * t) (A t) (c (2 + 24 * t)) ((5 + 49 * ↑t) * tol);  ht : t + 1 ≤ nt
      --> ⊢ Inv h (2 + 24 * (t + 1)) (A (t + 1)) (c (2 + 24 * (t + 1))) ((5 + 49 * ↑(t + 1)) * tol)
      have J := Inv.steps (c := c) (e := e) (τ := tol) h0 (z (t + 1)) 24 (by omega)
        ((ih (by omega)).near (τ := tol) h0 ⟨_, z t⟩ ⟨_, iter_zero c e (z (t + 1)) 24 _⟩ fun n =>
          W t (by omega) n _ ?_) fun i a b => ⟨?_, P _ (by omega) _ (by omega)⟩
      --> J : Inv h (2 + 24 * t + 24) (A (t + 1)) (c (2 + 24 * t + 24)) ((5 + 49 * ↑t) * tol + tol + 2 * ↑24 * tol)
      · convert! J using 1; push_cast; /-> ⊢ (5 + 49 * (↑t + 1)) * tol = (5 + 49 * ↑t) * tol + tol + 2 * 24 * tol -/ ring
      --> n : ℕ
      --> ⊢ |A t n - iter c e (sz (t + 1)) (A (t + 1)) 24 (2 + 24 * t) n| * h ^ (2 + 24 * t) * (1 / 2) ^ (n * lg t / 1024) ≤ tol
      · by_cases l : n < max (sz t) (sz (t + 1) + 24)
        swap
        --> l : ¬n < max (sz t) (sz (t + 1) + 24)
        · rw [z t n (by omega), iter_zero c e (z (t + 1)) _ _ _ (by omega)]; /-> ⊢ |0 - 0| * h ^ (2 + 24 * t) * (1 / 2) ^ (n * lg t / 1024) ≤ tol -/ simpa using t0
        --> l : n < max (sz t) (sz (t + 1) + 24)
        refine le_trans ?_ (F9 t ht)
        --> ⊢ … ≤ (∑ j ∈ range nw, miss t j) * 1.343 ^ (2 + 24 * t)
        grw [h2, mul_right_comm]; gcongr ?_ * _
        --> ⊢ … * (1 / 2) ^ (n * lg t / 1024) ≤ ∑ j ∈ range nw, miss t j
        have tele : ∑ j ∈ range nw, (carry t (j + 1) n - carry t j n) = 0 := by
          rw [sum_range_sub (carry t · n)]; /-> ⊢ carry t nw n - carry t 0 n = 0 -/ simp [carry]
        rw [abs_sub_comm, iter_sum, ← sum_sub_distrib, ← sub_zero (∑ j ∈ range nw, (_ - _)), ← tele,
          ← sum_sub_distrib]
        --> ⊢ |∑ x ∈ range nw, (iter (fun x_1 => cw x_1 x) (fun x_1 => ew x_1 x) (sz (t + 1)) (row (t + 1) x) 24 (2 + 24 * t) n - row t x n - (carry t (x + 1) n - carry t x n))| * (1 / 2) ^ (n * lg t / 1024) ≤ ∑ j ∈ range nw, miss t j
        grw [abs_sum_le_sum_abs, sum_mul]
        --> ⊢ ∑ i ∈ range nw, |iter (fun x => cw x i) (fun x => ew x i) (sz (t + 1)) (row (t + 1) i) 24 (2 + 24 * t) n - row t i n - (carry t (i + 1) n - carry t i n)| * (1 / 2) ^ (n * lg t / 1024) ≤ ∑ j ∈ range nw, miss t j
        refine sum_le_sum fun j _ => ?_
        --> j : ℕ;  x✝ : j ∈ range nw
        --> ⊢ |iter (fun x => cw x j) (fun x => ew x j) (sz (t + 1)) (row (t + 1) j) 24 (2 + 24 * t) n - row t j n - (carry t (j + 1) n - carry t j n)| * (1 / 2) ^ (n * lg t / 1024) ≤ miss t j
        rw [miss_eq, ← add_sum_erase _ _ (mem_range.2 l)]
        --> ⊢ … ≤ |iter (fun x => cw x j) (fun x => ew x j) (sz (t + 1)) (row (t + 1) j) 24 (2 + 24 * t) n - row t j n - (carry t (j + 1) n - carry t j n)| * (1 / 2) ^ (n * lg t / 1024) + ∑ x ∈ (range (max (sz t) (sz (t + 1) + 24))).erase n, |iter (fun x => cw x j) (fun x => ew x j) (sz (t + 1)) (row (t + 1) j) 24 (2 + 24 * t) x - row t j x - (carry t (j + 1) x - carry t j x)| * (1 / 2) ^ (x * lg t / 1024)
        exact le_add_of_nonneg_right (sum_nonneg fun _ _ => mul_nonneg (abs_nonneg _) (by positivity))
      --> i : ℕ;  a : 2 + 24 * t ≤ i;  b : i < 2 + 24 * t + 24
      --> ⊢ |c i| * h ^ i ≤ tol * (↑i - 1e-2) ^ sz (t + 1)
      · obtain ⟨i, rfl⟩ := Nat.exists_eq_add_of_le (show 2 ≤ i by omega)
        --> a : 2 + 24 * t ≤ 2 + i;  b : 2 + i < 2 + 24 * t + 24
        --> ⊢ |c (2 + i)| * h ^ (2 + i) ≤ tol * (↑(2 + i) - 1e-2) ^ sz (t + 1)
        have := C i (by omega)
        --> this : |c (2 + i)| * h ^ (2 + i) ≤ tol * (↑(2 + i) - 1e-2) ^ sz (min nt (i / 24 + 1))
        rwa [show min nt (i / 24 + 1) = t + 1 by omega] at this
  have J := I nt le_rfl
  --> J : Inv h (2 + 24 * nt) (A nt) (c (2 + 24 * nt)) ((5 + 49 * ↑nt) * tol)
  have b0 : A nt = back (2 + 24 * nt) (c (2 + 24 * nt)) 0 0 0 := funext fun n => by
    --> n : ℕ  ⊢ A nt n = back (2 + 24 * nt) (c (2 + 24 * nt)) 0 0 0 n
    simp [z nt n (by omega), back]
  rw [b0] at J
  --> J : Inv h (2 + 24 * nt) (back (2 + 24 * nt) (c (2 + 24 * nt)) 0 0 0) (c (2 + 24 * nt)) ((5 + 49 * ↑nt) * tol)
  have n1 : (nt : ℝ) * tol ≤ 200 * tol := mul_le_mul_of_nonneg_right (by exact_mod_cast n1) t0
  have n0 : 0 ≤ (nt : ℝ) * tol := by positivity
  refine ⟨_, ?_, (J.step (τ := tol) (c' := 0) h0 (by omega) ⟨0, by simp⟩ (b0 ▸ ⟨_, z nt⟩) ?_
    (by simpa using t0)).shoot h1 h2 (by linarith) (by linarith)⟩
  --> ⊢ 30000000000 * ((5 + 49 * ↑nt) * tol + 2 * tol) ≤ 300000000000000 * tol
  · linarith
  --> ⊢ |c (2 + 24 * nt)| * h ^ (2 + 24 * nt) ≤ tol * (↑(2 + 24 * nt) - 1e-2) ^ 0
  · have := C (24 * nt) (by omega)
    --> this : |c (2 + 24 * nt)| * h ^ (2 + 24 * nt) ≤ tol * (↑(2 + 24 * nt) - 1e-2) ^ sz (min nt (24 * nt / 24 + 1))
    rwa [show min nt (24 * nt / 24 + 1) = nt by omega, F5] at this

end Tetra
end

/-! ## Any number of neutrons and any share of exchange force -/
noncomputable section
namespace Tetra
open Real Filter Topology Finset

lemma average {E F : Type*} [NormedAddCommGroup E] [NormedSpace ℝ E] [FiniteDimensional ℝ E]
    [MeasurableSpace E] [BorelSpace E] [NormedAddCommGroup F] [NormedSpace ℝ F] [FiniteDimensional ℝ F]
    [MeasurableSpace F] [BorelSpace F] {μ : Measure E} (ν : Measure F) [μ.IsAddHaarMeasure]
    [ν.IsAddHaarMeasure] (J : F →ₗ[ℝ] E) (P : E →ₗ[ℝ] F) (l : ∀ y, P (J y) = y) {G : E → ℝ} {c : ℝ}
    (i : HasInt G c μ) (h : ∀ x, P x = 0 → 0 ≤ ∫ y, G (x + J y) ∂ν) : 0 ≤ c := by
  let L : (LinearMap.ker P × F) ≃ₗ[ℝ] E :=
    { (LinearMap.ker P).subtype.coprod J with
      invFun := fun x => (⟨x - J (P x), by simp [l]⟩, P x)
      left_inv := fun z => by simp [l]
      right_inv := fun x => by simp }
  obtain ⟨C, C0, hC⟩ := haar_change (Measure.addHaar.prod ν) μ L
  --> C : ℝ;  C0 : 0 < C
  --> hC : ∀ (f : E → ℝ), ∫ (x : ↥P.ker × F), f (L x) ∂Measure.addHaar.prod ν = C * ∫ (y : E), f y ∂μ ∧ (Integrable (fun x => f (L x)) (Measure.addHaar.prod ν) ↔ Integrable f μ)
  refine nonneg_of_mul_nonneg_right ?_ C0
  --> ⊢ 0 ≤ C * c
  rw [← i.2, ← (hC G).1, integral_prod _ ((hC G).2.2 i.1)]
  --> ⊢ 0 ≤ ∫ (x : ↥P.ker), ∫ (y : F), G (L (x, y)) ∂ν ∂Measure.addHaar
  exact integral_nonneg fun x => h x.1 x.2

lemma Test.pot {f : Space → ℝ} (t : Test f) : HasInt (fun x => ga 1 x * f x ^ 2) (∫ x, ga 1 x * f x ^ 2) :=
  t.int ((ga_cont 1).mul (t.cont.pow 2)) fun x a _ => by simp [a]

/-- A supersolution for the p wave, whose true threshold is 12.099. -/
lemma pfield : ∃ A A' : ℝ → ℝ, ∀ s, 0 ≤ s → HasDerivAt A (A' s) s ∧ ContinuousAt A' s ∧
    12.09 * exp (-1 * s) ≤ 5 * A s + 2 * s * A' s - s * A s ^ 2 := by
  let c : Fin 8 → ℕ := ![806000000, 352337143, 108501162, 25642833, 4810068, 720890, 82010, 4780]
  let q := fun s : ℝ => ∑ i, c i * s ^ i.1
  let q' := fun s : ℝ => ∑ i, c i * (i.1 * s ^ (i.1 - 1))
  refine ⟨fun s => 3 * q s / (10 ^ 9 + s * q s), fun s => 3 * (10 ^ 9 * q' s - q s ^ 2) / (10 ^ 9 + s * q s) ^ 2,
    fun s s0 => ?_⟩
  --> s : ℝ;  s0 : 0 ≤ s
  --> ⊢ HasDerivAt (fun s => 3 * q s / (10 ^ 9 + s * q s)) ((fun s => 3 * (10 ^ 9 * q' s - q s ^ 2) / (10 ^ 9 + s * q s) ^ 2) s) s ∧ ContinuousAt (fun s => 3 * (10 ^ 9 * q' s - q s ^ 2) / (10 ^ 9 + s * q s) ^ 2) s ∧ 12.09 * rexp (-1 * s) ≤ 5 * (fun s => 3 * q s / (10 ^ 9 + s * q s)) s + 2 * s * (fun s => 3 * (10 ^ 9 * q' s - q s ^ 2) / (10 ^ 9 + s * q s) ^ 2) s - s * (fun s => 3 * q s / (10 ^ 9 + s * q s)) s ^ 2
  have d : HasDerivAt q (q' s) s := HasDerivAt.fun_sum fun i _ => (hasDerivAt_pow _ _).const_mul _
  have p : 0 < 10 ^ 9 + s * q s := by positivity
  refine ⟨((d.const_mul 3).fun_div (((hasDerivAt_id' s).fun_mul d).const_add _) p.ne').congr_deriv
    (by congr 1; ring), ContinuousAt.div (by fun_prop) (by fun_prop) (pow_pos p 2).ne', ?_⟩
  --> ⊢ 12.09 * rexp (-1 * s) ≤ 5 * (fun s => 3 * q s / (10 ^ 9 + s * q s)) s + 2 * s * (fun s => 3 * (10 ^ 9 * q' s - q s ^ 2) / (10 ^ 9 + s * q s) ^ 2) s - s * (fun s => 3 * q s / (10 ^ 9 + s * q s)) s ^ 2
  refine le_of_le_of_eq (b := 3 * 10 ^ 9 * (5 * q s + 2 * s * q' s) / (10 ^ 9 + s * q s) ^ 2) ?_
    (by clear_value q q'; field_simp; /-> ⊢ 10 ^ 9 * (5 * q s + 2 * s * q' s) / (10 ^ 9 + q s * s) ^ 2 = (5 * q s * (10 ^ 9 + q s * s) + 2 * s * (10 ^ 9 * q' s - q s ^ 2) - 3 * q s ^ 2 * s) / (10 ^ 9 + q s * s) ^ 2 -/ ring)
  --> ⊢ 12.09 * rexp (-1 * s) ≤ 3 * 10 ^ 9 * (5 * q s + 2 * s * q' s) / (10 ^ 9 + s * q s) ^ 2
  rw [neg_one_mul, exp_neg, ← div_eq_mul_inv, div_le_div_iff₀ (exp_pos _) (pow_pos p 2)]
  --> ⊢ 12.09 * (10 ^ 9 + s * q s) ^ 2 ≤ 3 * 10 ^ 9 * (5 * q s + 2 * s * q' s) * rexp s
  refine le_trans (sub_nonneg.1 ?_) (mul_le_mul_of_nonneg_left (sum_le_exp_of_nonneg s0 10) (by positivity))
  --> ⊢ 0 ≤ … * ∑ i ∈ range 10, s ^ i / ↑i.factorial - 12.09 * (10 ^ 9 + s * q s) ^ 2
  simp [q, q', c, Fin.sum_univ_eight, sum_range_succ, Nat.factorial, -sub_nonneg]
  ring_nf; positivity

lemma pwave {f : Space → ℝ} (t : Test f) (j : Fin 3) (z : ∀ x : Space, x j = 0 → f x = 0) :
    12.09 * ∫ x, ga 1 x * f x ^ 2 ≤ ∫ x, grad2 f x := by
  obtain ⟨A, A', hA⟩ := pfield
  --> A A' : ℝ → ℝ
  --> hA : ∀ (s : ℝ), 0 ≤ s → HasDerivAt A (A' s) s ∧ ContinuousAt A' s ∧ 12.09 * rexp (-1 * s) ≤ 5 * A s + 2 * s * A' s - s * A s ^ 2
  have cn : Continuous fun x : Space => ‖x‖ ^ 2 := by fun_prop
  obtain ⟨a, ha⟩ : ∃ a : Space → ℝ, a = fun x => A (‖x‖ ^ 2) := ⟨_, rfl⟩
  obtain ⟨b, hb⟩ : ∃ b : Space → ℝ, b = fun x => A' (‖x‖ ^ 2) := ⟨_, rfl⟩
  have ca : Continuous a := ha ▸ continuous_iff_continuousAt.2 fun x =>
    (hA _ (sq_nonneg ‖x‖)).1.continuousAt.comp (f := fun x : Space => ‖x‖ ^ 2) cn.continuousAt
  have cb : Continuous b := hb ▸ continuous_iff_continuousAt.2 fun x =>
    (hA _ (sq_nonneg ‖x‖)).2.1.comp (f := fun x : Space => ‖x‖ ^ 2) cn.continuousAt
  have cf := t.cont
  --> cf : Continuous f
  have cf' := t.cont'
  --> cf' : Continuous (fderiv ℝ f)
  let err := fun (ε : ℝ) (x : Space) => ε / (x j ^ 2 + ε) * (f x ^ 2 / (x j ^ 2 + ε) + 2 * a x * f x ^ 2)
  have ce : ∀ ε, 0 < ε → Continuous (err ε) := fun ε e0 => by fun_prop (disch := intro; positivity)
  have key : ∀ ε, 0 < ε → 12.09 * ∫ x, ga 1 x * f x ^ 2 ≤ (∫ x, grad2 f x) + ∫ x, err ε x := by
    intro ε e0
    --> ε : ℝ;  e0 : 0 < ε
    have parts : ∀ (k : Fin 3) (δ : ℝ), HasInt (fun x : Space =>
        (a x + 2 * b x * x k ^ 2 - δ * ((ε - x k ^ 2) / (x k ^ 2 + ε) ^ 2)) * f x ^ 2 +
        (a x * x k - δ * (x k / (x k ^ 2 + ε))) * (2 * f x * fderiv ℝ f x (EuclideanSpace.single k 1))) 0 := by
      intro k δ
      --> k : Fin 3;  δ : ℝ
      have i1 := t.int (μ := volume) (F := fun x : Space =>
        (a x + 2 * b x * x k ^ 2 - δ * ((ε - x k ^ 2) / (x k ^ 2 + ε) ^ 2)) * f x ^ 2)
        (by fun_prop (disch := intro; positivity)) fun x p _ => by simp [p]
      --> i1 : HasInt (fun x => (a x + 2 * b x * x.ofLp k ^ 2 - δ * ((ε - x.ofLp k ^ 2) / (x.ofLp k ^ 2 + ε) ^ 2)) * f x ^ 2) (∫ (x : Space), (a x + 2 * b x * x.ofLp k ^ 2 - δ * ((ε - x.ofLp k ^ 2) / (x.ofLp k ^ 2 + ε) ^ 2)) * f x ^ 2) volume
      have c : Continuous fun x : Space => a x * x k - δ * (x k / (x k ^ 2 + ε)) := by
        fun_prop (disch := intro; /-> x✝ : Space  ⊢ x✝.ofLp k ^ 2 + ε ≠ 0 -/ positivity)
      have i2 := t.int (μ := volume) (c.fun_mul (g := fun x => 2 * f x * fderiv ℝ f x (EuclideanSpace.single k 1))
        (by fun_prop)) fun x p _ => by simp [p]
      --> i2 : HasInt (fun i => (a i * i.ofLp k - δ * (i.ofLp k / (i.ofLp k ^ 2 + ε))) * (2 * f i * (fderiv ℝ f i) (EuclideanSpace.single k 1))) (∫ (x : Space), (a x * x.ofLp k - δ * (x.ofLp k / (x.ofLp k ^ 2 + ε))) * (2 * f x * (fderiv ℝ f x) (EuclideanSpace.single k 1))) volume
      have i3 := t.int (μ := volume) (c.fun_mul (g := fun x => f x ^ 2) (by fun_prop)) fun x p _ => by simp [p]
      --> i3 : HasInt (fun i => (a i * i.ofLp k - δ * (i.ofLp k / (i.ofLp k ^ 2 + ε))) * f i ^ 2) (∫ (x : Space), (a x * x.ofLp k - δ * (x.ofLp k / (x.ofLp k ^ 2 + ε))) * f x ^ 2) volume
      refine (i1.add i2).congr (fun _ => rfl) (eq_neg_iff_add_eq_zero.1 (neg_eq_iff_eq_neg.1
        (integral_bilinear_hasLineDerivAt_right_eq_neg_left_of_integrable (B := ContinuousLinearMap.mul ℝ ℝ)
        (v := EuclideanSpace.single k 1) i1.1 i2.1 i3.1 (fun x _ => ?_) fun x _ => ?_).symm))
      --> x : EuclideanSpace ℝ (Fin 3);  x✝ : x ∈ tsupport fun x => f x ^ 2
      --> ⊢ HasLineDerivAt ℝ (fun x => a x * x.ofLp k - δ * (x.ofLp k / (x.ofLp k ^ 2 + ε))) … x (EuclideanSpace.single k 1)
      · have d0 := ((hasDerivAt_id' (0 : ℝ)).smul_const (EuclideanSpace.single k (1 : ℝ))).const_add x
        --> d0 : HasDerivAt (fun x_1 => x + x_1 • EuclideanSpace.single k 1) (1 • EuclideanSpace.single k 1) 0
        have d1 : HasDerivAt (fun t : ℝ => (x + t • EuclideanSpace.single k (1 : ℝ)) k) 1 0 := by
          simpa using (hasDerivAt_id' (0 : ℝ)).const_add (x k)
        subst ha hb
        --> ca : Continuous fun x => A (‖x‖ ^ 2)
        --> c : Continuous fun x => (fun x => A (‖x‖ ^ 2)) x * x.ofLp k - δ * (x.ofLp k / (x.ofLp k ^ 2 + ε))
        --> i2 : HasInt (fun i => ((fun x => A (‖x‖ ^ 2)) i * i.ofLp k - δ * (i.ofLp k / (i.ofLp k ^ 2 + ε))) * …) (∫ (x : Space), ((fun x => A (‖x‖ ^ 2)) x * x.ofLp k - δ * (x.ofLp k / (x.ofLp k ^ 2 + ε))) * …) volume
        --> i3 : HasInt (fun i => ((fun x => A (‖x‖ ^ 2)) i * i.ofLp k - δ * (i.ofLp k / (i.ofLp k ^ 2 + ε))) * f i ^ 2) (∫ (x : Space), ((fun x => A (‖x‖ ^ 2)) x * x.ofLp k - δ * (x.ofLp k / (x.ofLp k ^ 2 + ε))) * f x ^ 2) volume
        --> cb : Continuous fun x => A' (‖x‖ ^ 2)
        --> i1 : HasInt (fun x => ((fun x => A (‖x‖ ^ 2)) x + 2 * (fun x => A' (‖x‖ ^ 2)) x * x.ofLp k ^ 2 - …) * f x ^ 2) (∫ (x : Space), ((fun x => A (‖x‖ ^ 2)) x + 2 * (fun x => A' (‖x‖ ^ 2)) x * x.ofLp k ^ 2 - …) * f x ^ 2) volume
        --> ⊢ HasLineDerivAt ℝ (fun x => (fun x => A (‖x‖ ^ 2)) x * x.ofLp k - δ * (x.ofLp k / (x.ofLp k ^ 2 + ε))) ((fun x => A (‖x‖ ^ 2)) x + 2 * (fun x => A' (‖x‖ ^ 2)) x * x.ofLp k ^ 2 - …) x (EuclideanSpace.single k 1)
        refine ((((hA _ (sq_nonneg ‖x‖)).1.comp_of_eq 0 d0.norm_sq (by simp)).fun_mul d1).fun_sub ((d1.fun_div
          ((d1.fun_pow 2).add_const ε) (by positivity)).const_mul δ)).congr_deriv ?_
        simp [EuclideanSpace.inner_single_right]; /-> ⊢ A' (‖x‖ ^ 2) * (2 * x.ofLp k) * x.ofLp k + A (‖x‖ ^ 2) - δ * ((x.ofLp k ^ 2 + ε - x.ofLp k * (2 * x.ofLp k)) / (x.ofLp k ^ 2 + ε) ^ 2) = A (‖x‖ ^ 2) + 2 * A' (‖x‖ ^ 2) * x.ofLp k ^ 2 - … -/ ring
      --> x : EuclideanSpace ℝ (Fin 3)
      --> x✝ : x ∈ tsupport fun x => a x * x.ofLp k - δ * (x.ofLp k / (x.ofLp k ^ 2 + ε))
      --> ⊢ HasLineDerivAt ℝ (fun x => f x ^ 2) … x (EuclideanSpace.single k 1)
      · exact ((line t.diff x _).fun_pow 2).congr_deriv (by simp)
    have i := t.int (μ := volume) (ce ε e0) fun x p _ => by simp [err, p]
    --> i : HasInt (err ε) (∫ (x : Space), err ε x) volume
    refine (t.pot.mul _).le_of (((t.grad.add i).add (HasInt.sum univ fun k _ =>
      parts k (if k = j then 1 else 0))).le.congr (fun _ => rfl) (by simp)) fun x => ?_
    --> x : Space
    --> ⊢ 12.09 * (ga 1 x * f x ^ 2) ≤ grad2 f x + err ε x + ∑ i, ((a x + 2 * b x * x.ofLp i ^ 2 - (if i = j then 1 else 0) * ((ε - x.ofLp i ^ 2) / (x.ofLp i ^ 2 + ε) ^ 2)) * f x ^ 2 + (a x * x.ofLp i - (if i = j then 1 else 0) * (x.ofLp i / (x.ofLp i ^ 2 + ε))) * (2 * f x * (fderiv ℝ f x) (EuclideanSpace.single i 1)))
    have p := mul_le_mul_of_nonneg_right (hA _ (sq_nonneg ‖x‖)).2.2 (sq_nonneg (f x))
    --> p : 12.09 * rexp (-1 * ‖x‖ ^ 2) * f x ^ 2 ≤ (5 * A (‖x‖ ^ 2) + 2 * ‖x‖ ^ 2 * A' (‖x‖ ^ 2) - ‖x‖ ^ 2 * A (‖x‖ ^ 2) ^ 2) * f x ^ 2
    rw [← ga, ← congrFun ha x, ← congrFun hb x, nsq] at p
    --> p : 12.09 * ga 1 x * f x ^ 2 ≤ (5 * a x + 2 * (x.ofLp 0 ^ 2 + x.ofLp 1 ^ 2 + x.ofLp 2 ^ 2) * b x - (x.ofLp 0 ^ 2 + x.ofLp 1 ^ 2 + x.ofLp 2 ^ 2) * a x ^ 2) * f x ^ 2
    rw [add_right_comm, grad2, ← sum_add_distrib, ← sub_le_iff_le_add]
    --> ⊢ 12.09 * (ga 1 x * f x ^ 2) - err ε x ≤ ∑ x_1, ((fderiv ℝ f x) (EuclideanSpace.single x_1 1) ^ 2 + ((a x + 2 * b x * x.ofLp x_1 ^ 2 - (if x_1 = j then 1 else 0) * ((ε - x.ofLp x_1 ^ 2) / (x.ofLp x_1 ^ 2 + ε) ^ 2)) * f x ^ 2 + (a x * x.ofLp x_1 - (if x_1 = j then 1 else 0) * (x.ofLp x_1 / (x.ofLp x_1 ^ 2 + ε))) * (2 * f x * (fderiv ℝ f x) (EuclideanSpace.single x_1 1))))
    refine le_trans (b := ∑ k : Fin 3, ((a x + 2 * b x * x k ^ 2 - a x ^ 2 * x k ^ 2) * f x ^ 2 +
      if k = j then 2 * a x * f x ^ 2 - err ε x else 0)) ?_ (sum_le_sum fun k _ => sub_nonneg.1 ?_)
    --> ⊢ … ≤ ∑ k, ((a x + 2 * b x * x.ofLp k ^ 2 - a x ^ 2 * x.ofLp k ^ 2) * f x ^ 2 + if k = j then 2 * a x * f x ^ 2 - err ε x else 0)
    · rw [sum_add_distrib, sum_ite_eq', if_pos (mem_univ _), Fin.sum_univ_three]; /-> ⊢ … ≤ (a x + 2 * b x * x.ofLp 0 ^ 2 - a x ^ 2 * x.ofLp 0 ^ 2) * f x ^ 2 + (a x + 2 * b x * x.ofLp 1 ^ 2 - a x ^ 2 * x.ofLp 1 ^ 2) * f x ^ 2 + (a x + 2 * b x * x.ofLp 2 ^ 2 - a x ^ 2 * x.ofLp 2 ^ 2) * f x ^ 2 + (2 * a x * f x ^ 2 - err ε x) -/ linarith
    --> k : Fin 3;  x✝ : k ∈ univ  ⊢ (long)
    refine (sq_nonneg (fderiv ℝ f x (EuclideanSpace.single k 1) +
      (a x * x k - (if k = j then 1 else 0) * (x k / (x k ^ 2 + ε))) * f x)).trans_eq ?_
    split_ifs with c
    --> c : k = j  ⊢ (long)
    · simp only [c, err]; field_simp; ring
    --> c : ¬k = j  ⊢ (long)
    · ring
  obtain ⟨L, hL⟩ := t.1.lipschitzWith_of_hasCompactSupport t.2 (by simp)
  --> L : NNReal;  hL : LipschitzWith L f
  have lim := tendsto_integral_filter_of_dominated_convergence (μ := volume) (l := 𝓝[>] 0) (F := err) (f := fun _ => 0)
    ((tsupport f).indicator fun x => L ^ 2 + |2 * a x * f x ^ 2|)
    (eventually_nhdsWithin_of_forall fun ε e0 => (ce ε e0).aestronglyMeasurable)
    (eventually_nhdsWithin_of_forall fun ε (e0 : 0 < ε) => .of_forall fun x => by
      --> ε : ℝ;  e0 : 0 < ε;  x : Space
      --> ⊢ ‖err ε x‖ ≤ (tsupport f).indicator (fun x => ↑L ^ 2 + |2 * a x * f x ^ 2|) x
      by_cases hx : x ∈ tsupport f
      swap
      --> hx : x ∉ tsupport f
      · simp [hx, err, image_eq_zero_of_notMem_tsupport hx]
      --> hx : x ∈ tsupport f
      have l : |f x| ≤ L * |x j| := by
        simpa [z (x - EuclideanSpace.single j (x j)) (by simp)] using
          hL.dist_le_mul x (x - EuclideanSpace.single j (x j))
      rw [Set.indicator_of_mem hx, norm_mul, Real.norm_of_nonneg (by positivity)]
      --> ⊢ ε / (x.ofLp j ^ 2 + ε) * ‖f x ^ 2 / (x.ofLp j ^ 2 + ε) + 2 * a x * f x ^ 2‖ ≤ ↑L ^ 2 + |2 * a x * f x ^ 2|
      refine (mul_le_of_le_one_left (norm_nonneg _) (div_le_one_of_le₀ (by linarith [sq_nonneg (x j)])
        (by positivity))).trans ((abs_add_le _ _).trans (add_le_add ?_ le_rfl))
      --> ⊢ |f x ^ 2 / (x.ofLp j ^ 2 + ε)| ≤ ↑L ^ 2
      rw [abs_of_nonneg (by positivity), div_le_iff₀ (by positivity), ← sq_abs]
      --> ⊢ |f x| ^ 2 ≤ ↑L ^ 2 * (x.ofLp j ^ 2 + ε)
      grw [l, mul_pow, sq_abs]; gcongr; /-> ⊢ x.ofLp j ^ 2 ≤ x.ofLp j ^ 2 + ε -/ linarith)
    ((integrable_indicator_iff (isClosed_tsupport f).measurableSet).2
      (ContinuousOn.integrableOn_compact t.2 (by fun_prop)))
    (.of_forall fun x => by
      --> x : Space  ⊢ Tendsto (fun n => err n x) (𝓝[>] 0) (𝓝 0)
      by_cases hx : x j = 0
      --> hx : x.ofLp j = 0
      · simp [err, z x hx]
      --> hx : ¬x.ofLp j = 0
      have c : ContinuousAt (err · x) 0 := by fun_prop (disch := simpa)
      simpa [err] using c.tendsto.mono_left (nhdsWithin_le_nhds (s := Set.Ioi 0)))
  --> lim : Tendsto (fun n => ∫ (a : Space), err n a) (𝓝[>] 0) (𝓝 (∫ (a : Space), 0))
  simpa using ge_of_tendsto (lim.const_add (∫ x, grad2 f x)) (eventually_nhdsWithin_of_forall key)

def sg (s : Fin 3 → ℝ) (x : Space) : Space := WithLp.toLp 2 fun k => s k * x k
def half (s : Fin 3 → ℝ) (c : ℝ) (f : Space → ℝ) (x : Space) : ℝ := (f x + c * f (sg s x)) / 2

lemma split {f : Space → ℝ} (t : Test f) (s : Fin 3 → ℝ) (hs : ∀ k, s k ^ 2 = 1) : (∀ c, Test (half s c f)) ∧
    (∫ x, grad2 (half s 1 f) x) + ∫ x, grad2 (half s (-1) f) x = ∫ x, grad2 f x ∧
    (∫ x, ga 1 x * half s 1 f x ^ 2) + ∫ x, ga 1 x * half s (-1) f x ^ 2 = ∫ x, ga 1 x * f x ^ 2 := by
  have lin : IsLinearMap ℝ (sg s) := ⟨fun _ _ => by ext; simp [sg]; ring, fun _ _ => by ext; simp [sg]; /-> x✝¹ : ℝ;  x✝ : Space;  i✝ : Fin 3  ⊢ s i✝ * (x✝¹ * x✝.ofLp i✝) = x✝¹ * (s i✝ * x✝.ofLp i✝) -/ ring⟩
  have inv : ∀ x, sg s (sg s x) = x := fun x => by ext k; /-> x : Space;  k : Fin 3  ⊢ (sg s (sg s x)).ofLp k = x.ofLp k -/ simp [sg, ← mul_assoc, ← sq, hs]
  have mp := invol_mp volume lin inv
  --> mp : MeasurePreserving (sg s) volume volume
  let L := (LinearEquiv.ofInvolutive (lin.mk' _) inv).toContinuousLinearEquiv
  have T : ∀ c, Test (half s c f) := fun c => ⟨(t.1.add (contDiff_const.mul (t.1.comp L.contDiff))).div_const _,
    t.2.comp₂_left (t.2.comp_homeomorph L.toHomeomorph) (m := fun a b => (a + c * b) / 2) (by simp)⟩
  have d : ∀ c x k, fderiv ℝ (half s c f) x (EuclideanSpace.single k 1) = (fderiv ℝ f x (EuclideanSpace.single k 1) +
      c * (s k * fderiv ℝ f (sg s x) (EuclideanSpace.single k 1))) / 2 := fun c x k => by
    --> c : ℝ;  x : Space;  k : Fin 3
    --> ⊢ (fderiv ℝ (half s c f) x) (EuclideanSpace.single k 1) = ((fderiv ℝ f x) (EuclideanSpace.single k 1) + c * (s k * (fderiv ℝ f (sg s x)) (EuclideanSpace.single k 1))) / 2
    rw [line_eq (T c).diff (((line t.diff x (EuclideanSpace.single k 1)).fun_add
      ((line t.diff (sg s x) (s k • EuclideanSpace.single k 1)).const_mul c)).div_const 2) fun u => by
        --> u : ℝ
        --> ⊢ half s c f (x + u • EuclideanSpace.single k 1) = (f (x + u • EuclideanSpace.single k 1) + c * f (sg s x + u • s k • EuclideanSpace.single k 1)) / 2
        rw [half, lin.1, lin.2]; congr 6; ext i; by_cases e : i = k <;> simp [sg, e], map_smul, smul_eq_mul]
  refine ⟨T, ((T 1).grad.add (T (-1)).grad).2.symm.trans (((t.grad.add (t.grad.comp mp)).mul (1 / 2)).congr
    (fun x => ?_) (by ring)).2, ((T 1).pot.add (T (-1)).pot).2.symm.trans (((t.pot.add (t.pot.comp mp)).mul
    (1 / 2)).congr (fun x => ?_) (by ring)).2⟩
  --> x : Space  ⊢ 1 / 2 * (grad2 f x + grad2 f (sg s x)) = grad2 (half s 1 f) x + grad2 (half s (-1) f) x
  · simp only [grad2, d, ← sum_add_distrib, mul_sum]
    --> ⊢ ∑ i, 1 / 2 * ((fderiv ℝ f x) (EuclideanSpace.single i 1) ^ 2 + (fderiv ℝ f (sg s x)) (EuclideanSpace.single i 1) ^ 2) = ∑ x_1, ((((fderiv ℝ f x) (EuclideanSpace.single x_1 1) + 1 * (s x_1 * (fderiv ℝ f (sg s x)) (EuclideanSpace.single x_1 1))) / 2) ^ 2 + (((fderiv ℝ f x) (EuclideanSpace.single x_1 1) + -1 * (s x_1 * (fderiv ℝ f (sg s x)) (EuclideanSpace.single x_1 1))) / 2) ^ 2)
    exact sum_congr rfl fun k _ => by
      --> k : Fin 3;  x✝ : k ∈ univ
      --> ⊢ 1 / 2 * ((fderiv ℝ f x) (EuclideanSpace.single k 1) ^ 2 + (fderiv ℝ f (sg s x)) (EuclideanSpace.single k 1) ^ 2) = (((fderiv ℝ f x) (EuclideanSpace.single k 1) + 1 * (s k * (fderiv ℝ f (sg s x)) (EuclideanSpace.single k 1))) / 2) ^ 2 + (((fderiv ℝ f x) (EuclideanSpace.single k 1) + -1 * (s k * (fderiv ℝ f (sg s x)) (EuclideanSpace.single k 1))) / 2) ^ 2
      linear_combination -fderiv ℝ f (sg s x) (EuclideanSpace.single k 1) ^ 2 / 2 * hs k
  --> x : Space
  --> ⊢ 1 / 2 * (ga 1 x * f x ^ 2 + ga 1 (sg s x) * f (sg s x) ^ 2) = ga 1 x * half s 1 f x ^ 2 + ga 1 x * half s (-1) f x ^ 2
  · rw [show ga 1 (sg s x) = ga 1 x by simp only [ga, nsq, sg, mul_pow, hs, one_mul], half, half]; /-> ⊢ 1 / 2 * (ga 1 x * f x ^ 2 + ga 1 x * f (sg s x) ^ 2) = ga 1 x * ((f x + 1 * f (sg s x)) / 2) ^ 2 + ga 1 x * ((f x + -1 * f (sg s x)) / 2) ^ 2 -/ ring

lemma parity {lam : ℝ} (h : OneD lam) {f : Space → ℝ} (t : Test f) : 0 ≤ ∫ x, (grad2 f x -
    (lam * (ga 1 x * ((f x + 1 * f (-x)) / 2) ^ 2) + 12.09 * (ga 1 x * ((f x + -1 * f (-x)) / 2) ^ 2))) := by
  obtain ⟨T, k, -⟩ := split t (fun _ => -1) (by simp)
  --> T : ∀ (c : ℝ), Test (half (fun x => -1) c f)
  --> k : (∫ (x : Space), grad2 (half (fun x => -1) 1 f) x) + ∫ (x : Space), grad2 (half (fun x => -1) (-1) f) x = ∫ (x : Space), grad2 f x
  have n : ∀ x, sg (fun _ => -1) x = -x := fun x => by ext; /-> x : Space;  i✝ : Fin 3  ⊢ (sg (fun x => -1) x).ofLp i✝ = (-x).ofLp i✝ -/ simp [sg]
  --> n : ∀ (x : Space), sg (fun x => -1) x = -x
  rw [((t.grad.sub (((T 1).pot.mul lam).add ((T (-1)).pot.mul 12.09))).congr
    (fun x => by simp only [half, n]) rfl).2]
  --> ⊢ 0 ≤ (∫ (x : Space), grad2 f x) - ((lam * ∫ (x : Space), ga 1 x * half (fun x => -1) 1 f x ^ 2) + 12.09 * ∫ (x : Space), ga 1 x * half (fun x => -1) (-1) f x ^ 2)
  have e := (pos3 h ((T 1).1.of_le (by simp)) (T 1).sq.1 (T 1).grad.1).2
  --> e : ∫ (x : Space), lam * (ga 1 x * half (fun x => -1) 1 f x ^ 2) ∂volume ≤ ∫ (x : Space), grad2 (half (fun x => -1) 1 f) x
  rw [integral_const_mul] at e
  --> e : lam * ∫ (a : Space), ga 1 a * half (fun x => -1) 1 f a ^ 2 ∂volume ≤ …
  have od : ∀ x y, x = -y → half (fun _ => -1) (-1) f x = -half (fun _ => -1) (-1) f y := by
    rintro _ y rfl; simp only [half, n, neg_neg]; /-> y : Space  ⊢ (f (-y) + -1 * f y) / 2 = -((f y + -1 * f (-y)) / 2) -/ ring
  --> od : ∀ (x y : Space), x = -y → half (fun x => -1) (-1) f x = -half (fun x => -1) (-1) f y
  have t' := T (-1)
  --> t' : Test (half (fun x => -1) (-1) f)
  generalize half (fun _ => -1) (-1) f = g at *
  --> g : Space → ℝ
  --> k : (∫ (x : Space), grad2 (half (fun x => -1) 1 f) x) + ∫ (x : Space), grad2 g x = ∫ (x : Space), grad2 f x
  --> od : ∀ (x y : Space), x = -y → g x = -g y;  t' : Test g
  --> ⊢ 0 ≤ (∫ (x : Space), grad2 f x) - (… + 12.09 * ∫ (x : Space), ga 1 x * g x ^ 2)
  obtain ⟨T1, k1, p1⟩ := split t' ![-1, 1, 1] fun k => by fin_cases k <;> simp
  --> T1 : ∀ (c : ℝ), Test (half ![-1, 1, 1] c g)
  --> k1 : (∫ (x : Space), grad2 (half ![-1, 1, 1] 1 g) x) + ∫ (x : Space), grad2 (half ![-1, 1, 1] (-1) g) x = ∫ (x : Space), grad2 g x
  --> p1 : (∫ (x : Space), ga 1 x * half ![-1, 1, 1] 1 g x ^ 2) + ∫ (x : Space), ga 1 x * half ![-1, 1, 1] (-1) g x ^ 2 = ∫ (x : Space), ga 1 x * g x ^ 2
  obtain ⟨T2, k2, p2⟩ := split (T1 1) ![1, -1, 1] fun k => by fin_cases k <;> simp
  --> T2 : ∀ (c : ℝ), Test (half ![1, -1, 1] c (half ![-1, 1, 1] 1 g))
  --> k2 : (∫ (x : Space), grad2 (half ![1, -1, 1] 1 (half ![-1, 1, 1] 1 g)) x) + ∫ (x : Space), grad2 (half ![1, -1, 1] (-1) (half ![-1, 1, 1] 1 g)) x = ∫ (x : Space), grad2 (half ![-1, 1, 1] 1 g) x
  --> p2 : (∫ (x : Space), ga 1 x * half ![1, -1, 1] 1 (half ![-1, 1, 1] 1 g) x ^ 2) + ∫ (x : Space), ga 1 x * half ![1, -1, 1] (-1) (half ![-1, 1, 1] 1 g) x ^ 2 = ∫ (x : Space), ga 1 x * half ![-1, 1, 1] 1 g x ^ 2
  have a := pwave (T1 (-1)) 0 fun x hx => by
    --> x : Space;  hx : x.ofLp 0 = 0  ⊢ half ![-1, 1, 1] (-1) g x = 0
    rw [half, show sg ![-1, 1, 1] x = x by ext k; fin_cases k <;> simp [sg, hx]]; /-> ⊢ (g x + -1 * g x) / 2 = 0 -/ ring
  --> a : 12.09 * ∫ (x : Space), ga 1 x * half ![-1, 1, 1] (-1) g x ^ 2 ≤ ∫ (x : Space), grad2 (half ![-1, 1, 1] (-1) g) x
  have b := pwave (T2 (-1)) 1 fun x hx => by
    --> x : Space;  hx : x.ofLp 1 = 0  ⊢ half ![1, -1, 1] (-1) (half ![-1, 1, 1] 1 g) x = 0
    rw [half, show sg ![1, -1, 1] x = x by ext k; fin_cases k <;> simp [sg, hx]]; /-> ⊢ (half ![-1, 1, 1] 1 g x + -1 * half ![-1, 1, 1] 1 g x) / 2 = 0 -/ ring
  --> b : 12.09 * ∫ (x : Space), ga 1 x * half ![1, -1, 1] (-1) (half ![-1, 1, 1] 1 g) x ^ 2 ≤ ∫ (x : Space), grad2 (half ![1, -1, 1] (-1) (half ![-1, 1, 1] 1 g)) x
  have c := pwave (T2 1) 2 fun x hx => by
    --> x : Space;  hx : x.ofLp 2 = 0  ⊢ half ![1, -1, 1] 1 (half ![-1, 1, 1] 1 g) x = 0
    simp only [half]
    --> ⊢ ((g x + 1 * g (sg ![-1, 1, 1] x)) / 2 + 1 * ((g (sg ![1, -1, 1] x) + 1 * g (sg ![-1, 1, 1] (sg ![1, -1, 1] x))) / 2)) / 2 = 0
    rw [od (sg ![-1, 1, 1] (sg ![1, -1, 1] x)) x (by ext k; /-> k : Fin 3  ⊢ (sg ![-1, 1, 1] (sg ![1, -1, 1] x)).ofLp k = (-x).ofLp k -/ fin_cases k <;> simp [sg, hx]),
      od (sg ![-1, 1, 1] x) (sg ![1, -1, 1] x) (by ext k; /-> k : Fin 3  ⊢ (sg ![-1, 1, 1] x).ofLp k = (-sg ![1, -1, 1] x).ofLp k -/ fin_cases k <;> simp [sg, hx])]
    --> ⊢ ((g x + 1 * -g (sg ![1, -1, 1] x)) / 2 + 1 * ((g (sg ![1, -1, 1] x) + 1 * -g x) / 2)) / 2 = 0
    ring
  --> c : 12.09 * ∫ (x : Space), ga 1 x * half ![1, -1, 1] 1 (half ![-1, 1, 1] 1 g) x ^ 2 ≤ ∫ (x : Space), grad2 (half ![1, -1, 1] 1 (half ![-1, 1, 1] 1 g)) x
  linarith

variable {N : ℕ} {ψ : Cfg N → ℝ} {lam : ℝ}

lemma VV_int (t : Test ψ) (s : ℝ) (i j : Fin N) : HasInt (VV s ψ i j) (∫ x, VV s ψ i j x) :=
  hasInt (Continuous.integrable_of_hasCompactSupport
    (by have := t.cont; unfold VV; simp only [Function.comp_def]; /-> this : Continuous ψ  ⊢ Continuous fun x => ga 1 ((5 / 9) • (x i - x j)) * ((ψ x + s * ψ fun x_1 => x ((Equiv.swap i j) x_1)) / 2) ^ 2 -/ fun_prop)
    (t.2.comp₂_left (t.perm (Equiv.swap i j)).2 (m := fun a b => ((a + s * b) / 2) ^ 2) (by simp)).mul_left)
lemma VV_nonneg (s : ℝ) (i j : Fin N) : 0 ≤ ∫ x, VV s ψ i j x :=
  integral_nonneg fun _ => mul_nonneg (ga_pos _ _).le (sq_nonneg _)

def total (s : ℝ) (ψ : Cfg N → ℝ) : ℝ := ∑ i, ∑ j, if j < i then ∫ x, VV s ψ i j x else 0
lemma total_nonneg (s : ℝ) (ψ : Cfg N → ℝ) : 0 ≤ total s ψ :=
  sum_nonneg fun i _ => sum_nonneg fun j _ => by split_ifs; /-> h✝ : j < i  ⊢ 0 ≤ ∫ (x : Cfg N), VV s ψ i j x -/ exacts [VV_nonneg s i j, le_rfl]
lemma kin_nonneg (ψ : Cfg N → ℝ) (i : Fin N) : 0 ≤ ∫ x, kin ψ i x :=
  integral_nonneg fun x => by unfold kin; /-> ⊢ 0 x ≤ ∑ k, (fderiv ℝ ψ x) (Pi.single i (EuclideanSpace.single k 1)) ^ 2 -/ positivity

lemma energy (M g : ℝ) (t : Test ψ) : ∫ x, dens M (pot g) ψ x =
    20.72 * ∑ i, (∫ x, kin ψ i x) + -31 * g * (total 1 ψ + (1 - 2 * M) * total (-1) ψ) := by
  rw [(dens_int M (pot_cont g) t).2]; congr 1
  --> ⊢ (∑ i, ∑ j, if j < i then ∫ (x : Cfg N), term M (pot g) ψ x i j else 0) = …
  simp only [total, mul_sum, ← sum_add_distrib]
  --> ⊢ … = ∑ x, ∑ i, -31 * g * ((if i < x then ∫ (x_1 : Cfg N), VV 1 ψ x i x_1 else 0) + (1 - 2 * M) * if i < x then ∫ (x_1 : Cfg N), VV (-1) ψ x i x_1 else 0)
  refine sum_congr rfl fun i _ => sum_congr rfl fun j _ => ?_
  --> i : Fin N;  x✝¹ : i ∈ univ;  j : Fin N;  x✝ : j ∈ univ
  --> ⊢ (if j < i then … else 0) = -31 * g * ((if j < i then ∫ (x : Cfg N), VV 1 ψ i j x else 0) + (1 - 2 * M) * if j < i then ∫ (x : Cfg N), VV (-1) ψ i j x else 0)
  split_ifs
  swap
  --> h✝ : ¬j < i  ⊢ 0 = -31 * g * (0 + (1 - 2 * M) * 0)
  · simp
  --> h✝ : j < i
  --> ⊢ … = -31 * g * ((∫ (x : Cfg N), VV 1 ψ i j x) + (1 - 2 * M) * ∫ (x : Cfg N), VV (-1) ψ i j x)
  have h : HasInt (fun x => term M (pot g) ψ x i j) _ :=
    t.int (by have := t.cont; simp only [term, Function.comp_def]; fun_prop) fun x a _ => by simp [term, a]
  --> h : HasInt (fun x => term M (pot g) ψ x i j) (∫ (x : Cfg N), term M (pot g) ψ x i j ∂volume) volume
  rw [← (((VV_int t 1 i j).add ((VV_int t (-1) i j).mul _)).mul _).2]
  --> ⊢ … = ∫ (x : Cfg N), -31 * g * (VV 1 ψ i j x + (1 - 2 * M) * VV (-1) ψ i j x) ∂volume
  refine (((h.add (h.comp (swap_mp i j))).mul (1 / 2)).congr (fun x => ?_) (by ring)).2.symm
  --> x : Cfg N  ⊢ 1 / 2 * (term M (pot g) ψ x i j + term M (pot g) ψ (x ∘ ⇑(Equiv.swap i j)) i j) = …
  have : ga 1 ((5 / 9 : ℝ) • (x i - x j)) = exp (-(‖x i - x j‖ / 1.8) ^ 2) := by
    rw [ga, norm_smul]; congr 1; norm_num; /-> ⊢ (5 / 9 * ‖x i - x j‖) ^ 2 = (‖x i - x j‖ / (9 / 5)) ^ 2 -/ ring
  simp only [term, VV, pot, this, swap_swap, Function.comp_apply, Equiv.swap_apply_left,
    Equiv.swap_apply_right, norm_sub_rev (x j)]
  ring

/-- The Hall-Post inequality, with separate thresholds for even and odd pairs. -/
lemma hall_post (h : OneD lam) (t : Test ψ) :
    lam * total 1 ψ + 12.09 * total (-1) ψ ≤ 81 / 100 * N * ∑ i, ∫ x, kin ψ i x := by
  let D := fun (i : Fin N) (k : Fin 3) x => fderiv ℝ ψ x (Pi.single i (EuclideanSpace.single k 1))
  have R : ∀ i j, HasInt (fun x => ∑ k, (D i k x - D j k x) ^ 2) _ := fun i j =>
    t.int (by have := t.cont'; fun_prop) fun x _ b => by simp [D, b]
  --> R : ∀ (i j : Fin N), HasInt (fun x => ∑ k, (D i k x - D j k x) ^ 2) (∫ (x : Cfg N), ∑ k, (D i k x - D j k x) ^ 2 ∂volume) volume
  have pair : ∀ i j, i ≠ j → lam * (∫ x, VV 1 ψ i j x) + 12.09 * (∫ x, VV (-1) ψ i j x) ≤
      81 / 100 * ∫ x, ∑ k, (D i k x - D j k x) ^ 2 := fun i j ij => by
    --> i j : Fin N;  ij : i ≠ j
    --> ⊢ (lam * ∫ (x : Cfg N), VV 1 ψ i j x) + 12.09 * ∫ (x : Cfg N), VV (-1) ψ i j x ≤ 81 / 100 * ∫ (x : Cfg N), ∑ k, (D i k x - D j k x) ^ 2
    let J : Space →ₗ[ℝ] Cfg N := (9 / 10 : ℝ) • (LinearMap.single ℝ (fun _ => Space) i - LinearMap.single ℝ (fun _ => Space) j)
    let P : Cfg N →ₗ[ℝ] Space := (5 / 9 : ℝ) • ((LinearMap.proj i : Cfg N →ₗ[ℝ] Space) - (LinearMap.proj j : Cfg N →ₗ[ℝ] Space))
    have l : ∀ y, P (J y) = y := fun y => by simp [P, J, ij, ij.symm]; /-> y : Space  ⊢ (9 / 10) • (5 / 9) • y + (9 / 10) • (5 / 9) • y = y -/ module
    refine sub_nonneg.1 (average volume J P l (((R i j).mul _).sub
      (((VV_int t 1 i j).mul _).add ((VV_int t (-1) i j).mul _))) fun x hx => ?_)
    --> x : Cfg N;  hx : P x = 0
    --> ⊢ 0 ≤ ∫ (y : Space), 81 / 100 * ∑ k, (D i k (x + J y) - D j k (x + J y)) ^ 2 - (lam * VV 1 ψ i j (x + J y) + 12.09 * VV (-1) ψ i j (x + J y))
    have e : x i = x j := by simpa [P, sub_eq_zero] using hx
    have t' : Test fun y => ψ (x + J y) := ⟨t.1.comp (contDiff_const.add J.toContinuousLinearMap.contDiff),
      (t.2.comp_homeomorph (Homeomorph.addLeft x)).comp_isClosedEmbedding (J.isClosedEmbedding_of_injective
        (LinearMap.ker_eq_bot.2 (Function.LeftInverse.injective l)))⟩
    refine (parity h t').trans_eq ?_
    --> ⊢ ∫ (x_1 : Space), grad2 (fun y => ψ (x + J y)) x_1 - (lam * (ga 1 x_1 * ((ψ (x + J x_1) + 1 * ψ (x + J (-x_1))) / 2) ^ 2) + 12.09 * (ga 1 x_1 * ((ψ (x + J x_1) + -1 * ψ (x + J (-x_1))) / 2) ^ 2)) = …
    congr 1; ext y
    --> y : Space
    --> ⊢ grad2 (fun y => ψ (x + J y)) y - (lam * (ga 1 y * ((ψ (x + J y) + 1 * ψ (x + J (-y))) / 2) ^ 2) + 12.09 * (ga 1 y * ((ψ (x + J y) + -1 * ψ (x + J (-y))) / 2) ^ 2)) = …
    have a : (5 / 9 : ℝ) • ((x + J y) i - (x + J y) j) = y := (P.map_add _ _).trans (by rw [hx, l, zero_add])
    have b : (x + J y) ∘ Equiv.swap i j = x + J (-y) := funext fun p => by
      --> p : Fin N  ⊢ ((x + J y) ∘ ⇑(Equiv.swap i j)) p = (x + J (-y)) p
      rw [Function.comp_apply, Equiv.swap_apply_def]
      --> ⊢ (x + J y) (if p = i then j else if p = j then i else p) = (x + J (-y)) p
      split_ifs with p1 p2
      --> p1 : p = i  ⊢ (x + J y) j = (x + J (-y)) p
      · simp [J, p1, e, ij, ij.symm]
      --> p1 : ¬p = i;  p2 : p = j  ⊢ (x + J y) i = (x + J (-y)) p
      · simp [J, p2, e, ij, ij.symm]
      --> p1 : ¬p = i;  p2 : ¬p = j  ⊢ (x + J y) p = (x + J (-y)) p
      · simp [J, p1, p2]
    simp only [VV, a, b, grad2, mul_sum]; congr 1
    --> ⊢ ∑ k, (fderiv ℝ (fun y => ψ (x + J y)) y) (EuclideanSpace.single k 1) ^ 2 = ∑ i_1, 81 / 100 * (D i i_1 (x + J y) - D j i_1 (x + J y)) ^ 2
    refine sum_congr rfl fun k _ => ?_
    --> k : Fin 3;  x✝ : k ∈ univ  ⊢ … = 81 / 100 * (D i k (x + J y) - D j k (x + J y)) ^ 2
    rw [line_eq t'.diff (line t.diff (x + J y) (J (EuclideanSpace.single k 1))) fun u => by
      --> u : ℝ
      --> ⊢ ψ (x + J (y + u • EuclideanSpace.single k 1)) = ψ (x + J y + u • J (EuclideanSpace.single k 1))
      rw [map_add, map_smul, add_assoc]]
    --> ⊢ (fderiv ℝ ψ (x + J y)) (J (EuclideanSpace.single k 1)) ^ 2 = …
    simp [J, D]; ring
  calc _ ≤ ∑ i, ∑ j, if j < i then 81 / 100 * ∫ x, ∑ k, (D i k x - D j k x) ^ 2 else 0 := by
        simp only [total, mul_sum, ← sum_add_distrib]
        --> ⊢ ∑ x, ∑ x_1, ((lam * if x_1 < x then ∫ (x_2 : Cfg N), VV 1 ψ x x_1 x_2 else 0) + 12.09 * if x_1 < x then ∫ (x_2 : Cfg N), VV (-1) ψ x x_1 x_2 else 0) ≤ …
        refine sum_le_sum fun i _ => sum_le_sum fun j _ => ?_
        --> i : Fin N;  x✝¹ : i ∈ univ;  j : Fin N;  x✝ : j ∈ univ
        --> ⊢ ((lam * if j < i then ∫ (x : Cfg N), VV 1 ψ i j x else 0) + 12.09 * if j < i then ∫ (x : Cfg N), VV (-1) ψ i j x else 0) ≤ …
        split_ifs with c
        --> c : j < i  ⊢ (lam * ∫ (x : Cfg N), VV 1 ψ i j x) + 12.09 * ∫ (x : Cfg N), VV (-1) ψ i j x ≤ …
        · exact pair i j c.ne'
        --> c : ¬j < i  ⊢ lam * 0 + 12.09 * 0 ≤ 0
        · simp
    _ = (∑ i, ∑ j, 81 / 100 * ∫ x, ∑ k, (D i k x - D j k x) ^ 2) / 2 := by
        rw [half_sum fun i j => by simp only [sub_sq_comm (D i _ _)]]
        --> ⊢ (∑ i, ∑ j, if j = i then 0 else …) / 2 = …
        congr! 3 with i _ j; /-> i : Fin N;  a✝¹ : i ∈ univ;  j : Fin N;  a✝ : j ∈ univ  ⊢ (if j = i then 0 else …) = … -/ split_ifs with c <;> simp [c]
    _ ≤ _ := by
        have := (HasInt.sum univ fun i _ => HasInt.sum univ fun j _ => R i j).le_of
          ((HasInt.sum univ fun i _ => kin_int t i).mul (2 * N)).le fun x => by
            --> x : Cfg N  ⊢ ∑ i, ∑ i_1, ∑ k, (D i k x - D i_1 k x) ^ 2 ≤ 2 * ↑N * ∑ i, kin ψ i x
            have q : ∀ k, ∑ i, ∑ j, (D i k x - D j k x) ^ 2 ≤ 2 * N * ∑ i, D i k x ^ 2 := fun k => by
              --> k : Fin 3  ⊢ ∑ i, ∑ j, (D i k x - D j k x) ^ 2 ≤ 2 * ↑N * ∑ i, D i k x ^ 2
              simp only [sub_sq, sum_add_distrib, sum_sub_distrib, ← mul_sum, ← sum_mul, Fin.sum_const,
                nsmul_eq_mul]
              --> ⊢ ↑N * ∑ x_1, D x_1 k x ^ 2 - (2 * ∑ i, D i k x) * ∑ i, D i k x + ↑N * ∑ x_1, D x_1 k x ^ 2 ≤ 2 * ↑N * ∑ i, D i k x ^ 2
              linarith [mul_self_nonneg (∑ i, D i k x)]
            change _ ≤ _ * ∑ i, ∑ k, D i k x ^ 2
            --> ⊢ ∑ i, ∑ i_1, ∑ k, (D i k x - D i_1 k x) ^ 2 ≤ 2 * ↑N * ∑ i, ∑ k, D i k x ^ 2
            simp only [Fin.sum_univ_three, sum_add_distrib]
            --> ⊢ ∑ x_1, ∑ x_2, (D x_1 0 x - D x_2 0 x) ^ 2 + ∑ x_1, ∑ x_2, (D x_1 1 x - D x_2 1 x) ^ 2 + ∑ x_1, ∑ x_2, (D x_1 2 x - D x_2 2 x) ^ 2 ≤ 2 * ↑N * (∑ x_1, D x_1 0 x ^ 2 + ∑ x_1, D x_1 1 x ^ 2 + ∑ x_1, D x_1 2 x ^ 2)
            linarith [q 0, q 1, q 2]
        --> this : ∑ i, ∑ i_1, ∫ (x : Cfg N), ∑ k, (D i k x - D i_1 k x) ^ 2 ∂volume ≤ 2 * ↑N * ∑ i, ∫ (x : Cfg N), kin ψ i x
        simp only [← mul_sum]; /-> ⊢ (81 / 100 * ∑ i, ∑ i_1, ∫ (x : Cfg N), ∑ k, (D i k x - D i_1 k x) ^ 2) / 2 ≤ … -/ linarith

/-- The four-body inequality, summed over the sets of two neutrons of each spin. -/
lemma quartets (bud : Budget) (sc : SchurOK) (l1 : 2.684 ≤ lam) (l2 : lam ≤ 2.6841) (h : OneD lam)
    (N4 : 4 ≤ N) (N8 : N ≤ 8) (t : Test ψ) (an : Anti ψ) :
    lam * total 1 ψ ≤ 81 / 100 * ((N + 1) / 2 : ℕ) * ∑ i, ∫ x, kin ψ i x := by
  have same : ∀ i j : Fin N, i ≠ j → SameSpin i j → ∫ x, kin ψ j x = ∫ x, kin ψ i x := fun i j a b =>
    (((kin_int t i).comp (swap_mp i j)).congr (fun x => by simp [kin_perm t (an i j a b)]) rfl).2
  have pair : ∀ i j : Fin N, ¬i.1 % 2 = j.1 % 2 →
      lam * ∫ x, VV 1 ψ i j x ≤ 81 / 100 * ((∫ x, kin ψ i x) + ∫ x, kin ψ j x) := fun i j ij => by
    --> i j : Fin N;  ij : ¬↑i % 2 = ↑j % 2
    --> ⊢ lam * ∫ (x : Cfg N), VV 1 ψ i j x ≤ 81 / 100 * ((∫ (x : Cfg N), kin ψ i x) + ∫ (x : Cfg N), kin ψ j x)
    have mate : ∀ i : Fin N, ∃ p : Fin N, i ≠ p ∧ i.1 % 2 = p.1 % 2 := fun i => by
      --> ij : ¬↑i✝ % 2 = ↑j % 2  ⊢ ∃ p, i ≠ p ∧ ↑i % 2 = ↑p % 2
      by_cases c : i.1 < 2
      --> c : ↑i < 2
      · exact ⟨⟨i + 2, by omega⟩, by simp [Fin.ext_iff], by simp⟩
      --> c : ¬↑i < 2
      · exact ⟨⟨i - 2, by omega⟩, by simp [Fin.ext_iff]; omega, by simp; /-> ⊢ ↑i % 2 = (↑i - 2) % 2 -/ omega⟩
    obtain ⟨p, p1, p2⟩ := mate i
    --> p : Fin N;  p1 : i ≠ p;  p2 : ↑i % 2 = ↑p % 2
    obtain ⟨q, q1, q2⟩ := mate j
    --> q : Fin N;  q1 : j ≠ q;  q2 : ↑j % 2 = ↑q % 2
    obtain ⟨ι, inj, rfl, rfl, rfl, rfl⟩ : ∃ ι : Fin 4 → Fin N, ι.Injective ∧ ι 0 = j ∧ ι 1 = i ∧ ι 2 = q ∧ ι 3 = p :=
      ⟨![j, i, q, p], fun a b => by fin_cases a <;> fin_cases b <;> simp <;> omega, rfl, rfl, rfl, rfl⟩
    --> ⊢ lam * ∫ (x : Cfg N), VV 1 ψ (ι 1) (ι 0) x ≤ 81 / 100 * ((∫ (x : Cfg N), kin ψ (ι 1) x) + ∫ (x : Cfg N), kin ψ (ι 0) x)
    let J : Cfg 4 →ₗ[ℝ] Cfg N := ∑ a, LinearMap.single ℝ (fun _ => Space) (ι a) ∘ₗ LinearMap.proj a
    have hJ : ∀ y n, J y n = ∑ a, if n = ι a then y a else 0 := fun y n => by simp [J, Pi.single_apply]
    have l : ∀ y a, J y (ι a) = y a := fun y a => by simp [hJ, inj.eq_iff]
    have l' : ∀ y, LinearMap.funLeft ℝ Space ι (J y) = y := fun y => funext (l y)
    have := average volume J _ l' (((HasInt.sum univ fun a _ => kin_int t (ι a)).mul (81 / 50)).sub
      ((VV_int t 1 (ι 1) (ι 0)).mul (4 * lam))) fun x hx => by
      --> x : Cfg N;  hx : (LinearMap.funLeft ℝ Space ι) x = 0
      --> ⊢ 0 ≤ ∫ (y : Cfg 4), 81 / 50 * ∑ i, kin ψ (ι i) (x + J y) - 4 * lam * VV 1 ψ (ι 1) (ι 0) (x + J y)
      have e : ∀ a, x (ι a) = 0 := congrFun hx
      have t' : Test fun y => ψ (x + J y) := ⟨t.1.comp (contDiff_const.add J.toContinuousLinearMap.contDiff),
        (t.2.comp_homeomorph (Homeomorph.addLeft x)).comp_isClosedEmbedding (J.isClosedEmbedding_of_injective
          (LinearMap.ker_eq_bot.2 (Function.LeftInverse.injective l')))⟩
      have s : ∀ y a b, x + J (y ∘ Equiv.swap a b) = (x + J y) ∘ Equiv.swap (ι a) (ι b) := fun y a b => by
        --> y : Fin 4 → Space;  a b : Fin 4
        --> ⊢ x + J (y ∘ ⇑(Equiv.swap a b)) = (x + J y) ∘ ⇑(Equiv.swap (ι a) (ι b))
        funext n
        --> n : Fin N  ⊢ (x + J (y ∘ ⇑(Equiv.swap a b))) n = ((x + J y) ∘ ⇑(Equiv.swap (ι a) (ι b))) n
        by_cases c : ∃ d, n = ι d
        --> c : ∃ d, n = ι d
        · obtain ⟨d, rfl⟩ := c; /-> d : Fin 4  ⊢ (x + J (y ∘ ⇑(Equiv.swap a b))) (ι d) = ((x + J y) ∘ ⇑(Equiv.swap (ι a) (ι b))) (ι d) -/ simp [inj.swap_apply, l, e]
        --> c : ¬∃ d, n = ι d
        · rw [not_exists] at c; /-> c : ∀ (x : Fin 4), ¬n = ι x -/ simp [Equiv.swap_apply_def, c, hJ]
      refine (sub_nonneg.2 (four_pos bud sc l1 l2 h t' (fun y => by rw [s, an _ _ q1 q2])
        fun y => by rw [s, an _ _ p1 p2])).trans_eq ?_
      --> ⊢ (81 / 50 * ∫ (x_1 : Cfg 4), ∑ i, kin (fun y => ψ (x + J y)) i x_1) - 4 * lam * ∫ (x_1 : Cfg 4), VV 1 (fun y => ψ (x + J y)) 1 0 x_1 = …
      rw [← (((hasInt (HasInt.sum univ fun a _ => kin_int t' a).1).mul _).sub ((VV_int t' 1 1 0).mul _)).2]
      --> ⊢ ∫ (x_1 : Cfg 4), 81 / 50 * … - 4 * lam * VV 1 (fun y => ψ (x + J y)) 1 0 x_1 ∂volume = …
      congr 1; ext y
      --> y : Cfg 4
      --> ⊢ 81 / 50 * ∑ i, kin (fun y => ψ (x + J y)) i y - 4 * lam * VV 1 (fun y => ψ (x + J y)) 1 0 y = …
      simp only [VV, s, Pi.add_apply, e, l, zero_add]; congr 2
      --> ⊢ ∑ i, kin (fun y => ψ (x + J y)) i y = ∑ i, kin ψ (ι i) (x + J y)
      refine sum_congr rfl fun a _ => sum_congr rfl fun k _ => ?_
      --> a : Fin 4;  x✝¹ : a ∈ univ;  k : Fin 3;  x✝ : k ∈ univ
      --> ⊢ (fderiv ℝ (fun y => ψ (x + J y)) y) (Pi.single a (EuclideanSpace.single k 1)) ^ 2 = (fderiv ℝ ψ (x + J y)) (Pi.single (ι a) (EuclideanSpace.single k 1)) ^ 2
      rw [line_eq t'.diff (line t.diff (x + J y) (J (Pi.single a (EuclideanSpace.single k 1)))) fun u => by
        --> u : ℝ  ⊢ ψ (x + J (y + u • Pi.single a (EuclideanSpace.single k 1))) = ψ (x + J y + u • J …)
        rw [map_add, map_smul, add_assoc]]
      --> ⊢ (fderiv ℝ ψ (x + J y)) (J …) ^ 2 = …
      congr 2; funext n
      --> n : Fin N
      --> ⊢ J (Pi.single a (EuclideanSpace.single k 1)) n = Pi.single (ι a) (EuclideanSpace.single k 1) n
      rw [hJ, sum_eq_single a] <;> simp +contextual [Pi.single_apply]
    --> this : 0 ≤ (81 / 50 * ∑ i, ∫ (x : Cfg N), kin ψ (ι i) x) - 4 * lam * ∫ (x : Cfg N), VV 1 ψ (ι 1) (ι 0) x
    rw [Fin.sum_univ_four, same _ _ q1 q2, same _ _ p1 p2] at this
    --> this : 0 ≤ 81 / 50 * ((((∫ (x : Cfg N), kin ψ (ι 0) x) + ∫ (x : Cfg N), kin ψ (ι 1) x) + ∫ (x : Cfg N), kin ψ (ι 0) x) + ∫ (x : Cfg N), kin ψ (ι 1) x) - …
    linarith
  have cnt : ∀ i : Fin N, ∑ j : Fin N, (if i.1 % 2 = j.1 % 2 then 0 else 1) ≤ (N + 1) / 2 := by
    clear * - N4 N8; interval_cases N <;> decide
  let u := fun i j : Fin N => 81 / 100 * ((if i.1 % 2 = j.1 % 2 then 0 else 1 : ℕ) : ℝ) * ∫ x, kin ψ i x
  calc _ ≤ ∑ i, ∑ j, if j < i then u i j + u j i else 0 := by
        simp only [total, mul_sum]
        --> ⊢ (∑ x, ∑ i, lam * if i < x then ∫ (x_1 : Cfg N), VV 1 ψ x i x_1 else 0) ≤ …
        refine sum_le_sum fun i _ => sum_le_sum fun j _ => ?_
        --> i : Fin N;  x✝¹ : i ∈ univ;  j : Fin N;  x✝ : j ∈ univ
        --> ⊢ (lam * if j < i then ∫ (x : Cfg N), VV 1 ψ i j x else 0) ≤ if j < i then u i j + u j i else 0
        split_ifs with c
        swap
        --> c : ¬j < i  ⊢ lam * 0 ≤ 0
        · simp
        --> c : j < i  ⊢ lam * ∫ (x : Cfg N), VV 1 ψ i j x ≤ u i j + u j i
        by_cases e : i.1 % 2 = j.1 % 2
        --> e : ↑i % 2 = ↑j % 2
        · simp [u, e, VV, an i j c.ne' e]
        --> e : ¬↑i % 2 = ↑j % 2
        · simpa [u, e, Ne.symm e, mul_add] using pair i j e
    _ = (∑ i, ∑ j, (u i j + u j i)) / 2 := by
        rw [half_sum fun i j => add_comm _ _]
        --> ⊢ (∑ i, ∑ j, if j = i then 0 else u i j + u j i) / 2 = (∑ i, ∑ j, (u i j + u j i)) / 2
        congr! 3 with i _ j; /-> i : Fin N;  a✝¹ : i ∈ univ;  j : Fin N;  a✝ : j ∈ univ  ⊢ (if j = i then 0 else u i j + u j i) = u i j + u j i -/ split_ifs with c <;> simp [c, u]
    _ = ∑ i, ∑ j, u i j := by simp only [sum_add_distrib]; rw [sum_comm (f := fun i j => u j i)]; /-> ⊢ (∑ x, ∑ x_1, u x x_1 + ∑ y, ∑ x, u y x) / 2 = ∑ x, ∑ x_1, u x x_1 -/ ring
    _ ≤ _ := by
        rw [mul_sum]; refine sum_le_sum fun i _ => ?_
        --> i : Fin N;  x✝ : i ∈ univ  ⊢ ∑ j, u i j ≤ 81 / 100 * ↑((N + 1) / 2) * ∫ (x : Cfg N), kin ψ i x
        simp only [u, ← sum_mul, ← mul_sum, ← Nat.cast_sum]
        --> ⊢ 81 / 100 * ↑(∑ x, if ↑i % 2 = ↑x % 2 then 0 else 1) * ∫ (x : Cfg N), kin ψ i x ≤ …
        have := kin_nonneg ψ i
        --> this : 0 ≤ ∫ (x : Cfg N), kin ψ i x
        gcongr; /-> ⊢ (∑ x, if ↑i % 2 = ↑x % 2 then 0 else 1) ≤ (N + 1) / 2 -/ exact cnt i

/-- The even pairs' potential energy is at most `A / 2` times the kinetic energy. -/
def EvenBound (N : ℕ) (lam A : ℝ) : Prop := ∀ ψ : Cfg N → ℝ, Test ψ → Anti ψ →
  lam * total 1 ψ ≤ 81 / 100 * A * ∑ i, ∫ x, kin ψ i x

lemma even_pairs (h : OneD lam) : EvenBound N lam N := fun ψ t _ => by
  --> ⊢ lam * total 1 ψ ≤ 81 / 100 * ↑N * ∑ i, ∫ (x : Cfg N), kin ψ i x
  linarith [hall_post h t, total_nonneg (-1) ψ]

lemma even_quartets (bud : Budget) (sc : SchurOK) (l1 : 2.684 ≤ lam) (l2 : lam ≤ 2.6841) (h : OneD lam)
    (N3 : 3 ≤ N) (N8 : N ≤ 8) : EvenBound N lam ((N + 1) / 2 : ℕ) := by
  obtain rfl | N4 := N3.eq_or_lt
  swap
  --> N4 : 3 < N
  · exact fun ψ => quartets bud sc l1 l2 h N4 N8
  --> N3 : 3 ≤ 3;  N8 : 3 ≤ 8  ⊢ EvenBound 3 lam ↑((3 + 1) / 2)
  intro ψ t an
  --> ψ : Cfg 3 → ℝ;  t : Test ψ;  an : Anti ψ
  --> ⊢ lam * total 1 ψ ≤ 81 / 100 * ↑((3 + 1) / 2) * ∑ i, ∫ (x : Cfg 3), kin ψ i x
  have := drop (M := 1 / 2) (pot_cont (1036 / 2511 * lam)) (pot_lim _) (by norm_num) le_rfl (fun ψ t an => by
    --> t✝ : Test ψ✝;  an✝ : Anti ψ✝;  ψ : Cfg (3 + 1) → ℝ
    --> ⊢ 0 ≤ ∫ (x : Cfg (3 + 1)), dens (1 / 2) (pot (1036 / 2511 * lam)) ψ x
    have := quartets bud sc l1 l2 h le_rfl (by norm_num) t an
    --> this : lam * total 1 ψ ≤ 81 / 100 * ↑((4 + 1) / 2) * ∑ i, ∫ (x : Cfg 4), kin ψ i x
    rw [energy _ _ t]; norm_num at this ⊢; linarith) ψ t an
  --> this : 0 ≤ ∫ (x : Cfg 3), dens (1 / 2) (pot (1036 / 2511 * lam)) ψ x
  rw [energy _ _ t] at this; norm_num at this ⊢; /-> this : 31 * (1036 / 2511 * lam) * total 1 ψ ≤ 518 / 25 * ∑ i, ∫ (x : Cfg 3), kin ψ i x  ⊢ lam * total 1 ψ ≤ 81 / 50 * ∑ i, ∫ (x : Cfg 3), kin ψ i x -/ linarith

theorem claim_of {A ρ b : ℝ} (h : OneD lam) (ev : EvenBound neutrons lam A) (l0 : 0 < lam) (r0 : 0 ≤ ρ)
    (r1 : ρ ≤ 1) (r2 : (1 - 2 * majorana) * lam ≤ 12.09 * ρ) (A0 : 0 ≤ A)
    (hb : 2511 / 2072 * b * ((1 - ρ) * A + ρ * neutrons) ≤ lam) : Claim b := by
  intro g g0 g1
  --> g : ℝ;  g0 : 0 ≤ g;  g1 : g ≤ b
  --> ⊢ EnergyAtLeast neutrons (fun r => -31 * g * rexp (-(r / 1.8) ^ 2)) 0
  refine (energy_iff (pot g)).2 fun ψ t an => ?_
  --> ψ : Cfg neutrons → ℝ;  t : Test ψ;  an : Anti ψ
  --> ⊢ 0 ≤ ∫ (x : Cfg neutrons), dens majorana (pot g) ψ x
  rw [energy _ _ t]
  --> ⊢ 0 ≤ (20.72 * ∑ i, ∫ (x : Cfg neutrons), kin ψ i x) + -31 * g * (total 1 ψ + (1 - 2 * majorana) * total (-1) ψ)
  have r1 := sub_nonneg.2 r1
  --> r1 : 0 ≤ 1 - ρ
  have K0 := sum_nonneg (s := univ) fun i _ => kin_nonneg ψ i
  --> K0 : 0 ≤ ∑ i, ∫ (x : Cfg neutrons), kin ψ i x
  have a := mul_le_mul_of_nonneg_left (ev ψ t an) (mul_nonneg g0 r1)
  --> a : g * (1 - ρ) * (lam * total 1 ψ) ≤ g * (1 - ρ) * (81 / 100 * A * ∑ i, ∫ (x : Cfg neutrons), kin ψ i x)
  have b := mul_le_mul_of_nonneg_left (hall_post h t) (mul_nonneg g0 r0)
  --> hb : 2511 / 2072 * b✝ * ((1 - ρ) * A + ρ * ↑neutrons) ≤ lam;  g1 : g ≤ b✝
  --> b : g * ρ * (lam * total 1 ψ + 12.09 * total (-1) ψ) ≤ g * ρ * (81 / 100 * ↑neutrons * ∑ i, ∫ (x : Cfg neutrons), kin ψ i x)
  have c := mul_le_mul_of_nonneg_left r2 (mul_nonneg g0 (total_nonneg (-1) ψ))
  --> c : g * total (-1) ψ * ((1 - 2 * majorana) * lam) ≤ g * total (-1) ψ * (12.09 * ρ)
  have d := mul_le_mul_of_nonneg_left (le_trans (a := 2511 / 2072 * g * ((1 - ρ) * A + ρ * neutrons))
    (by gcongr) hb) K0
  --> d : (∑ i, ∫ (x : Cfg neutrons), kin ψ i x) * (2511 / 2072 * g * ((1 - ρ) * A + ρ * ↑neutrons)) ≤ (∑ i, ∫ (x : Cfg neutrons), kin ψ i x) * lam
  exact le_of_mul_le_mul_left (by linarith only [a, b, c, d]) l0

theorem not_claim {b : ℝ} (N3 : 3 ≤ neutrons) (N4 : neutrons ≤ 4) (b0 : 0 ≤ b)
    (h : ¬Rad (2511 / 1036 * b)) : ¬Claim b := fun c => by
  --> ⊢ False
  have s := (energy_iff (pot b)).1 (c b b0 le_rfl)
  --> s : Stable majorana neutrons (pot b)
  generalize neutrons = N at s N3 N4
  --> N : ℕ;  s : Stable majorana N (pot b);  N3 : 3 ≤ N;  N4 : N ≤ 4
  have d := fun N => drop (N := N) (M := majorana) (pot_cont b) (pot_lim b)
  --> d : ∀ (N : ℕ), 2 ≤ N → N ≤ 3 → Stable majorana (N + 1) (pot b) → Stable majorana N (pot b)
  refine h (rad_of (d 2 le_rfl (by norm_num) ?_))
  --> ⊢ Stable majorana (2 + 1) (pot b)
  interval_cases N
  --> s : Stable majorana 3 (pot b);  N3 : 3 ≤ 3;  N4 : 3 ≤ 4
  exacts [s, d 3 (by norm_num) le_rfl s]

end Tetra
end

/-! ## The bounds -/
namespace Tetra
set_option exponentiation.threshold 1000000

lemma tiny {n : ℕ} (h : n ≤ 1000000) : Real.exp (-1000 ^ 2) ≤ (1 / 2) ^ n := by
  have : (n : ℝ) ≤ 1000000 := by exact_mod_cast h
  refine le_trans ?_ (pow_le_pow_left₀ (Real.exp_pos (-1)).le (by linarith [Real.exp_neg_one_lt_d9]) n)
  --> ⊢ Real.exp (-1000 ^ 2) ≤ Real.exp (-1) ^ n
  rw [← Real.exp_nat_mul]; /-> ⊢ Real.exp (-1000 ^ 2) ≤ Real.exp (↑n * -1) -/ exact Real.exp_le_exp.2 (by linarith)

/-- Half of the two-body threshold, in units where the range and ħ²/m are 1. -/
noncomputable def hh : ℝ := 94870050512114162546734334903019… (a table of numbers)
noncomputable def low : ℝ := 2 * hh - 7 * (300000000000000 * Numerics.tol)

lemma hh_eq : hh = ∑ j ∈ Finset.range Numerics.nw,
    Numerics.lit j * Numerics.unit (j * Numerics.nl + Numerics.nl) := by
  simp only [Numerics.nw, Finset.sum_range_succ]
  --> ⊢ hh = ∑ j ∈ Finset.range 0, … + Numerics.lit 0 * Numerics.unit (0 * Numerics.nl + Numerics.nl) + Numerics.lit 1 * Numerics.unit (1 * Numerics.nl + Numerics.nl) + Numerics.lit 2 * Numerics.unit (2 * Numerics.nl + Numerics.nl) + Numerics.lit 3 * Numerics.unit (3 * Numerics.nl + Numerics.nl) + Numerics.lit 4 * Numerics.unit (4 * Numerics.nl + Numerics.nl) + Numerics.lit 5 * Numerics.unit (5 * Numerics.nl + Numerics.nl)
  norm_num [hh, Numerics.nl, Numerics.lit, Numerics.unit]
lemma hh_ge : 1.342002 ≤ hh := by norm_num [hh]
lemma hh_le : hh ≤ 1.342003 := by norm_num [hh]
lemma tol_le : Numerics.tol ≤ 1e-30 := by norm_num [Numerics.tol]
lemma tol_ge : Real.exp (-1000 ^ 2) ≤ Numerics.tol := tiny (by norm_num)
lemma low_ge : 2.684 ≤ low := by unfold low; /-> ⊢ 2.684 ≤ 2 * hh - 7 * (300000000000000 * Numerics.tol) -/ linarith [hh_ge, tol_le]
lemma low_le : low ≤ 2.6841 := by unfold low; /-> ⊢ 2 * hh - 7 * (300000000000000 * Numerics.tol) ≤ 2.6841 -/ linarith [hh_le, (Real.exp_pos _).trans_le tol_ge]

lemma two_body (F : Facts) : OneD low ∧
    ∀ mu, 2 * hh + 400 * (300000000000000 * Numerics.tol) ≤ mu → mu ≤ 2.8 → ¬Rad mu := by
  have a := hh_ge; have b := hh_le; have c := tol_le
  --> a : 1.342002 ≤ hh;  b : hh ≤ 1.342003;  c : Numerics.tol ≤ 1e-30
  obtain ⟨δ, d, s⟩ := shoot F.1 hh_eq (by linarith) (by linarith) tol_ge (by linarith)
    (by norm_num [Numerics.nt])
  --> δ : ℝ;  d : δ ≤ 300000000000000 * Numerics.tol;  s : Shoot (2 * hh) δ
  exact ⟨lower s (by linarith) (by linarith) (by linarith) (by linarith [low_ge]) (by unfold low; /-> ⊢ 2 * hh - 7 * (300000000000000 * Numerics.tol) ≤ 2 * hh - 7 * δ -/ linarith),
    fun mu p q => upper s (by linarith) (by linarith) (by linarith) (by linarith) q⟩

end Tetra

set_option exponentiation.threshold 1000000
open Tetra

theorem main : Facts → Claim (1.107379059481226138451164…(25816 characters)) ∧ ¬Claim (1.107379059481226138451164…(25816 characters)) := fun F =>
  ⟨claim_of (ρ := 0 / 1) (two_body F).1
    (even_quartets (budget F.2.2.1) (schurOK F.2.1) low_ge low_le (two_body F).1 (by decide) (by decide))
    (by linarith [low_ge]) (by norm_num) (by norm_num) (by norm_num [majorana, low, hh, Numerics.tol])
    (Nat.cast_nonneg _) (by norm_num [neutrons, low, hh, Numerics.tol]),
  not_claim (by decide) (by decide) (by norm_num)
    ((two_body F).2 _ (by norm_num [hh, Numerics.tol]) (by norm_num))⟩
```
